# Minimum bisection of a sparse random graph: bounds proved in Lean

## Problem

A random graph has 2n vertices and 5n independent edges, each with two ends chosen independently and uniformly, so its mean degree is 5. A bisection splits the vertices into two sets of n, and its width is the number of edges between the sets. The number is the limit superior, as n goes to infinity, of the expected least width, divided by the number of vertices.

## Result

The exact value is between 0.435944 and 0.43842259. The gap is 0.57% of its size. The upper bound is probabilistic: some of the numerical facts use random numbers, and the proof shows that the chance of a false bound passing is at most 10⁻⁹.

## The claim in Lean 4

```lean
import Mathlib

namespace Problem

noncomputable section

open scoped BigOperators

abbrev Edges (n : ℕ) := Fin (5 * n) → Fin (2 * n) × Fin (2 * n)

/-- The number of edges with exactly one end in `S`. -/
def width {n : ℕ} (G : Edges n) (S : Finset (Fin (2 * n))) : ℕ :=
  (Finset.univ.filter fun e => ¬((G e).1 ∈ S ↔ (G e).2 ∈ S)).card

def least {n : ℕ} (G : Edges n) : ℕ := sInf (width G '' {S | S.card = n})

def meanLeast (n : ℕ) : ℝ := 𝔼 G : Edges n, (least G : ℝ)

end

end Problem

noncomputable def value : ℝ :=
  Filter.limsup (fun n : ℕ => Problem.meanLeast n / (2 * (n : ℝ))) Filter.atTop

def Lower (b : ℝ) : Prop := b ≤ value

def Upper (b : ℝ) : Prop := value ≤ b
```

## Numerical facts for the lower bound

These assertions were checked in ball arithmetic. The proof assumes them, as the proposition `Facts` about exact real numbers, with their definitions in the namespace `Numerics`. A body of `...` stands for an array in the certificate.

```python
def dim(i: Nat) -> Nat: ...
def par(i: Nat) -> Real: ...
NQ = dim(0)+1
NU = 2*NQ+1
NX = dim(1)+1
NG = dim(2)+1
NB = dim(3)
NZ = dim(4)
NA = dim(5)
NE = dim(6)
KB = dim(7)
GA = dim(8)
KJ = dim(9)
NP = dim(10)
NS = dim(11)
NV = dim(12)
NC = dim(13)
NN = dim(14)
NR = dim(15)
NF = dim(16)
I2 = dim(17)
DP = dim(18)
KN = dim(19)
PH = dim(20)
N1 = dim(21)
N2 = dim(22)
NO = dim(23)
NW = NP*NQ//2+3
NT = KB*NW+GA*KJ
yy = par(1)
goal = par(2)
top = par(3)
x2 = par(4)
rad = par(5)
mm = 0.3
@table(128)
def unit(e: Nat) -> Real:
    return real(2)**e/18446744073709551616
def unpack(e: Nat, a: Nat, b: Nat, c: Nat) -> Real:
    return 0 if e == 0 else (1-real(e%2*2))*unit(e//2)*(16777216+65536*a+256*b+c)/16777216
@table(21)
def qq(d: Nat) -> Real:
    return 0.999999999*(exp(-5)*real(5)**d/factorial(d))
assert 0 < mm and mm < 1 and 0 < yy and 0 < rad and sum(qq(d) for d in range(21)) <= 1

# The grid of fields. An atom is a law on it, and lies in the cell that contains its mean of xx.
def wt(u: Nat) -> Real: ...
def xx(u: Nat) -> Real: ...
def Xb(i: Nat) -> Real: ...
def th(i: Nat) -> Real: ...
@table(NU)
def pos(u: Nat) -> Real:
    return yy*((real(u)-NQ)/NQ)
@table(NU,NU)
def BB(u: Nat, v: Nat) -> Real:
    return wt(u)*(wt(v)*exp(abs(pos(u)+pos(v))))
@table(NU,NU)
def SS(u: Nat, v: Nat) -> Real:
    return BB(u,v)-1-x2*(xx(u)*xx(v))
def cone(i: Nat, u: Nat, g: Real) -> Real:
    return min(g*(xx(u)-Xb(i)),g*(xx(u)-Xb(i+1)))
assert all(0 < wt(u) and wt(NU-(u+1)) == wt(u) and xx(NU-(u+1)) == -xx(u) and Xb(0) <= xx(u) and xx(u) <= Xb(NX) and wt(u)*exp(abs(pos(u))) <= exp(top) for u in range(NU))
assert all(abs(th(i)) <= 1 for i in range(NX))

# Features, and linear forms in them.
def TT(b: Nat, i: Nat, u: Nat) -> Real: ...
def Fm(k: Nat, b: Nat, u: Nat) -> Real: ...
def FF(f: Nat, k: Nat) -> Real: ...
def ft(k: Nat, i: Nat, u: Nat) -> Real:
    return sum(Fm(k,b,u)*TT(b,i,u) for b in range(NB))
@table(NF+NN,NU,NB)
def fc(f: Nat, u: Nat, b: Nat) -> Real:
    return sum(FF(f,k)*Fm(k,b,u) for k in range(NZ+1))
def trim(f: Nat, u: Nat, b: Nat) -> Nat:
    return 0 if b == 0 else trim(f,u,b-1) if fc(f,u,b-1) == 0 else b
@table(NF+NN,NU)
def nz(f: Nat, u: Nat) -> Nat:
    return trim(f,u,NB)
def ev(f: Nat, i: Nat, u: Nat) -> Real:
    return sum(fc(f,u,b)*TT(b,i,u) for b in range(nz(f,u)))
def fre(t: Nat) -> Nat:
    return NG+2*t
def fim(t: Nat) -> Nat:
    return NG+2*t+1
def fk0(c: Nat) -> Nat:
    return NF-NA+c
def fk1(c: Nat, j: Nat) -> Nat:
    return NG+2*NT+c*(NE+NU)+j
def fk2(c: Nat, j: Nat) -> Nat:
    return (I2+c*(NE+NU)+j)%NG
assert all(ft(0,i,u) == 1 and sum((ft(k+1,i,u)/rad)**2 for k in range(NZ)) <= 1 for i in range(NX) for u in range(NU))

# Responses: classes of atoms, and an upper bound for the kernel on them.
def Xc(c: Nat) -> Real: ...
def bb(c: Nat, d: Nat) -> Real: ...
def N0(c: Nat, u: Nat, d: Nat, v: Nat) -> Real: ...
def Kp(c: Nat, u: Nat, d: Nat, v: Nat) -> Real:
    return exp(log(bb(c,d))*mm)+mm*exp(log(bb(c,d))*(mm-1))*(BB(u,v)-bb(c,d))-(1e12 if c == d else real(0))*(xx(u)-Xc(c))*(xx(v)-Xc(d))
assert all(Xc(NA-(c+1)) == -Xc(c) and all(0 < bb(c,d) and all(N0(NA-(c+1),NU-(u+1),NA-(d+1),NU-(v+1)) == N0(c,u,d,v) for u in range(NU) for v in range(NU)) for d in range(NA)) for c in range(NA))
assert psd(NA*NU,lambda i,j: N0(i//NU,i%NU,j//NU,j%NU))
assert psd(NA*NU,lambda i,j: N0(i//NU,i%NU,j//NU,j%NU)-Kp(i//NU,i%NU,j//NU,j%NU))

# A lower bound for the kernel between an atom of a class and an atom of a cell.
def smin(c: Nat) -> Real: ...
def sgam(c: Nat, u: Nat) -> Real: ...
def eta(c: Nat, i: Nat) -> Real: ...
def cv(c: Nat, i: Nat) -> Real: ...
def be(i: Nat) -> Real: ...
def yr(c: Nat, u: Nat) -> Real: ...
def E0(c: Nat, u: Nat, j: Nat) -> Real: ...
def E1(c: Nat, u: Nat) -> Real: ...
def P0(c: Nat, j: Nat, v: Nat) -> Real: ...
@table(NA,NU,NE+NU)
def Ey(c: Nat, u: Nat, j: Nat) -> Real:
    return E0(c,u,j) if j < NE else E1(c,u) if j == NE+u else 0
@table(NA,NE+NU,NU)
def Ps(c: Nat, j: Nat, v: Nat) -> Real:
    return P0(c,j,v) if j < NE else (SS(v,j-NE)-yr(c,j-NE)-sum(E0(c,j-NE,k)*P0(c,k,v) for k in range(NE)))/E1(c,j-NE)
@table(NA,NU,NE+NU,NE+NU)
def EE(c: Nat, u: Nat, j: Nat, k: Nat) -> Real:
    return Ey(c,u,j)*Ey(c,u,k)
@table(NA,NU,NE+NU,NE+NU)
def DD(c: Nat, u: Nat, j: Nat, k: Nat) -> Real:
    return (Ey(c,u,j)-Ey(c,0,j))*(Ey(c,u,k)-Ey(c,0,k))
@table(NA,NX)
def v0(c: Nat, i: Nat) -> Real:
    return exp(log(eta(c,i))*mm)
@table(NA,NX)
def v1(c: Nat, i: Nat) -> Real:
    return mm*exp(log(eta(c,i))*(mm-1))
def emin(c: Nat, i: Nat) -> Real:
    return 1+min(x2*Xc(c)*Xb(i),x2*Xc(c)*Xb(i+1))+smin(c)
def dom(j: Nat, k: Nat, x: Real) -> Real:
    return x if j == k else abs(x)
def spare(c: Nat, i: Nat, u: Nat, X: Real) -> Nat:
    e = 1+x2*Xc(c)*X-eta(c,i)+yr(c,u)
    d = yr(c,u)-yr(c,0)
    w = cv(c,i)*((1-be(i)*X)/(1-be(i)*xx(u))-1)
    @table(NE+NU)
    def r(j: Nat) -> Real:
        return abs((v1(c,i)-2*cv(c,i)*e)*Ey(c,u,j)-2*w*d*(Ey(c,u,j)-Ey(c,0,j))-ev(fk1(c,j),i,u))/2
    return 0 if ev(fk0(c),i,u)+sum(r(j) for j in range(NE+NU)) <= v1(c,i)*x2*Xc(c)*(xx(u)-X)+v0(c,i)+v1(c,i)*e-cv(c,i)*e**2-w*d**2 and all((0 if NE < j and j != NE+u else sum(dom(j,k,cv(c,i)*EE(c,u,j,k)+w*DD(c,u,j,k)) for k in range(NE+NU)))+r(j) <= -ev(fk2(c,j),i,u)/1073741824 for j in range(NE+NU)) else 1
assert all(0 < E1(c,u) and all(smin(c) <= SS(v,u)+sgam(c,u)*(xx(v)-Xc(c)) for v in range(NU)) for u in range(NU) for c in range(NA))
assert all(0 < emin(c,i) and emin(c,i) < eta(c,i) and 0 < cv(c,i) and v0(c,i)+v1(c,i)*(emin(c,i)-eta(c,i))-cv(c,i)*(emin(c,i)-eta(c,i))**2 <= exp(log(emin(c,i))*mm) and all(be(i)*xx(u) < 1 and spare(c,i,u,Xb(i)) == 0 and spare(c,i,u,Xb(i+1)) == 0 for u in range(NU)) for i in range(NX) for c in range(NA))

# Tangents to the power, which depend on the sums of th and of its square.
def nv(a: Nat, d: Nat) -> Nat: ...
def ka(k: Nat) -> Real: ...
def ga(g: Nat) -> Real: ...
def cr(a: Nat, d: Nat, k: Nat) -> Real: ...
def ci(a: Nat, d: Nat, k: Nat) -> Real: ...
def grp(k: Nat) -> Nat:
    return k if k < KB else KB+(k-KB)//KJ
@table(NS,21)
def dv(a: Nat, d: Nat) -> Real:
    return d/(nv(a,d)+1)
@table(NS,21,NV,KB+GA)
def EV(a: Nat, d: Nat, j: Nat, g: Nat) -> Real:
    return exp(ga(g)*(j*dv(a,d)))
def above(b: Real, a: Real) -> Nat:
    return 0 if 0 < b and 0 < a and 1 <= (a*b)**3*(a*a)**2 else 1
@table(NS,21,KB+GA*KJ)
def ie(a: Nat, d: Nat, k: Nat) -> Real:
    return (ga(grp(k))*dv(a,d))**2+(ka(k)*(dv(a,d)/4))**2
assert all(all(ie(a,d,k) <= 1 for k in range(KB+GA*KJ)) and all(ka(KB-1-k) == -ka(k) and ga(KB-1-k) == ga(k) and cr(a,d,KB-1-k) == cr(a,d,k) and ci(a,d,KB-1-k) == -ci(a,d,k) for k in range(KB)) for d in range(21) for a in range(NS))
def wave(a: Nat, d: Nat, k: Nat, S: Real) -> Real:
    return cr(a,d,k)*cos(ka(k)*S)-ci(a,d,k)*sin(ka(k)*S)-(abs(cr(a,d,k))+abs(ci(a,d,k)))*(ie(a,d,k)/4)
def young(a: Nat, d: Nat, S: Real) -> Nat:
    @table(KB)
    def B(k: Nat) -> Real:
        return wave(a,d,k,S)
    @table(GA)
    def A(g: Nat) -> Real:
        return sum(wave(a,d,KB+(g*KJ+k),S) for k in range(KJ))
    e = max(abs(S)-dv(a,d)/4,0)**2-1e-20
    return 0 if all((j+1)*dv(a,d)*d < e or above(sum(B(k)*EV(a,d,j,k) for k in range(KB)),sum(A(g)*EV(a,d,j,KB+g) for g in range(GA))) == 0 for j in range(nv(a,d)+1+1)) else 1
assert all(young(a,d,i*(dv(a,d)/4)-d) == 0 for d in range(21) for a in range(NS) for i in range(8*(nv(a,d)+1)+1))

# The vertex as a sum of products, for each step and each of its candidates.
def tg(s: Nat, c: Nat) -> Nat: ...
def hh(s: Nat, c: Nat) -> Real: ...
def zz(s: Nat, c: Nat, d: Nat) -> Real: ...
def ww(s: Nat, c: Nat) -> Real: ...
def aim(s: Nat) -> Real: ...
def omr(w: Nat) -> Real:
    return 0 if w < NW-2 else yy/NQ if w == NW-2 else -yy/NQ
def omi(w: Nat) -> Real:
    return 2*pi*w/(NP*NQ) if w < NW-2 else 0
@table(NW,40*NQ+1)
def Wr(w: Nat, j: Nat) -> Real:
    return exp(omr(w)*(real(j)-20*NQ))*cos(omi(w)*(real(j)-20*NQ))
@table(NW,40*NQ+1)
def Wi(w: Nat, j: Nat) -> Real:
    return exp(omr(w)*(real(j)-20*NQ))*sin(omi(w)*(real(j)-20*NQ))
@table(NN,NC,NP*NQ)
def ker(s: Nat, c: Nat, j: Nat) -> Real:
    return (exp(-yy*abs(NP-abs(j/NQ+hh(s,c))))+exp(yy*(abs(NP-abs(j/NQ+hh(s,c)))-NP)))/(NP*NQ)
@table(NN,NC,NW)
def kr(s: Nat, c: Nat, w: Nat) -> Real:
    return (-sum(ker(s,c,j)*Wr(w,j+20*NQ) for j in range(NP*NQ))*(1+min(1,2*w%(NP*NQ))) if w < NW-2 else exp(omr(w)*NQ*hh(s,c)+1e-20))/(1-exp(-yy*NP))
@table(NN,NC,NW)
def ki(s: Nat, c: Nat, w: Nat) -> Real:
    return sum(ker(s,c,j)*Wi(w,j+20*NQ) for j in range(NP*NQ))*(1+min(1,2*w%(NP*NQ)))/(1-exp(-yy*NP))
assert all(tg(s,c) < NS and 0 < ww(s,c) and all(0 < zz(s,c,d) for d in range(21)) and all(exp(abs(yy*hh(s,c)+yy*((real(j)-20*NQ)/NQ))) <= sum(kr(s,c,w)*Wr(w,j)-ki(s,c,w)*Wi(w,j) for w in range(NW)) for j in range(40*NQ+1)) for s in range(NN) for c in range(NC)) and 0 < NC
def tk(t: Nat) -> Nat:
    return t//NW if t < KB*NW else KB+(t-KB*NW)
@table(NX,NT)
def Fr(i: Nat, t: Nat) -> Real:
    return exp(ga(grp(tk(t)))*th(i)**2)*cos(ka(tk(t))*th(i))
@table(NX,NT)
def Fi(i: Nat, t: Nat) -> Real:
    return exp(ga(grp(tk(t)))*th(i)**2)*sin(ka(tk(t))*th(i))
@table(NU,NT)
def Er(u: Nat, t: Nat) -> Real:
    return wt(u)*Wr(t%NW,u+19*NQ) if t < KB*NW else 1
@table(NU,NT)
def Ei(u: Nat, t: Nat) -> Real:
    return wt(u)*Wi(t%NW,u+19*NQ) if t < KB*NW else 0
def Kr(s: Nat, c: Nat, t: Nat) -> Real:
    return mm*kr(s,c,t%NW) if t < KB*NW else 1-mm
def Ki(s: Nat, c: Nat, t: Nat) -> Real:
    return mm*ki(s,c,t%NW) if t < KB*NW else 0
def vv(s: Nat, c: Nat) -> Real:
    return abs(yy*hh(s,c))*mm+5*(top*mm)-sum(qq(d)*((abs(yy*hh(s,c))+d*top)*mm-log(zz(s,c,d))) for d in range(21))+2*yy*mm*max(goal,aim(s))
@table(NN,NC)
def cw(s: Nat, c: Nat) -> Real:
    return ww(s,c)/sum(ww(s,k) for k in range(NC))*exp(0.4*vv(s,c))
def lr_(z: Nat, s: Nat, t: Nat) -> Nat: ...
@table(NN,NT)
def lr(s: Nat, t: Nat) -> Real:
    return unpack(lr_(0,s,t),lr_(1,s,t),lr_(2,s,t),lr_(3,s,t))
def li_(z: Nat, s: Nat, t: Nat) -> Nat: ...
@table(NN,NT)
def li(s: Nat, t: Nat) -> Real:
    return unpack(li_(0,s,t),li_(1,s,t),li_(2,s,t),li_(3,s,t))
@table(NN,NT,21)
def gr(s: Nat, t: Nat, d: Nat) -> Real:
    return sum(cw(s,c)*qq(d)/zz(s,c,d)*(cr(tg(s,c),d,tk(t))*Kr(s,c,t)-ci(tg(s,c),d,tk(t))*Ki(s,c,t)) for c in range(NC))-(lr(s,t) if d == 1 else 0)
@table(NN,NT,21)
def gi(s: Nat, t: Nat, d: Nat) -> Real:
    return sum(cw(s,c)*qq(d)/zz(s,c,d)*(cr(tg(s,c),d,tk(t))*Ki(s,c,t)+ci(tg(s,c),d,tk(t))*Kr(s,c,t)) for c in range(NC))-(li(s,t) if d == 1 else 0)

# A state is an ellipsoid, lower bounds for the first NG forms, and a polygon for each product. State 0 always holds.
def ws(r: Nat) -> Nat: ...
def node(s: Nat) -> Nat: ...
def op(r: Nat) -> Nat: ...
def kid(r: Nat, k: Nat) -> Nat: ...
def up(k: Nat, p: Nat) -> Nat: ...
def lb0(g: Nat) -> Real: ...
def bx(r: Nat, g: Nat) -> Real: ...
def pa(s: Nat) -> Nat:
    return min(ws(node(s)),s)
NY = NA*NU+NA
def rise(s: Nat, g: Nat) -> Real:
    return up(0,s*NO+g)*unit(up(1,s*NO+g)+40)
@table(NN+1,NG+12*NT)
def bd(s: Nat, g: Nat) -> Real:
    return lb0(g) if s == 0 else (bx(node(s-1),g) if g < NG and bd(min(ws(node(s-1)),s-1),g) < bx(node(s-1),g) else bd(min(ws(node(s-1)),s-1),g))+rise(s-1,PH*NY+g)
def lb(s: Nat, g: Nat) -> Real:
    return bd(s,g)
def pl(s: Nat, t: Nat, d: Nat) -> Real:
    return bd(s,NG+12*t+d)
def dx(d: Nat) -> Real: ...
def dy(d: Nat) -> Real: ...
def eps(t: Nat) -> Real: ...
def gam0(g: Nat, i: Nat) -> Real: ...
assert dx(0) == 1 and dy(0) == 0 and dx(3) == 0 and dy(3) == 1 and dx(6) == -1 and dy(6) == 0 and dx(9) == 0 and dy(9) == -1
assert all(lb(0,g)+(xx(u) if g == 0 else 0) <= ev(g,i,u)+cone(i,u,gam0(g,i)) for g in range(NG) for i in range(NX) for u in range(NU))
def start(t: Nat, i: Nat, u: Nat, a: Real, b: Real) -> Nat:
    return 0 if sqrt((Fr(i,t)*Er(u,t)-Fi(i,t)*Ei(u,t)-a)**2+(Fr(i,t)*Ei(u,t)+Fi(i,t)*Er(u,t)-b)**2) <= eps(t) and all(pl(0,t,d) <= dx(d)*a+dy(d)*b for d in range(12)) else 1
assert all(start(t,i,u,ev(fre(t),i,u),ev(fim(t),i,u)) == 0 for t in range(NT) for i in range(NX) for u in range(NU))

# A node of the tree has a state and further bounds. It is split in two, or step s makes state s+1 from it.
def cc(s: Nat) -> Real: ...
def Tm_(z: Nat, s: Nat, i: Nat, j: Nat) -> Nat: ...
@table(NN,NZ+1,NZ+1)
def Tm(s: Nat, i: Nat, j: Nat) -> Real:
    return unpack(Tm_(0,s,i,j),Tm_(1,s,i,j),Tm_(2,s,i,j),Tm_(3,s,i,j))
def child(r: Nat, k: Nat, s: Nat, f: Nat) -> Nat:
    return 0 if r < kid(r,k) and kid(r,k) < NR and ws(kid(r,k)) == s and all(g == f or bx(kid(r,k),g) <= bx(r,g) for g in range(NG)) else 1
assert 0 < NR and ws(0) == 0 and all(bx(0,g) <= lb(0,g) for g in range(NG))
assert all(node(op(r)) == r and pa(op(r)) == ws(r) and (cc(op(r)) == 0 or child(r,0,op(r)+1,NG) == 0) if op(r) < NN else child(r,0,ws(r),op(r)-NN) == 0 and child(r,1,ws(r),op(r)-NN+1) == 0 and bx(kid(r,0),op(r)-NN)+bx(kid(r,1),op(r)-NN+1) <= 0 and all(FF(op(r)-NN+1,k) == -FF(op(r)-NN,k) for k in range(NZ+1)) for r in range(NR))
@table(NN+1,NZ+1,NZ+1)
def LL(s: Nat, k: Nat, i: Nat) -> Real:
    return ((1 if k == 0 else rad) if k == i else 0) if s == 0 else sum(LL(min(ws(node(s-1)),s-1),k,j)*Tm(s-1,j,i) for j in range(NZ+1))
@table(NN,NF,NZ+1)
def FL(s: Nat, f: Nat, i: Nat) -> Real:
    return sum(FF(f,k)*LL(pa(s),k,i) for k in range(NZ+1))

# The response is linear in the features. Its masses and those of its classes are the rows. A constant can be added to it.
def am(s: Nat, c: Nat) -> Real: ...
def R0_(z: Nat, s: Nat, c: Nat, u: Nat, i: Nat) -> Nat: ...
@table(NN,NA,NU,NZ+1)
def R0(s: Nat, c: Nat, u: Nat, i: Nat) -> Real:
    return unpack(R0_(0,s,c,u,i),R0_(1,s,c,u,i),R0_(2,s,c,u,i),R0_(3,s,c,u,i))
def share(k: Nat, s: Nat, j: Nat, c: Nat, u: Nat) -> Nat: ...
def pv(c: Nat) -> Nat: ...
@table(NN,NA,NU,NZ+1)
def RR(s: Nat, c: Nat, u: Nat, i: Nat) -> Real:
    return R0(s,c,u,i)-(sum(R0(s,c,v,i)*(xx(v)-Xc(c)) for v in range(NU))/(xx(u)-Xc(c)) if u == pv(c) else 0)
@table(NN,NA,NZ+1)
def RS(s: Nat, c: Nat, i: Nat) -> Real:
    return sum(RR(s,c,u,i) for u in range(NU))
@table(NZ+1)
def one(i: Nat) -> Real:
    return real(1) if i == 0 else 0
def row(s: Nat, r: Nat, i: Nat) -> Real:
    return RR(s,r//NU,r%NU,i) if r < NA*NU else RS(s,r-NA*NU,i)-am(s,r-NA*NU)*one(i)
@table(NN,NA,NE+NU)
def pen(s: Nat, c: Nat, j: Nat) -> Real:
    return lb(s+1,fk2(c,j))/1073741824/am(s,c)
def y0(s: Nat, c: Nat, j: Nat) -> Real: ...
@table(NN,NA,NE+NU,NU)
def PY(s: Nat, c: Nat, j: Nat, u: Nat) -> Real:
    return Ps(c,j,u)-y0(s,c,j)
@table(NN,NA,NZ+1)
def Q0(s: Nat, c: Nat, i: Nat) -> Real:
    return FL(s,fk0(c),i)+sum((FL(s,fk1(c,j),i)+y0(s,c,j)/1073741824*FL(s,fk2(c,j),i))*y0(s,c,j) for j in range(NE+NU))
@table(NN,NA,NE+NU,NZ+1)
def YY(s: Nat, c: Nat, j: Nat, i: Nat) -> Real:
    return sum(RR(s,c,u,i)*PY(s,c,j,u) for u in range(NU))
@table(NN,NA,NE+NU,NZ+1)
def QY(s: Nat, c: Nat, j: Nat, i: Nat) -> Real:
    return FL(s,fk1(c,j),i)+2*y0(s,c,j)/1073741824*FL(s,fk2(c,j),i)+pen(s,c,j)*YY(s,c,j,i)
@table(NN,NA,NU,NZ+1)
def QR(s: Nat, c: Nat, u: Nat, i: Nat) -> Real:
    return 5*(Q0(s,c,i)+sum(QY(s,c,j,i)*PY(s,c,j,u) for j in range(NE+NU)))-2.5*sum(RR(s,d,v,i)*N0(c,u,d,v) for d in range(NA) for v in range(NU))
@table(NN,NA,NU,NZ+1)
def QG(s: Nat, c: Nat, u: Nat, i: Nat) -> Real:
    return QR(s,c,u,i)+(5*sum(pen(s,c,j)*YY(s,c,j,i)*PY(s,c,j,u) for j in range(NE+NU))-2.5*sum(RR(s,d,v,i)*N0(d,v,c,u) for d in range(NA) for v in range(NU)))
@table(NN,NY,NZ+1)
def RT(s: Nat, r: Nat, i: Nat) -> Real:
    return sum(Tm(s,k,i)*row(s,r,k) for k in range(NZ+1))
@table(NN,NA,NU,NZ+1)
def GR(s: Nat, c: Nat, u: Nat, i: Nat) -> Real:
    return sum(Tm(s,k,i)*QG(s,c,u,k) for k in range(NZ+1))
@table(NN,PH+1,NY)
def rl(s: Nat, p: Nat, r: Nat) -> Real:
    return sum(rise(s,k*NY+r) for k in range(p))
def nd(s: Nat, p: Nat) -> Nat:
    return 0 if pa(s) == 0 or p == 0 else N1 if p < PH else N2
def D0(s: Nat, p: Nat, j: Nat, c: Nat, u: Nat) -> Real:
    return (sum(share(k,s,(p-1)*N1+j,c,u)*256**k for k in range(3))+1/1048576)/262144-rl(s,p,c*NU+u) if j < nd(s,p) else 0
@table(NN,PH+1,N2,NA,NU)
def DL(s: Nat, p: Nat, j: Nat, c: Nat, u: Nat) -> Real:
    return D0(s,p,j,c,u)-(sum(D0(s,p,j,c,v)*(xx(v)-Xc(c)) for v in range(NU))/(xx(u)-Xc(c)) if u == pv(c) else 0)
@table(NN,PH+1,N2)
def cost(s: Nat, p: Nat, j: Nat) -> Real:
    return 2.5*sum(DL(s,p,j,c,u)*sum(DL(s,p,j,d,v)*N0(c,u,d,v) for d in range(NA) for v in range(NU)) for c in range(NA) for u in range(NU))-5*sum(pen(pa(s)-1,c,k)*sum(DL(s,p,j,c,u)*PY(pa(s)-1,c,k,u) for u in range(NU))**2 for c in range(NA) for k in range(NE+NU)) if j < nd(s,p) else 0
assert all(0 <= rl(s,p,NA*NU+c)+sum(DL(s,p,j,c,u) for u in range(NU)) and all(0 <= rl(s,p,c*NU+u)+DL(s,p,j,c,u) for u in range(NU)) for s in range(NN) for p in range(PH+1) for j in range(nd(s,p)) for c in range(NA))

# Facts say that fact.(1,x)+curved*(1-x.x) >= 0. They are: old bounds; in each phase, the parent's rows and gains from constants; new bounds.
BL = NY+N2
TOP = NG+(PH+1)*BL
def old(s: Nat, g: Nat) -> Real:
    return bx(node(s),g) if lb(pa(s),g) < bx(node(s),g) else lb(pa(s),g)
def block(s: Nat, p: Nat, r: Nat, i: Nat) -> Real:
    return 0 if pa(s) == 0 else RT(pa(s)-1,r,i)-rl(s,p,r)*one(i) if r < NY else (cost(s,p,r-NY)*one(i)-sum(DL(s,p,r-NY,c,u)*GR(pa(s)-1,c,u,i) for c in range(NA) for u in range(NU)))/cc(pa(s)-1) if r-NY < nd(s,p) else 0
@table(NN,TOP+NG,NZ+1)
def fact(s: Nat, q: Nat, i: Nat) -> Real:
    return FL(s,q,i)-old(s,q)*one(i) if q < NG else block(s,(q-NG)//BL,(q-NG)%BL,i) if q < TOP else FL(s,q-TOP,i)-lb(s+1,q-TOP)*one(i)
def curved(q: Nat) -> Real:
    return 0 if q < NG else (0 if (q-NG)%BL < NY else real(1)) if q < TOP else 0
@table(NN,TOP+NG)
def size(s: Nat, q: Nat) -> Real:
    return sqrt(sum(fact(s,q,i+1)**2 for i in range(NZ))+curved(q)+1e-50)+1e-9
def lowest(a: Real, q: Real, b: Real) -> Real:
    return a-max(b,sqrt(q+1e-40))-q/max(b,sqrt(q+1e-40))
def cnt(p: Nat) -> Nat: ...
def ex(p: Nat) -> Nat: ...
def idx(p: Nat) -> Nat: ...
def mu(k: Nat, p: Nat) -> Nat: ...
@table(NN*NO+1)
def off(p: Nat) -> Nat:
    return 0 if p == 0 else off(p-1)+cnt(p-1)
def ref(m: Nat, k: Nat) -> Nat:
    return k+TOP if k < NG and PH < m else k if k < NG+NY else k+min(m,PH)*BL
def lowR(s: Nat, m: Nat, r: Nat, b: Real) -> Nat:
    p = s*NO+m*NY+r
    q = off(p)
    @table(cnt(p))
    def f(j: Nat) -> Nat:
        return ref(m,idx(q+j))%(NG+(m+1)*BL)
    @table(cnt(p))
    def w(j: Nat) -> Real:
        return abs((mu(0,q+j)+256*mu(1,q+j))*unit(ex(p))/size(s,f(j)))
    def e(i: Nat) -> Real:
        return RT(pa(s)-1,r,i)-sum(w(j)*fact(s,f(j),i) for j in range(cnt(p)))
    return 0 if b <= lowest(e(0),sum(e(i+1)**2 for i in range(NZ))/4,sum(w(j)*curved(f(j)) for j in range(cnt(p)))) else 1
def lowG(s: Nat, g: Nat, b: Real) -> Nat:
    p = s*NO+PH*NY+g
    q = off(p)
    @table(cnt(p))
    def f(j: Nat) -> Nat:
        return ref(PH,idx(q+j))%(TOP)
    @table(cnt(p))
    def w(j: Nat) -> Real:
        return abs((mu(0,q+j)+256*mu(1,q+j))*unit(ex(p))/size(s,f(j)))
    def e(i: Nat) -> Real:
        return FL(s,g,i)-sum(w(j)*fact(s,f(j),i) for j in range(cnt(p)))
    return 0 if b <= lowest(e(0),sum(e(i+1)**2 for i in range(NZ))/4,sum(w(j)*curved(f(j)) for j in range(cnt(p)))) else 1
def lowP(s: Nat, t: Nat, d: Nat, b: Real) -> Nat:
    p = s*NO+PH*NY+NG+12*t+d
    q = off(p)
    @table(cnt(p))
    def f(j: Nat) -> Nat:
        return ref(PH+1,idx(q+j))%(TOP+NG)
    @table(cnt(p))
    def w(j: Nat) -> Real:
        return abs((mu(0,q+j)+256*mu(1,q+j))*unit(ex(p))/size(s,f(j)))
    def e(i: Nat) -> Real:
        return dx(d)*FL(s,fre(t),i)+dy(d)*FL(s,fim(t),i)-sum(w(j)*fact(s,f(j),i) for j in range(cnt(p)))
    return 0 if b <= lowest(e(0),sum(e(i+1)**2 for i in range(NZ))/4,sum(w(j)*curved(f(j)) for j in range(cnt(p)))) else 1
def lowN(s: Nat, r: Nat, b: Real) -> Nat:
    p = s*NO+NO-NY+r
    q = off(p)
    @table(cnt(p))
    def f(j: Nat) -> Nat:
        return ref(PH+1,idx(q+j))%(TOP+NG)
    @table(cnt(p))
    def w(j: Nat) -> Real:
        return abs((mu(0,q+j)+256*mu(1,q+j))*unit(ex(p))/size(s,f(j)))
    def e(i: Nat) -> Real:
        return row(s,r,i)-sum(w(j)*fact(s,f(j),i) for j in range(cnt(p)))
    return 0 if b <= lowest(e(0),sum(e(i+1)**2 for i in range(NZ))/4,sum(w(j)*curved(f(j)) for j in range(cnt(p)))) else 1
assert all(rl(s,m+1,r) <= rl(s,m,r) or lowR(s,m,r,rl(s,m+1,r)) == 0 for s in range(NN) for m in range(PH) for r in range(NY))
assert all(lb(s+1,g) <= old(s,g) or lowG(s,g,lb(s+1,g)) == 0 for s in range(NN) for g in range(NG))
assert all(pl(s+1,t,d) <= pl(pa(s),t,d) or lowP(s,t,d,pl(s+1,t,d)) == 0 for s in range(NN) for t in range(NT) for d in range(12))
assert all(all(lowN(s,r,0) == 0 for r in range(NY)) and all(pv(c) < NU and 0 < abs(xx(pv(c))-Xc(c)) and 0 < am(s,c) and all(lb(s+1,fk2(c,k)) <= 0 for k in range(NE+NU)) for c in range(NA)) for s in range(NN))

# Each polynomial is below a quadratic on its polygon.
def qu_(z: Nat, s: Nat, t: Nat, k: Nat) -> Nat: ...
@table(NN,NT,6)
def qu(s: Nat, t: Nat, k: Nat) -> Real:
    return unpack(qu_(0,s,t,k),qu_(1,s,t,k),qu_(2,s,t,k),qu_(3,s,t,k))
@table(NN,NT)
def cx(s: Nat, t: Nat) -> Real:
    return (pl(s+1,t,0)-pl(s+1,t,6))/2
@table(NN,NT)
def cy(s: Nat, t: Nat) -> Real:
    return (pl(s+1,t,3)-pl(s+1,t,9))/2
def quad(s: Nat, t: Nat, x: Real, y: Real) -> Real:
    return qu(s,t,0)+(qu(s,t,1)+qu(s,t,3)*x+qu(s,t,4)*y)*x+(qu(s,t,2)+qu(s,t,5)*y)*y
def excess(s: Nat, t: Nat, x: Real, y: Real, a: Real, b: Real, pr: Real, dr: Real, dj: Real, er: Real, ej: Real) -> Nat:
    X = x-cx(s,t)
    Y = y-cy(s,t)
    return 0 if pr+abs(dr-qu(s,t,1)-2*qu(s,t,3)*X-qu(s,t,4)*Y)*a+abs(dj+qu(s,t,2)+qu(s,t,4)*X+2*qu(s,t,5)*Y)*b+max(er-qu(s,t,3),0)*a**2+abs(2*ej+qu(s,t,4))*a*b+max(-er-qu(s,t,5),0)*b**2+(sqrt(dr**2+dj**2)+(abs(er)+abs(ej))*(2*sqrt(a**2+b**2)+eps(t)))*eps(t) <= quad(s,t,X,Y) else 1
def away(s: Nat, t: Nat, k: Nat, m: Nat, x: Real, y: Real, a: Real, b: Real) -> Nat:
    return 1 if k == 0 or m == 0 else 0 if dx(m%12)*x+dy(m%12)*y+abs(dx(m%12))*a+abs(dy(m%12))*b+1e-20 < pl(s+1,t,m%12) else away(s,t,k-1,m//24,x,y,a,b)
def near(s: Nat, t: Nat, k: Nat, m: Nat, x: Real, y: Real, a: Real, b: Real) -> Nat:
    return m if k == 0 else near(s,t,k-1,m*24+k+11 if dx(k-1)*x+dy(k-1)*y-abs(dx(k-1))*a-abs(dy(k-1))*b+1e-20 < pl(s+1,t,k-1) else m,x,y,a,b)
def fine(s: Nat, t: Nat, k: Nat, m: Nat, x: Real, y: Real, a: Real, b: Real, pr: Real, dr: Real, dj: Real, er: Real, ej: Real) -> Nat:
    h = a/2 if b < a*1.0001000000000000000001 else 0
    v = 0 if b < a*1.0001000000000000000001 else b/2
    return 0 if away(s,t,12,m,x,y,a,b) == 0 or excess(s,t,x,y,a,b,pr,dr,dj,er,ej) == 0 else 1 if k == 0 else 1 if 0 < fine(s,t,k-1,m,x-h,y-v,a-h,b-v,pr-(dr*h-dj*v)+er*(h*h-v*v)-2*ej*h*v,dr-2*(er*h-ej*v),dj-2*(ej*h+er*v),er,ej) else fine(s,t,k-1,m,x+h,y+v,a-h,b-v,pr+(dr*h-dj*v)+er*(h*h-v*v)-2*ej*h*v,dr+2*(er*h-ej*v),dj+2*(ej*h+er*v),er,ej)
def thr(s: Nat, t: Nat) -> Nat: ...
def model(s: Nat, t: Nat, x: Real, y: Real, a: Real, b: Real, pr: Real, dr: Real, dj: Real, er: Real, ej: Real, G: Real) -> Nat:
    return fine(s,t,18,near(s,t,12,0,x,y,a,b),x,y,a,b,pr+G,dr,dj,er,ej) if G < unit(thr(s,t)) else excess(s,t,x,y,a,b,pr+G,dr,dj,er,ej)
def horner(s: Nat, t: Nat, k: Nat, x: Real, y: Real, a: Real, b: Real, r: Real, R: Real, pr: Real, pj: Real, dr: Real, dj: Real, er: Real, ej: Real, G: Real) -> Nat:
    return model(s,t,x,y,a,b,pr,dr,dj,er,ej,G*r**3) if k == 0 else horner(s,t,k-1,x,y,a,b,r,R,pr*x-pj*y+gr(s,t,k-1),pr*y+pj*x+gi(s,t,k-1),dr*x-dj*y+pr,dr*y+dj*x+pj,er*x-ej*y+dr,er*y+ej*x+dj,abs(er)+abs(ej)+G*R)
def expand(s: Nat, t: Nat, x: Real, y: Real, a: Real, b: Real, r: Real) -> Nat:
    return horner(s,t,21,x,y,a,b,r,sqrt(x**2+y**2)+r,0,0,0,0,0,0,0)
def cell(s: Nat, t: Nat, k: Nat, x: Real, y: Real, a: Real, b: Real) -> Nat:
    return 0 if away(s,t,8,90556581301,x,y,a,b) == 0 or expand(s,t,x,y,a,b,sqrt(a**2+b**2)+eps(t)) == 0 else 1 if k == 0 else cell(s,t,k-1,x-a/2,y,a/2,b)+cell(s,t,k-1,x+a/2,y,a/2,b) if b < a*1.0001000000000000000001 else cell(s,t,k-1,x,y-b/2,a,b/2)+cell(s,t,k-1,x,y+b/2,a,b/2)
assert all(cell(s,t,dim(18),cx(s,t),cy(s,t),cx(s,t)-pl(s+1,t,0),cy(s,t)-pl(s+1,t,3)) == 0 for t in range(NT) for s in range(NN))

# The linear parts of the polynomials are below a form.
def gam_(z: Nat, s: Nat, i: Nat) -> Nat: ...
@table(NN,NX)
def gam(s: Nat, i: Nat) -> Real:
    return unpack(gam_(0,s,i),gam_(1,s,i),gam_(2,s,i),gam_(3,s,i))
@table(NN,NU,KB)
def Hr(s: Nat, u: Nat, k: Nat) -> Real:
    return sum(lr(s,k*NW+w)*Er(u,k*NW+w)-li(s,k*NW+w)*Ei(u,k*NW+w) for w in range(NW))
@table(NN,NU,KB)
def Hi(s: Nat, u: Nat, k: Nat) -> Real:
    return sum(lr(s,k*NW+w)*Ei(u,k*NW+w)+li(s,k*NW+w)*Er(u,k*NW+w) for w in range(NW))
@table(NN,NX)
def Ha(s: Nat, i: Nat) -> Real:
    return sum(Fr(i,KB*NW+j)*lr(s,KB*NW+j)-Fi(i,KB*NW+j)*li(s,KB*NW+j) for j in range(GA*KJ))
@table(NN)
def c0(s: Nat) -> Real:
    return sum(cw(s,c) for c in range(NC))*(2.5-sum(qq(d) for d in range(21)))
assert all(c0(s)+(sum(Fr(i,k*NW)*Hr(s,u,k)-Fi(i,k*NW)*Hi(s,u,k) for k in range(KB))+Ha(s,i)) <= ev(NF+s,i,u)+cone(i,u,gam(s,i)) for i in range(NX) for s in range(NN) for u in range(NU))

# The sum of all these quadratic inequalities gives the next ellipsoid.
def np(s: Nat) -> Nat: ...
def lead(s: Nat, p: Nat) -> Nat: ...
def mates(s: Nat, p: Nat) -> Nat: ...
def mate(k: Nat, p: Nat) -> Nat: ...
@table(NN*KN+1)
def moff(p: Nat) -> Nat:
    return 0 if p == 0 else moff(p-1)+mates((p-1)//KN,(p-1)%KN)
@table(moff(NN*KN)+1)
def mx(p: Nat) -> Nat:
    return 0 if p == 0 else mx(p-1)+mate(0,p-1)+256*mate(1,p-1)
def mJ(s: Nat) -> Real: ...
def pm_(z: Nat, p: Nat) -> Nat: ...
@table(moff(NN*KN))
def pm(p: Nat) -> Real:
    return unpack(pm_(0,p),pm_(1,p),pm_(2,p),pm_(3,p))
def gen(s: Nat, g: Nat, i: Nat) -> Real:
    return FL(s,g%NG,i)-lb(s+1,g%NG)*one(i)
def JJ(i: Nat, j: Nat) -> Real:
    return 2*one(i)*one(j)-(real(1) if i == j else 0)
@table(NN,NZ+1,NT)
def ZA(s: Nat, i: Nat, t: Nat) -> Real:
    return FL(s,fre(t),i)-cx(s,t)*one(i)
@table(NN,NZ+1,NT)
def ZB(s: Nat, i: Nat, t: Nat) -> Real:
    return FL(s,fim(t),i)-cy(s,t)*one(i)
@table(NN,NZ+1,NT)
def QA(s: Nat, i: Nat, t: Nat) -> Real:
    return qu(s,t,1)*one(i)+qu(s,t,3)*ZA(s,i,t)+qu(s,t,4)*ZB(s,i,t)
@table(NN,NZ+1,NT)
def QB(s: Nat, i: Nat, t: Nat) -> Real:
    return qu(s,t,2)*one(i)+qu(s,t,5)*ZB(s,i,t)
@table(NN,NZ+1,KN,2)
def GG(s: Nat, i: Nat, p: Nat, k: Nat) -> Real:
    return gen(s,lead(s,p),i) if k == 0 else sum(pm(moff(s*KN+p)+j)**2*gen(s,mx(moff(s*KN+p)+j+1)-mx(moff(s*KN+p)),i) for j in range(mates(s,p)))
@table(NN,NZ+1)
def QE(s: Nat, i: Nat) -> Real:
    return sum(FF(NF+s,k)*LL(pa(s),k,i) for k in range(NZ+1))+sum(qu(s,t,0) for t in range(NT))*one(i)
@table(NN,NZ+1,NZ+1)
def QQ(s: Nat, i: Nat, j: Nat) -> Real:
    return QE(s,i)*one(j)+sum(QA(s,i,t)*ZA(s,j,t)+QB(s,i,t)*ZB(s,j,t) for t in range(NT))+sum(GG(s,i,p,0)*GG(s,j,p,1) for p in range(np(s)))+abs(mJ(s))*JJ(i,j)-sum(RR(s,c,u,i)*QR(s,c,u,j) for c in range(NA) for u in range(NU))
@table(NN,NZ+1,NZ+1)
def QT(s: Nat, i: Nat, j: Nat) -> Real:
    return sum(Tm(s,k,j)*QQ(s,i,k) for k in range(NZ+1))
assert all(0 <= cc(s) and all(Tm(s,0,i) == one(i) and 0 < Tm(s,i,i) and all(Tm(s,j,i) == 0 for j in range(i)) for i in range(NZ+1)) and psd(NZ+1,lambda i,j: cc(s)*JJ(i,j)-1e-20*one(i)*one(j)-sum(Tm(s,k,i)*QT(s,k,j) for k in range(NZ+1))) for s in range(NN))
assert 0.435944 < goal
```

The certificate's arrays, by value or by size: dim = [9, 999, 974, 15, 103, 5, 4, 7, 6, 22, 10, 8, 778, 18, 108, 160, 2111, 818, 60, 350, 7, 48, 300, 7891]; par = [0.3, 0.425, 0.435944000000001, 0.16505237710726453, 0.3982655053970637, 5.0]; aim: 108; wt: 21; xx: 21; Xb: 1001; th: 1000; TT: 15 × 1000 × 21; Fm: 104 × 15 × 21; FF: 2219 × 104; Xc = [-0.9299979689981794, -0.5500006459012989, 0.0, 0.5500006459012989, 0.9299979689981794]; bb: 5 × 5; N0: 5 × 21 × 5 × 21; be: 1000; yr: 5 × 21; nv: 8 × 21; ka: 139; ga = [0.39, 0.1438, 0.1072, 0.0692, 0.1072, 0.1438, 0.39, -0.03, 0.03, 0.12, 0.3, 0.45, 0.65]; cr: 8 × 21 × 139; ci: 8 × 21 × 139; tg: 108 × 18; thr: 108 × 503; hh: 108 × 18; zz: 108 × 18 × 21; ww: 108 × 18; lb0: 7011; pv = [0, 0, 0, 20, 20]; dx: 12; dy: 12; eps: 503; gam0: 975 × 1000; ws: 160; node: 108; op: 160; kid: 160 × 2; bx: 160 × 975; cc: 108; am: 108 × 5; y0: 108 × 5 × 25; np: 108; lead: 108 × 350; mates: 108 × 350; mate: 2 × 322419; mJ: 108; smin = [-0.0357294281172795, -0.16322336500662782, -0.23059862907304854, -0.16322336500662782, -0.0357294281172795]; sgam: 5 × 21; eta: 5 × 1000; cv: 5 × 1000; E0: 5 × 21 × 4; E1: 5 × 21; P0: 5 × 4 × 21; lr_: 4 × 108 × 503; li_: 4 × 108 × 503; Tm_: 4 × 108 × 104 × 104; R0_: 4 × 108 × 5 × 21 × 104; qu_: 4 × 108 × 503 × 6; gam_: 4 × 108 × 1000; pm_: 4 × 322419; up: 2 × 852228; share: 3 × 108 × 588 × 5 × 21; cnt: 852228; ex: 852228; idx: 7772296; mu: 2 × 7772296.

## Proof for the lower bound

Comments that start with `-->` or `/->` are Lean's own output: what is new in the first goal and its hypotheses before the next tactic, apart from very long entries. In them, … is a subterm that hasn't changed since that goal or hypothesis was last shown.

```lean
section -- L.Ms


/-! Finitely supported measures as functionals, and random multisets. -/
namespace L
open Finset
open scoped BigOperators Classical
noncomputable section

variable {α β γ δ : Type}

abbrev Ms (α : Type) := (α → ℝ) →L[ℝ] ℝ

section
variable (μ : Ms α) (f g : α → ℝ) (c : ℝ)
@[simp] theorem ms_add : μ (fun x => f x + g x) = μ f + μ g := map_add μ f g
@[simp] theorem ms_sub : μ (fun x => f x - g x) = μ f - μ g := map_sub μ f g
@[simp] theorem ms_neg : μ (fun x => -f x) = -μ f := map_neg μ f
@[simp] theorem ms_zero : μ (fun _ => 0) = 0 := map_zero μ
@[simp] theorem ms_mul : μ (fun x => c * f x) = c * μ f := map_smul μ c f
@[simp] theorem ms_mul' : μ (fun x => f x * c) = μ f * c := by simp only [mul_comm _ c, ms_mul]
@[simp] theorem ms_div : μ (fun x => f x / c) = μ f / c := ms_mul' μ f c⁻¹
@[simp] theorem ms_sum (s : Finset β) (f : β → α → ℝ) : μ (fun x => ∑ i ∈ s, f i x) = ∑ i ∈ s, μ (f i) := by
  rw [← map_sum, sum_fn]

theorem ms_fin : ∃ s : Finset α, ∀ t, s ⊆ t → ∀ g, μ g = ∑ x ∈ t, μ (Pi.single x 1) * g x := by
  have h := (μ.continuous.tendsto' 0 0 (map_zero μ)).eventually (gt_mem_nhds one_pos)
  --> h : ∀ᶠ (x : α → ℝ) in nhds 0, μ x < 1
  rw [nhds_pi, Filter.Eventually, Filter.mem_pi'] at h
  --> h : ∃ I t, (∀ (i : α), t i ∈ nhds (0 i)) ∧ (↑I).pi t ⊆ {x | μ x < 1}
  obtain ⟨s, u, h1, h2⟩ := h
  --> s : Finset α;  u : α → Set ℝ;  h1 : ∀ (i : α), u i ∈ nhds (0 i);  h2 : (↑s).pi u ⊆ {x | μ x < 1}
  refine ⟨s, fun t ht g => ?_⟩
  --> t : Finset α;  ht : s ⊆ t;  g : α → ℝ
  by_contra hc
  --> hc : ¬μ g = ∑ x ∈ t, μ (Pi.single x 1) * g x  ⊢ False
  have := @h2 (fun y => (g y - ∑ x ∈ t, (Pi.single x 1 : α → ℝ) y * g x) / (μ g - ∑ x ∈ t, μ (Pi.single x 1) * g x))
    fun y hy => by simpa [Pi.single_apply, ht hy] using mem_of_mem_nhds (h1 y)
  --> this : (fun y => (g y - ∑ x ∈ t, Pi.single x 1 y * g x) / (μ g - ∑ x ∈ t, μ (Pi.single x 1) * g x)) ∈ {x | μ x < 1}
  simp [sub_ne_zero.2 hc] at this

theorem ms_rep : ∃ (s : Finset α) (w : α → ℝ), ∀ g, μ g = ∑ x ∈ s, w x * g x :=
  let ⟨s, h⟩ := ms_fin μ; ⟨s, _, h s subset_rfl⟩

theorem ms_comm (ν : Ms β) (f : α → β → ℝ) : μ (fun x => ν (f x)) = ν fun y => μ fun x => f x y := by
  obtain ⟨s, w, h⟩ := ms_rep μ
  --> s : Finset α;  w : α → ℝ;  h : ∀ (g : α → ℝ), μ g = ∑ x ∈ s, w x * g x
  simp [h]

theorem ms_bound : ∃ (s : Finset α) (C : ℝ), 0 < C ∧ ∀ (g : α → ℝ) d, 0 ≤ d → (∀ x ∈ s, |g x| ≤ d) → |μ g| ≤ C * d := by
  obtain ⟨s, w, h⟩ := ms_rep μ
  --> s : Finset α;  w : α → ℝ;  h : ∀ (g : α → ℝ), μ g = ∑ x ∈ s, w x * g x
  refine ⟨s, ∑ x ∈ s, |w x| + 1, by positivity, fun g d hd hg => ?_⟩
  --> g : α → ℝ;  d : ℝ;  hd : 0 ≤ d;  hg : ∀ x ∈ s, |g x| ≤ d  ⊢ |μ g| ≤ (∑ x ∈ s, |w x| + 1) * d
  grw [h, abs_sum_le_sum_abs, add_mul, sum_mul, one_mul]
  --> ⊢ ∑ i ∈ s, |w i * g i| ≤ ∑ i ∈ s, |w i| * d + d
  exact le_add_of_le_of_nonneg (sum_le_sum fun x hx => by grw [abs_mul, hg x hx]) hd

theorem ms_bound₂ (μ : Ms (α × α)) : ∃ (s : Finset α) (C : ℝ), 0 < C ∧
    ∀ (g : α × α → ℝ) d, 0 ≤ d → (∀ x ∈ s, ∀ y ∈ s, |g (x, y)| ≤ d) → |μ g| ≤ C * d := by
  obtain ⟨s, C, h0, h⟩ := ms_bound μ
  --> s : Finset (α × α);  C : ℝ;  h0 : 0 < C
  --> h : ∀ (g : α × α → ℝ) (d : ℝ), 0 ≤ d → (∀ x ∈ s, |g x| ≤ d) → |μ g| ≤ C * d
  exact ⟨s.image Prod.fst ∪ s.image Prod.snd, C, h0, fun g d hd hg => h g d hd fun x hx =>
    hg _ (mem_union_left _ (mem_image_of_mem _ hx)) _ (mem_union_right _ (mem_image_of_mem _ hx))⟩

theorem ms_congr {μ : Ms α} {f g : α → ℝ} (h : ∀ x, f x = g x) : μ f = μ g := congrArg μ (funext h)
end

structure Pr (α : Type) where
  ms : Ms α
  le : ∀ {g : α → ℝ} {c}, (∀ x, g x ≤ c) → ms g ≤ c

instance : CoeFun (Pr α) fun _ => (α → ℝ) → ℝ := ⟨fun μ => μ.ms⟩

namespace Pr
variable (μ : Pr α) {f g : α → ℝ} {c : ℝ}

theorem ext {μ ν : Pr α} (h : ∀ g, μ g = ν g) : μ = ν := by
  cases μ; cases ν; congr; /-> ms✝¹ : Ms α;  le✝¹ : ∀ {g : α → ℝ} {c : ℝ}, (∀ (x : α), g x ≤ c) → ms✝¹ g ≤ c;  ms✝ : Ms α;  le✝ : ∀ {g : α → ℝ} {c : ℝ}, (∀ (x : α), g x ≤ c) → ms✝ g ≤ c;  h : ∀ (g : α → ℝ), { ms := ms✝¹, le := le✝¹ }.ms g = { ms := ms✝, le := le✝ }.ms g  ⊢ ms✝¹ = ms✝ -/ exact ContinuousLinearMap.ext h

theorem ge (h : ∀ x, c ≤ g x) : c ≤ μ g := by simpa using μ.le fun x => neg_le_neg (h x)

@[simp] theorem const : μ (fun _ => c) = c := (μ.le fun _ => le_rfl).antisymm (μ.ge fun _ => le_rfl)

theorem mono (h : ∀ x, f x ≤ g x) : μ f ≤ μ g := by simpa using μ.ge fun x => sub_nonneg.2 (h x)

theorem abs_le (h : ∀ x, |g x| ≤ c) : |μ g| ≤ c :=
  _root_.abs_le.2 ⟨μ.ge fun x => neg_le_of_abs_le (h x), μ.le fun x => le_of_abs_le (h x)⟩

theorem rep : ∃ (s : Finset α) (w : α → ℝ), (∀ x, 0 ≤ w x) ∧ ∀ g, μ g = ∑ x ∈ s, w x * g x :=
  let ⟨s, h⟩ := ms_fin μ.ms; ⟨s, _, fun _ => μ.ge (Pi.single_nonneg (α := fun _ => ℝ) |>.2 zero_le_one), h s subset_rfl⟩

theorem pos (h : ∀ x, 0 < g x) : 0 < μ g := by
  obtain ⟨s, w, h0, e⟩ := μ.rep
  --> s : Finset α;  w : α → ℝ;  h0 : ∀ (x : α), 0 ≤ w x;  e : ∀ (g : α → ℝ), μ.ms g = ∑ x ∈ s, w x * g x
  obtain ⟨x, hx, h1⟩ := exists_lt_of_sum_lt (s := s) (f := 0) (g := fun x => w x * 1) (by rw [← e]; /-> ⊢ ∑ i ∈ s, 0 i < μ.ms fun i => 1 -/ simp)
  --> x : α;  hx : x ∈ s;  h1 : 0 x < w x * 1
  rw [e]
  --> ⊢ 0 < ∑ x ∈ s, w x * g x
  exact sum_pos' (fun x _ => mul_nonneg (h0 x) (h x).le) ⟨x, hx, mul_pos (by simpa using h1) (h x)⟩

def dir (x : α) : Pr α := ⟨.proj x, fun h => h x⟩

def bind (k : α → Pr β) : Pr β := ⟨μ.ms.comp (.pi fun x => (k x).ms), fun h => μ.le fun x => (k x).le h⟩

def map (h : α → β) : Pr β := μ.bind fun x => dir (h x)

def two (t : unitInterval) (x y : α) : Pr α :=
  ⟨(1 - t.1) • (dir x).ms + t.1 • (dir y).ms, fun {g c} h =>
    show (1 - t) * g x + t * g y ≤ c by nlinarith [h x, h y, t.2.1, t.2.2]⟩

def unif (α : Type) [Fintype α] [Nonempty α] : Pr α :=
  ⟨LinearMap.toContinuousLinearMap ⟨⟨fun g => 𝔼 x, g x, expect_add_distrib _⟩, fun _ _ => (mul_expect _ _ _).symm⟩,
    fun h => expect_le univ_nonempty fun x _ => h x⟩

@[simp] theorem dir_ap (x : α) : dir x g = g x := rfl
@[simp] theorem bind_ap (k : α → Pr β) (g) : μ.bind k g = μ fun x => k x g := rfl
@[simp] theorem map_ap (h : α → β) (g) : μ.map h g = μ fun x => g (h x) := rfl
@[simp] theorem two_ap (t) (x y : α) : two t x y g = (1 - t) * g x + t * g y := rfl

theorem unif_ap [Fintype α] [Nonempty α] : unif α g = (∑ x, g x) / Fintype.card α :=
  Fintype.expect_eq_sum_div_card g

theorem le_unif [Fintype α] [Nonempty α] (h : ∀ x, 0 ≤ g x) (x) : g x ≤ Fintype.card α * unif α g := by
  rw [unif_ap, mul_div_cancel₀ _ (by positivity)]
  --> ⊢ g x ≤ ∑ x, g x
  exact single_le_sum (fun x _ => h x) (mem_univ x)

theorem tilt (h : ∀ x, 0 < f x) : ∃ ν : Pr α, ∀ g : α → ℝ, μ (fun x => g x * f x) = ν g * μ f := by
  refine ⟨⟨(μ f)⁻¹ • μ.ms.comp (.pi fun x => f x • (dir x).ms), fun {g c} hg => ?_⟩, fun g => ?_⟩
  --> g : α → ℝ;  c : ℝ;  hg : ∀ (x : α), g x ≤ c
  --> ⊢ ((μ.ms f)⁻¹ • μ.ms ∘SL ContinuousLinearMap.pi fun x => f x • (dir x).ms) g ≤ c
  · refine (inv_mul_le_iff₀ (μ.pos h)).2 ?_
    --> ⊢ ↑(μ.ms ∘SL ContinuousLinearMap.pi fun x => f x • (dir x).ms) g ≤ μ.ms f * c
    rw [← ms_mul']
    --> ⊢ ↑(μ.ms ∘SL ContinuousLinearMap.pi fun x => f x • (dir x).ms) g ≤ μ.ms fun x => f x * c
    exact μ.mono fun x => mul_le_mul_of_nonneg_left (hg x) (h x).le
  --> g : α → ℝ
  --> ⊢ (μ.ms fun x => g x * f x) = { ms := (μ.ms f)⁻¹ • μ.ms ∘SL ContinuousLinearMap.pi fun x => f x • (dir x).ms, le := ⋯ }.ms g * μ.ms f
  · show _ = (μ f)⁻¹ * μ (fun x => f x * g x) * _
    --> ⊢ (μ.ms fun x => g x * f x) = ((μ.ms f)⁻¹ * μ.ms fun x => f x * g x) * μ.ms f
    have := μ.pos h
    --> this : 0 < μ.ms f
    simp only [mul_comm (f _)]; /-> ⊢ (μ.ms fun x => g x * f x) = ((μ.ms f)⁻¹ * μ.ms fun x => g x * f x) * μ.ms f -/ field_simp

theorem var (h : ∀ x, 0 < f x) :
    μ (fun x => (g x - μ g / μ f * f x) ^ 2 / f x) = μ (fun x => g x ^ 2 / f x) - μ g ^ 2 / μ f := by
  have e (c x) : (g x - c * f x) ^ 2 / f x = g x ^ 2 / f x - 2 * c * g x + c ^ 2 * f x := by
    have := h x; field_simp; /-> this : 0 < f x  ⊢ (g x - c * f x) ^ 2 = g x * (g x - c * f x * 2) + c ^ 2 * f x ^ 2 -/ ring
  simp only [e, ms_add, ms_sub, ms_mul]
  --> ⊢ (μ.ms fun x => g x ^ 2 / f x) - 2 * (μ.ms g / μ.ms f) * μ.ms g + (μ.ms g / μ.ms f) ^ 2 * μ.ms f = …
  have := μ.pos h
  --> this : 0 < μ.ms f
  field_simp; /-> ⊢ (μ.ms fun x => g x ^ 2 / f x) * μ.ms f - 2 * μ.ms g ^ 2 + μ.ms g ^ 2 = (μ.ms fun x => g x ^ 2 / f x) * μ.ms f - μ.ms g ^ 2 -/ ring

theorem cs (h : ∀ x, 0 < f x) : μ g ^ 2 / μ f ≤ μ fun x => g x ^ 2 / f x := by
  rw [← sub_nonneg, ← μ.var h]
  --> ⊢ 0 ≤ μ.ms fun x => (g x - μ.ms g / μ.ms f * f x) ^ 2 / f x
  exact μ.ge fun x => by have := h x; /-> x : α;  this : 0 < f x  ⊢ 0 ≤ (g x - μ.ms g / μ.ms f * f x) ^ 2 / f x -/ positivity

theorem bind_comm (ν : Pr β) (k : α → β → Pr γ) :
    (μ.bind fun x => ν.bind (k x)) = ν.bind fun y => μ.bind fun x => k x y := ext fun _ => ms_comm _ _ _

end Pr

instance avc (k : α → Pr β) :
    LeftCommutative fun x (P : Multiset β → Pr (Multiset β)) B => (k x).bind fun t => P (t ::ₘ B) :=
  ⟨fun _ _ _ => funext fun _ => by rw [Pr.bind_comm]; /-> ⊢ ((k x✝²).bind fun y => (k x✝³).bind fun x => x✝¹ (y ::ₘ x ::ₘ x✝)) = (k x✝²).bind fun t => (fun B => (k x✝³).bind fun t => x✝¹ (t ::ₘ B)) (t ::ₘ x✝) -/ simp only [Multiset.cons_swap]⟩

/-- Apply `k` independently to the elements of `A`, and add the results to a given multiset. -/
def av (k : α → Pr β) (A : Multiset α) : Multiset β → Pr (Multiset β) :=
  A.foldr (fun x P B => (k x).bind fun t => P (t ::ₘ B)) .dir

variable (k : α → Pr β)

@[simp] theorem av_zero (B) : av k 0 B = .dir B := rfl

theorem av_cons' (x A B) : av k (x ::ₘ A) B = (k x).bind fun t => av k A (t ::ₘ B) := by
  simp only [av, Multiset.foldr_cons]

theorem av_base (t A B) : av k A (t ::ₘ B) = (av k A B).map (t ::ₘ ·) := by
  induction A using Multiset.induction_on generalizing B with
  --> ⊢ av k 0 (t ::ₘ B) = (av k 0 B).map fun x => t ::ₘ x
  | empty => rfl
  --> x : α;  ih : ∀ (B : Multiset β), av k A (t ::ₘ B) = (av k A B).map fun x => t ::ₘ x
  --> ⊢ av k (x ::ₘ A) (t ::ₘ B) = (av k (x ::ₘ A) B).map fun x => t ::ₘ x
  | cons x A ih => simp only [av_cons', Multiset.cons_swap _ t, ih]; /-> ⊢ ((k x).bind fun t_1 => (av k A (t_1 ::ₘ B)).map fun x => t ::ₘ x) = ((k x).bind fun t => av k A (t ::ₘ B)).map fun x => t ::ₘ x -/ rfl

@[simp] theorem av_cons (x A B g) : av k (x ::ₘ A) B g = k x fun t => av k A B fun C => g (t ::ₘ C) := by
  simp only [av_cons', av_base]; /-> ⊢ ((k x).bind fun t => (av k A B).map fun x => t ::ₘ x).ms g = … -/ rfl

theorem av_map (k' : γ → Pr δ) (h : γ → α) (h' : δ → β) (e : ∀ x, k (h x) = (k' x).map h') (A : Multiset γ) (g) :
    av k (A.map h) 0 g = av k' A 0 fun B => g (B.map h') := by
  induction A using Multiset.induction_on generalizing g with
  --> ⊢ (av k (Multiset.map h 0) 0).ms g = (av k' 0 0).ms fun B => g (Multiset.map h' B)
  | empty => rfl
  --> x : γ
  --> ih : ∀ (g : Multiset β → ℝ), (av k (Multiset.map h A) 0).ms g = (av k' A 0).ms fun B => g (Multiset.map h' B)
  --> ⊢ (av k (Multiset.map h (x ::ₘ A)) 0).ms g = (av k' (x ::ₘ A) 0).ms fun B => g (Multiset.map h' B)
  | cons x A ih => simp [e, ih]

theorem av_dir (A : Multiset α) (g) : av .dir A 0 g = g A := by
  induction A using Multiset.induction_on generalizing g with
  --> ⊢ (av Pr.dir 0 0).ms g = g 0
  | empty => rfl
  --> x : α;  ih : ∀ (g : Multiset α → ℝ), (av Pr.dir A 0).ms g = g A
  --> ⊢ (av Pr.dir (x ::ₘ A) 0).ms g = g (x ::ₘ A)
  | cons x A ih => simp [ih]

/-- The sum over the ways to take one element out. -/
def pick (g : α → Multiset α → ℝ) (A : Multiset α) : ℝ := (A.map fun x => g x (A.erase x)).sum

@[simp] theorem pick_zero (g : α → Multiset α → ℝ) : pick g 0 = 0 := rfl

@[simp] theorem pick_cons (g : α → Multiset α → ℝ) (x A) :
    pick g (x ::ₘ A) = g x A + pick (fun y B => g y (x ::ₘ B)) A := by
  simp +contextual [pick, Multiset.erase_cons_tail_of_mem]

theorem pick_mono {f g : α → Multiset α → ℝ} (h : ∀ x B, f x B ≤ g x B) (A) : pick f A ≤ pick g A :=
  Multiset.sum_map_le_sum_map _ _ fun _ _ => h _ _

theorem pick_add (f g : α → Multiset α → ℝ) (c A) :
    pick (fun x B => f x B + c * g x B) A = pick f A + c * pick g A := by
  simp [pick, Multiset.sum_map_mul_left]

theorem av_pick (g A) : av k A 0 (pick g) = pick (fun x B => k x fun t => av k B 0 (g t)) A := by
  induction A using Multiset.induction_on generalizing g with
  --> ⊢ (av k 0 0).ms (pick g) = pick (fun x B => (k x).ms fun t => (av k B 0).ms (g t)) 0
  | empty => rfl
  | cons x A ih =>
    --> x : α
    --> ih : ∀ (g : β → Multiset β → ℝ), (av k A 0).ms (pick g) = pick (fun x B => (k x).ms fun t => (av k B 0).ms (g t)) A
    --> ⊢ (av k (x ::ₘ A) 0).ms (pick g) = pick (fun x B => (k x).ms fun t => (av k B 0).ms (g t)) (x ::ₘ A)
    simp only [av_cons, pick_cons, ms_add, ih]
    --> ⊢ (((k x).ms fun x => (av k A 0).ms (g x)) + (k x).ms fun x => pick (fun x_1 B => (k x_1).ms fun t => (av k B 0).ms fun B => g t (x ::ₘ B)) A) = ((k x).ms fun x => (av k A 0).ms (g x)) + pick (fun y B => (k y).ms fun t => (k x).ms fun t_1 => (av k B 0).ms fun C => g t (t_1 ::ₘ C)) A
    simp only [pick, sum_multiset_map_count, nsmul_eq_mul, ms_sum, ms_mul]
    --> ⊢ (… + ∑ x_1 ∈ A.toFinset, ↑(Multiset.count x_1 A) * (k x).ms fun x => (k x_1).ms fun t => (av k (A.erase x_1) 0).ms fun B => g t (x ::ₘ B)) = … + ∑ x_1 ∈ A.toFinset, ↑(Multiset.count x_1 A) * (k x_1).ms fun t => (k x).ms fun t_1 => (av k (A.erase x_1) 0).ms fun C => g t (t_1 ::ₘ C)
    congr! 3; /-> a✝ : x✝ ∈ A.toFinset  ⊢ ((k x).ms fun x => (k x✝).ms fun t => (av k (A.erase x✝) 0).ms fun B => g t (x ::ₘ B)) = (k x✝).ms fun t => (k x).ms fun t_1 => (av k (A.erase x✝) 0).ms fun C => g t (t_1 ::ₘ C) -/ exact ms_comm _ _ _

/-- Revealing the elements one at a time. -/
theorem reveal (P : Pr (Multiset β) → ℝ) (E : α → Pr (Multiset β) → ℝ)
    (hE : ∀ x (μ : Pr β) Q, E x (μ.bind Q) ≤ μ fun t => E x (Q t))
    (hP : ∀ x Q, E x Q + P ((k x).bind fun t => Q.map (t ::ₘ ·)) ≤ k x fun t => P (Q.map (t ::ₘ ·))) (A B) :
    pick (fun x A => E x (av k A B)) A + P (av k A B) ≤ av k A B fun C => P (.dir C) := by
  induction A using Multiset.induction_on generalizing B with
  --> ⊢ pick (fun x A => E x (av k A B)) 0 + P (av k 0 B) ≤ (av k 0 B).ms fun C => P (Pr.dir C)
  | empty => simp
  | cons x A ih =>
    --> x : α
    --> ih : ∀ (B : Multiset β), pick (fun x A => E x (av k A B)) A + P (av k A B) ≤ (av k A B).ms fun C => P (Pr.dir C)
    --> ⊢ pick (fun x A => E x (av k A B)) (x ::ₘ A) + P (av k (x ::ₘ A) B) ≤ (av k (x ::ₘ A) B).ms fun C => P (Pr.dir C)
    have h1 := hP x (av k A B)
    --> h1 : E x (av k A B) + P ((k x).bind fun t => (av k A B).map fun x => t ::ₘ x) ≤ (k x).ms fun t => P ((av k A B).map fun x => t ::ₘ x)
    have h2 := (k x).mono fun t => ih (t ::ₘ B)
    --> h2 : ((k x).ms fun t => pick (fun x A => E x (av k A (t ::ₘ B))) A + P (av k A (t ::ₘ B))) ≤ (k x).ms fun t => (av k A (t ::ₘ B)).ms fun C => P (Pr.dir C)
    simp only [pick_cons, av_cons', Pr.bind_ap]
    --> ⊢ E x (av k A B) + pick (fun y B_1 => E y ((k x).bind fun t => av k B_1 (t ::ₘ B))) A + P ((k x).bind fun t => av k A (t ::ₘ B)) ≤ (k x).ms fun x => (av k A (x ::ₘ B)).ms fun C => P (Pr.dir C)
    grw [pick_mono fun _ _ => hE _ _ _]
    --> ⊢ E x (av k A B) + pick (fun x_1 x_2 => (k x).ms fun t => E x_1 (av k x_2 (t ::ₘ B))) A + … ≤ …
    simp only [← av_base, pick, sum_multiset_map_count, nsmul_eq_mul, ms_sum, ms_mul, ms_add] at h1 h2 ⊢
    --> h1 : E x (av k A B) + P ((k x).bind fun t => av k A (t ::ₘ B)) ≤ (k x).ms fun t => P (av k A (t ::ₘ B))
    --> h2 : ((∑ x_1 ∈ A.toFinset, ↑(Multiset.count x_1 A) * (k x).ms fun x => E x_1 (av k (A.erase x_1) (x ::ₘ B))) + (k x).ms fun x => P (av k A (x ::ₘ B))) ≤ …
    --> ⊢ (E x (av k A B) + ∑ x_1 ∈ A.toFinset, ↑(Multiset.count x_1 A) * (k x).ms fun t => E x_1 (av k (A.erase x_1) (t ::ₘ B))) + … ≤ …
    linarith

theorem rpow_tan {r x y : ℝ} (r0 : 0 ≤ r) (r1 : r ≤ 1) (hx : 0 < x) (hy : 0 ≤ y) :
    y ^ r ≤ x ^ r + r * x ^ (r - 1) * (y - x) := by
  have := rpow_one_add_le_one_add_mul_self (s := y / x - 1) (by linarith [div_nonneg hy hx.le]) r0 r1
  --> this : (1 + (y / x - 1)) ^ r ≤ 1 + r * (y / x - 1)
  rw [add_sub_cancel, Real.div_rpow hy hx.le, div_le_iff₀ (by positivity)] at this
  --> this : y ^ r ≤ (1 + r * (y / x - 1)) * x ^ r
  refine this.trans_eq ?_
  --> ⊢ (1 + r * (y / x - 1)) * x ^ r = x ^ r + r * x ^ (r - 1) * (y - x)
  rw [Real.rpow_sub_one hx.ne']; /-> ⊢ (1 + r * (y / x - 1)) * x ^ r = x ^ r + r * (x ^ r / x) * (y - x) -/ field_simp

end
end L

end

section -- L.Stable


/-! On a cone, the `ℓ_p` norm embeds in `L_q` for `q < p < 1`. -/
namespace L
open MeasureTheory Real Set Filter Topology
noncomputable section

def Adm (p C : ℝ) (G : ℝ → ℝ) : Prop := Measurable G ∧ ∀ s > 0, 0 ≤ G s ∧ G s ≤ 1 ∧ 1 - G s ≤ C * s ^ p

def mel (q : ℝ) (G : ℝ → ℝ) : ℝ := ∫ s in Ioi 0, (1 - G s) * s ^ (-1 - q)

variable {p q C D x : ℝ} {G H : ℝ → ℝ}

theorem Adm.mul (g : Adm p C G) (h : Adm p D H) : Adm p (C + D) fun s => G s * H s :=
  ⟨g.1.mul h.1, fun s hs => by
    --> ⊢ 0 ≤ (fun s => G s * H s) s ∧ (fun s => G s * H s) s ≤ 1 ∧ 1 - (fun s => G s * H s) s ≤ (C + D) * s ^ p
    obtain ⟨_, _, _⟩ := g.2 s hs; obtain ⟨_, _, _⟩ := h.2 s hs
    --> left✝³ : 0 ≤ G s;  left✝² : G s ≤ 1;  right✝¹ : 1 - G s ≤ C * s ^ p;  left✝¹ : 0 ≤ H s
    --> left✝ : H s ≤ 1;  right✝ : 1 - H s ≤ D * s ^ p
    refine ⟨?_, ?_, ?_⟩ <;> dsimp only <;> nlinarith⟩

theorem Adm.scale (g : Adm p C G) (hx : 0 < x) : Adm p (C * x ^ p) fun s => G (x * s) :=
  ⟨g.1.comp (by fun_prop), fun s hs => by rw [mul_assoc, ← mul_rpow hx.le hs.le]; /-> ⊢ 0 ≤ (fun s => G (x * s)) s ∧ (fun s => G (x * s)) s ≤ 1 ∧ 1 - (fun s => G (x * s)) s ≤ C * (x * s) ^ p -/ exact g.2 _ (mul_pos hx hs)⟩

theorem adm_exp (p0 : 0 < p) (p1 : p < 1) (hx : 0 ≤ x) : Adm p (x ^ p) fun s => exp (-(x * s)) := by
  refine ⟨by fun_prop, fun s hs => ⟨exp_nonneg _, by simp; positivity, ?_⟩⟩
  --> s : ℝ;  hs : s > 0  ⊢ 1 - (fun s => rexp (-(x * s))) s ≤ x ^ p * s ^ p
  rw [← mul_rpow hx hs.le]
  --> ⊢ 1 - (fun s => rexp (-(x * s))) s ≤ (x * s) ^ p
  rcases le_total (x * s) 1 with h | h
  --> h : x * s ≤ 1
  · linarith [self_le_rpow_of_le_one (by positivity) h p1.le, add_one_le_exp (-(x * s))]
  --> h : 1 ≤ x * s
  · linarith [one_le_rpow h p0.le, exp_pos (-(x * s))]

theorem adm_pow (hx : 0 ≤ x) : Adm p x fun s => exp (-(x * s ^ p)) :=
  ⟨by fun_prop, fun s hs => ⟨exp_nonneg _, by simp; positivity, by linarith [add_one_le_exp (-(x * s ^ p))]⟩⟩

theorem adm_dom (q0 : 0 < q) (qp : q < p) (C) : ∃ b : ℝ → ℝ, IntegrableOn b (Ioi 0) ∧
    ∀ G, Adm p C G → ∀ᵐ s ∂volume.restrict (Ioi 0), ‖(1 - G s) * s ^ (-1 - q)‖ ≤ b s := by
  refine ⟨fun s => if s ≤ 1 then C * s ^ (p + (-1 - q)) else s ^ (-1 - q), ?_, fun G g =>
    ae_restrict_of_forall_mem measurableSet_Ioi fun s (hs : 0 < s) => ?_⟩
  --> ⊢ IntegrableOn (fun s => if s ≤ 1 then C * s ^ (p + (-1 - q)) else s ^ (-1 - q)) (Ioi 0) volume
  · rw [← Ioc_union_Ioi_eq_Ioi zero_le_one]
    --> ⊢ IntegrableOn (fun s => if s ≤ 1 then C * s ^ (p + (-1 - q)) else s ^ (-1 - q)) (Ioc 0 1 ∪ Ioi 1) volume
    exact (((intervalIntegral.intervalIntegrable_rpow' (by linarith)).const_mul C).1.congr_fun
      (fun s hs => (if_pos hs.2).symm) measurableSet_Ioc).union
      ((integrableOn_Ioi_rpow_of_lt (by linarith) one_pos).congr_fun (fun s hs => (if_neg (not_le.2 hs)).symm) measurableSet_Ioi)
  --> G : ℝ → ℝ;  g : Adm p C G;  s : ℝ;  hs : 0 < s
  --> ⊢ ‖(1 - G s) * s ^ (-1 - q)‖ ≤ (fun s => if s ≤ 1 then C * s ^ (p + (-1 - q)) else s ^ (-1 - q)) s
  · obtain ⟨_, h, _⟩ := g.2 s hs
    --> left✝ : 0 ≤ G s;  h : G s ≤ 1;  right✝ : 1 - G s ≤ C * s ^ p
    have := sub_nonneg.2 h
    --> this : 0 ≤ 1 - G s
    have := rpow_pos_of_pos hs (-1 - q)
    --> this : 0 < s ^ (-1 - q)
    rw [norm_of_nonneg (by positivity)]; dsimp only; rw [rpow_add hs]
    --> ⊢ (1 - G s) * s ^ (-1 - q) ≤ if s ≤ 1 then C * (s ^ p * s ^ (-1 - q)) else s ^ (-1 - q)
    split_ifs <;> nlinarith

theorem Adm.int (g : Adm p C G) (q0 : 0 < q) (qp : q < p) : IntegrableOn (fun s => (1 - G s) * s ^ (-1 - q)) (Ioi 0) :=
  let ⟨_, h, h'⟩ := adm_dom q0 qp C; h.mono' (Measurable.aestronglyMeasurable (by have := g.1; fun_prop)) (h' G g)

theorem Adm.pos (g : Adm p C G) (q0 : 0 < q) (qp : q < p) (h : ∀ s > 0, G s < 1) : 0 < mel q G := by
  have h (s) (hs : 0 < s) := mul_pos (sub_pos.2 (h s hs)) (rpow_pos_of_pos hs (-1 - q))
  --> h : ∀ (s : ℝ), 0 < s → 0 < (1 - G s) * s ^ (-1 - q)
  rw [mel, setIntegral_pos_iff_support_of_nonneg_ae (ae_restrict_of_forall_mem measurableSet_Ioi fun s hs => (h s hs).le)
    (g.int q0 qp), inter_eq_right.2]
  --> ⊢ 0 < volume (Ioi 0)
  exacts [by simp, fun s hs => (h s hs).ne']

theorem mel_shift (hx : 0 < x) (G : ℝ → ℝ) (a) :
    ∫ s in Ioi a, (1 - G (x * s)) * s ^ (-1 - q) = x ^ q * ∫ s in Ioi (x * a), (1 - G s) * (s / x) ^ (-1 - q) * x ^ (-1 - q) := by
  have := integral_comp_mul_left_Ioi (fun s => (1 - G s) * (s / x) ^ (-1 - q)) a hx
  --> this : ∫ (x_1 : ℝ) in Ioi a, (1 - G (x * x_1)) * (x * x_1 / x) ^ (-1 - q) = x⁻¹ • ∫ (x_1 : ℝ) in Ioi (x * a), (1 - G x_1) * (x_1 / x) ^ (-1 - q)
  simp only [mul_div_cancel_left₀ _ hx.ne'] at this
  --> this : ∫ (x_1 : ℝ) in Ioi a, (1 - G (x * x_1)) * x_1 ^ (-1 - q) = …
  rw [this, integral_mul_const, mul_left_comm, ← rpow_add hx, add_sub_cancel, rpow_neg_one, smul_eq_mul, mul_comm]

theorem mel_scale (hx : 0 < x) (G : ℝ → ℝ) {a} (ha : 0 ≤ a) :
    ∫ s in Ioi a, (1 - G (x * s)) * s ^ (-1 - q) = x ^ q * ∫ s in Ioi (x * a), (1 - G s) * s ^ (-1 - q) := by
  rw [mel_shift hx]; congr 1
  --> ⊢ ∫ (s : ℝ) in Ioi (x * a), (1 - G s) * (s / x) ^ (-1 - q) * x ^ (-1 - q) = …
  refine setIntegral_congr_fun measurableSet_Ioi fun s hs => ?_
  --> s : ℝ;  hs : s ∈ Ioi (x * a)
  --> ⊢ (1 - G s) * (s / x) ^ (-1 - q) * x ^ (-1 - q) = (1 - G s) * s ^ (-1 - q)
  have := (mul_nonneg hx.le ha).trans_lt hs
  --> this : 0 < s
  rw [mul_assoc, ← mul_rpow (by positivity) hx.le, div_mul_cancel₀ _ hx.ne']

def pareto (p x : ℝ) : ℝ := 1 - p * ∫ t in Ioi 1, (1 - exp (-(x * t))) * t ^ (-1 - p)

theorem pareto_eq (p0 : 0 < p) (p1 : p < 1) (hx : 0 < x) (g : ℝ) :
    IntegrableOn (fun t => (1 - g * exp (-(x * t))) * t ^ (-1 - p)) (Ioi 1) ∧
    ∫ t in Ioi 1, (1 - g * exp (-(x * t))) * t ^ (-1 - p) = (1 - g * pareto p x) / p := by
  obtain ⟨r, r0, r1⟩ := exists_between p1
  --> r : ℝ;  r0 : p < r;  r1 : r < 1
  have h : -1 - p < -1 := by linarith
  have h1 := (((adm_exp (p0.trans r0) r1 hx.le).int p0 r0).mono_set (Ioi_subset_Ioi zero_le_one)).const_mul g
  --> h1 : Integrable (fun x_1 => g * ((1 - rexp (-(x * x_1))) * x_1 ^ (-1 - p))) (volume.restrict (Ioi 1))
  have h2 := (integrableOn_Ioi_rpow_of_lt h one_pos).const_mul (1 - g)
  --> h2 : Integrable (fun x => (1 - g) * x ^ (-1 - p)) (volume.restrict (Ioi 1))
  simp only [show ∀ a b : ℝ, (1 - g * a) * b = g * ((1 - a) * b) + (1 - g) * b by intros; /-> ⊢ (1 - g * a✝) * b✝ = g * ((1 - a✝) * b✝) + (1 - g) * b✝ -/ ring]
  --> ⊢ IntegrableOn (fun t => g * ((1 - rexp (-(x * t))) * t ^ (-1 - p)) + (1 - g) * t ^ (-1 - p)) (Ioi 1) volume ∧ ∫ (t : ℝ) in Ioi 1, g * ((1 - rexp (-(x * t))) * t ^ (-1 - p)) + (1 - g) * t ^ (-1 - p) = (1 - g * pareto p x) / p
  refine ⟨h1.add h2, ?_⟩
  --> ⊢ ∫ (t : ℝ) in Ioi 1, g * ((1 - rexp (-(x * t))) * t ^ (-1 - p)) + (1 - g) * t ^ (-1 - p) = (1 - g * pareto p x) / p
  rw [integral_add h1 h2, integral_const_mul, integral_const_mul, integral_Ioi_rpow_of_lt h one_pos, pareto, one_rpow,
    show -1 - p + 1 = -p by ring]
  --> ⊢ (g * ∫ (a : ℝ) in Ioi 1, (1 - rexp (-(x * a))) * a ^ (-1 - p)) + (1 - g) * (-1 / -p) = (1 - g * (1 - p * ∫ (t : ℝ) in Ioi 1, (1 - rexp (-(x * t))) * t ^ (-1 - p))) / p
  field_simp; /-> ⊢ (g * p * …) + (1 - g) = 1 - g * (1 - p * ∫ (a : ℝ) in Ioi 1, (1 - rexp (-(x * a))) * a ^ (-1 - p)) -/ ring

theorem pareto_adm (p0 : 0 < p) (p1 : p < 1) : ∃ K > 0, Adm p K (pareto p) ∧
    Tendsto (fun x => (1 - pareto p x) / x ^ p) (𝓝[>] 0) (𝓝 K) := by
  obtain ⟨r, r0, r1⟩ := exists_between p1
  --> r : ℝ;  r0 : p < r;  r1 : r < 1
  have g := adm_exp (p0.trans r0) r1 zero_le_one
  --> g : Adm r (1 ^ r) fun s => rexp (-(1 * s))
  simp only [one_mul] at g
  --> g : Adm r (1 ^ r) fun s => rexp (-s)
  have hi := g.int p0 r0
  --> hi : IntegrableOn (fun s => (1 - rexp (-s)) * s ^ (-1 - p)) (Ioi 0) volume
  have e (x) (hx : 0 < x) : (1 - pareto p x) / x ^ p =
      p * (mel p (fun s => exp (-s)) - ∫ s in (0)..x, (1 - exp (-s)) * s ^ (-1 - p)) := by
    rw [pareto, mel_scale hx (fun s => exp (-s)) zero_le_one, mel, ← intervalIntegral.integral_Ioi_sub_Ioi hi hx.le]
    --> ⊢ (1 - (1 - p * (x ^ p * ∫ (s : ℝ) in Ioi (x * 1), (1 - rexp (-s)) * s ^ (-1 - p)))) / x ^ p = p * ((∫ (s : ℝ) in Ioi 0, (1 - rexp (-s)) * s ^ (-1 - p)) - (∫ (x : ℝ) in Ioi 0, (1 - rexp (-x)) * x ^ (-1 - p) ∂volume - ∫ (x : ℝ) in Ioi x, (1 - rexp (-x)) * x ^ (-1 - p) ∂volume))
    simp only [sub_sub_cancel]; /-> ⊢ … / x ^ p = p * ∫ (s : ℝ) in Ioi x, (1 - rexp (-s)) * s ^ (-1 - p) ∂volume -/ field_simp
  refine ⟨p * mel p fun s => exp (-s), mul_pos p0 (g.pos p0 r0 (by simp)), ⟨?_, fun x hx => ⟨?_, ?_, ?_⟩⟩, ?_⟩
  --> ⊢ Measurable (pareto p)
  · exact ((StronglyMeasurable.integral_prod_right (Measurable.stronglyMeasurable (by fun_prop))).measurable.const_mul _).const_sub _
  --> x : ℝ;  hx : x > 0  ⊢ 0 ≤ pareto p x
  · have := setIntegral_mono_on (pareto_eq p0 p1 hx 1).1 (pareto_eq p0 p1 hx 0).1 measurableSet_Ioi
      fun t ht => by have := one_pos.trans ht.out; gcongr; /-> t : ℝ;  ht : t ∈ Ioi 1;  this : 0 < t  ⊢ 0 ≤ 1 -/ simp
    --> this : ∫ (x_1 : ℝ) in Ioi 1, (1 - 1 * rexp (-(x * x_1))) * x_1 ^ (-1 - p) ≤ ∫ (x_1 : ℝ) in Ioi 1, (1 - 0 * rexp (-(x * x_1))) * x_1 ^ (-1 - p)
    rw [(pareto_eq p0 p1 hx _).2, (pareto_eq p0 p1 hx _).2, div_le_div_iff_of_pos_right p0] at this
    --> this : 1 - 1 * pareto p x ≤ 1 - 0 * pareto p x
    linarith
  --> x : ℝ;  hx : x > 0  ⊢ pareto p x ≤ 1
  · refine sub_le_self _ (mul_nonneg p0.le (setIntegral_nonneg measurableSet_Ioi fun t ht => ?_))
    --> t : ℝ;  ht : t ∈ Ioi 1  ⊢ 0 ≤ (1 - rexp (-(x * t))) * t ^ (-1 - p)
    have := one_pos.trans ht.out
    --> this : 0 < t
    exact mul_nonneg (by simp; positivity) (by positivity)
  --> x : ℝ;  hx : x > 0  ⊢ 1 - pareto p x ≤ (p * mel p fun s => rexp (-s)) * x ^ p
  · rw [← div_le_iff₀ (by positivity), e x hx]; gcongr
    --> ⊢ (mel p fun s => rexp (-s)) - ∫ (s : ℝ) in 0..x, (1 - rexp (-s)) * s ^ (-1 - p) ≤ mel p fun s => rexp (-s)
    exact sub_le_self _ (intervalIntegral.integral_nonneg hx.le fun s ⟨h, _⟩ => mul_nonneg (by simpa) (by positivity))
  --> ⊢ Tendsto (fun x => (1 - pareto p x) / x ^ p) (𝓝[>] 0) (𝓝 (p * mel p fun s => rexp (-s)))
  · refine Tendsto.congr' (eventually_nhdsWithin_of_forall fun x hx => (e x hx).symm) ?_
    --> ⊢ Tendsto (fun x => p * ((mel p fun s => rexp (-s)) - ∫ (s : ℝ) in 0..x, (1 - rexp (-s)) * s ^ (-1 - p))) (𝓝[>] 0) (𝓝 (p * mel p fun s => rexp (-s)))
    have := (intervalIntegral.continuousOn_primitive_interval' ((intervalIntegrable_iff_integrableOn_Ioc_of_le zero_le_one).2
      (hi.mono_set Ioc_subset_Ioi_self)) left_mem_uIcc 0 left_mem_uIcc).mono_of_mem_nhdsWithin (s := Ioi 0)
      (by simpa using Icc_mem_nhdsGT (one_pos (α := ℝ)))
    --> this : ContinuousWithinAt (fun b => ∫ (x : ℝ) in 0..b, (1 - rexp (-x)) * x ^ (-1 - p)) (Ioi 0) 0
    simpa using (this.tendsto.const_sub (mel p fun s => exp (-s))).const_mul p

theorem mel_pareto (q0 : 0 < q) (qp : q < p) (p1 : p < 1) (hx : 0 < x) (g : Adm p C G) :
    IntegrableOn (fun t => mel q (fun s => G s * exp (-(x * s * t))) * t ^ (-1 - p)) (Ioi 1) ∧
    mel q (fun s => G s * pareto p (x * s)) = (∫ t in Ioi 1, mel q (fun s => G s * exp (-(x * s * t))) * t ^ (-1 - p)) * p := by
  have p0 := q0.trans qp
  --> p0 : 0 < p
  obtain ⟨K, -, hK, -⟩ := pareto_adm p0 p1
  --> K : ℝ;  hK : Adm p K (pareto p)
  have e (s) (hs : 0 < s) := pareto_eq p0 p1 (mul_pos hx hs) (G s)
  --> e : ∀ (s : ℝ), 0 < s → IntegrableOn (fun t => (1 - G s * rexp (-(x * s * t))) * t ^ (-1 - p)) (Ioi 1) volume ∧ ∫ (t : ℝ) in Ioi 1, (1 - G s * rexp (-(x * s * t))) * t ^ (-1 - p) = (1 - G s * pareto p (x * s)) / p
  have hi : Integrable (Function.uncurry fun s t => (1 - G s * exp (-(x * s * t))) * t ^ (-1 - p) * s ^ (-1 - q))
      ((volume.restrict (Ioi 0)).prod (volume.restrict (Ioi 1))) := by
    refine (integrable_prod_iff (Measurable.aestronglyMeasurable (by have := g.1; fun_prop))).2
      ⟨ae_restrict_of_forall_mem measurableSet_Ioi fun s hs => (e s hs).1.mul_const (s ^ (-1 - q)),
      IntegrableOn.congr_fun (((g.mul (hK.scale hx)).int q0 qp).div_const p) (fun s (hs : 0 < s) => ?_) measurableSet_Ioi⟩
    --> s : ℝ;  hs : 0 < s
    --> ⊢ (1 - G s * pareto p (x * s)) * s ^ (-1 - q) / p = ∫ (y : ℝ) in Ioi 1, ‖Function.uncurry (fun s t => …) (s, y)‖
    rw [mul_div_right_comm, ← (e s hs).2, ← integral_mul_const]
    --> ⊢ ∫ (a : ℝ) in Ioi 1, (1 - G s * rexp (-(x * s * a))) * a ^ (-1 - p) * s ^ (-1 - q) = …
    refine setIntegral_congr_fun measurableSet_Ioi fun t ht => (norm_of_nonneg ?_).symm
    --> t : ℝ;  ht : t ∈ Ioi 1  ⊢ 0 ≤ (1 - G s * rexp (-(x * s * t))) * t ^ (-1 - p) * s ^ (-1 - q)
    have := one_pos.trans ht.out
    --> this : 0 < t
    have := sub_nonneg.2 (mul_le_one₀ (g.2 s hs).2.1 (exp_nonneg (-(x * s * t))) (by simp; /-> ⊢ 0 ≤ x * s * t -/ positivity))
    --> this : 0 ≤ 1 - G s * rexp (-(x * s * t))
    positivity
  simp only [mel, ← integral_mul_const (_ ^ _), mul_right_comm _ (_ ^ (-1 - q))]
  --> ⊢ IntegrableOn (fun t => ∫ (a : ℝ) in Ioi 0, (1 - G a * rexp (-(x * a * t))) * t ^ (-1 - p) * a ^ (-1 - q)) (Ioi 1) volume ∧ ∫ (s : ℝ) in Ioi 0, (1 - G s * pareto p (x * s)) * s ^ (-1 - q) = (∫ (t : ℝ) in Ioi 1, ∫ (a : ℝ) in Ioi 0, (1 - G a * rexp (-(x * a * t))) * t ^ (-1 - p) * a ^ (-1 - q)) * p
  refine ⟨hi.integral_prod_right, ?_⟩
  --> ⊢ ∫ (s : ℝ) in Ioi 0, (1 - G s * pareto p (x * s)) * s ^ (-1 - q) = (∫ (t : ℝ) in Ioi 1, ∫ (a : ℝ) in Ioi 0, (1 - G a * rexp (-(x * a * t))) * t ^ (-1 - p) * a ^ (-1 - q)) * p
  rw [← integral_integral_swap hi, ← integral_mul_const]
  --> ⊢ … = ∫ (a : ℝ) in Ioi 0, (∫ (y : ℝ) in Ioi 1, (1 - G a * rexp (-(x * a * y))) * y ^ (-1 - p) * a ^ (-1 - q)) * p
  refine setIntegral_congr_fun measurableSet_Ioi fun s hs => ?_
  --> s : ℝ;  hs : s ∈ Ioi 0
  --> ⊢ … = (∫ (y : ℝ) in Ioi 1, (1 - G s * rexp (-(x * s * y))) * y ^ (-1 - p) * s ^ (-1 - q)) * p
  rw [integral_mul_const, (e s hs).2]; /-> ⊢ (1 - G s * pareto p (x * s)) * s ^ (-1 - q) = (1 - G s * pareto p (x * s)) / p * s ^ (-1 - q) * p -/ field_simp

theorem stable {ι κ : Type} (q0 : 0 < q) (qp : q < p) (p1 : p < 1) (I : Finset ι) (c : ι → ℝ) (S : Set (ι → ℝ))
    (v : κ → ι → ℝ) (v0 : ∀ j i, 0 < v j i) (S0 : 0 ∈ S) (S1 : ∀ a ∈ S, ∀ j, ∀ t > 0, (fun i => a i + t * v j i) ∈ S)
    (S2 : ∀ a ∈ S, (∀ i, 0 ≤ a i) ∧ 0 ≤ ∑ i ∈ I, c i * a i ^ q) (J : Finset κ) (w : κ → ℝ) (w0 : ∀ j, 0 ≤ w j) :
    0 ≤ ∑ i ∈ I, c i * (∑ j ∈ J, w j * v j i ^ p) ^ (q / p) := by
  have p0 := q0.trans qp
  --> p0 : 0 < p
  obtain ⟨K, K0, hK, lim⟩ := pareto_adm p0 p1
  --> K : ℝ;  K0 : K > 0;  hK : Adm p K (pareto p)
  --> lim : Tendsto (fun x => (1 - pareto p x) / x ^ p) (𝓝[>] 0) (𝓝 K)
  let ok (G : ι → ℝ → ℝ) := ∀ a ∈ S, 0 ≤ ∑ i ∈ I, c i * mel q fun s => G i s * exp (-(a i * s))
  have step (G : ι → ℝ → ℝ) (C : ι → ℝ) (g : ∀ i, Adm p (C i) (G i)) (h : ok G) (j x) (hx : 0 < x) :
      ok fun i s => G i s * pareto p (x * v j i * s) := by
    intro a ha
    --> a : ι → ℝ;  ha : a ∈ S
    --> ⊢ 0 ≤ ∑ i ∈ I, c i * mel q fun s => (fun i s => G i s * pareto p (x * v j i * s)) i s * rexp (-(a i * s))
    have e (i) := mel_pareto q0 qp p1 (mul_pos hx (v0 j i)) ((g i).mul (adm_exp p0 p1 ((S2 a ha).1 i)))
    --> e : ∀ (i : ι), IntegrableOn (fun t => (mel q fun s => G i s * rexp (-(a i * s)) * rexp (-(x * v j i * s * t))) * t ^ (-1 - p)) (Ioi 1) volume ∧ (mel q fun s => G i s * rexp (-(a i * s)) * pareto p (x * v j i * s)) = (∫ (t : ℝ) in Ioi 1, (mel q fun s => G i s * rexp (-(a i * s)) * rexp (-(x * v j i * s * t))) * t ^ (-1 - p)) * p
    simp only [mul_right_comm _ (pareto _ _), (e _).2, ← integral_mul_const p, ← integral_const_mul]
    --> ⊢ 0 ≤ ∑ x_1 ∈ I, ∫ (a_1 : ℝ) in Ioi 1, c x_1 * ((mel q fun s => G x_1 s * rexp (-(a x_1 * s)) * rexp (-(x * v j x_1 * s * a_1))) * a_1 ^ (-1 - p) * p)
    rw [← integral_finsetSum _ fun i _ => ((e i).1.mul_const p).const_mul (c i)]
    --> ⊢ 0 ≤ ∫ (a_1 : ℝ) in Ioi 1, ∑ i ∈ I, c i * ((mel q fun s => G i s * rexp (-(a i * s)) * rexp (-(x * v j i * s * a_1))) * a_1 ^ (-1 - p) * p)
    refine setIntegral_nonneg measurableSet_Ioi fun t ht => ?_
    --> t : ℝ;  ht : t ∈ Ioi 1
    --> ⊢ 0 ≤ ∑ i ∈ I, c i * ((mel q fun s => G i s * rexp (-(a i * s)) * rexp (-(x * v j i * s * t))) * t ^ (-1 - p) * p)
    have ht := one_pos.trans ht.out
    --> ht : 0 < t
    simp only [← mul_assoc, ← Finset.sum_mul]
    --> ⊢ 0 ≤ (∑ i ∈ I, c i * mel q fun s => G i s * rexp (-(a i * s)) * rexp (-(x * v j i * s * t))) * t ^ (-1 - p) * p
    refine mul_nonneg (mul_nonneg ((h _ (S1 a ha j _ (mul_pos hx ht))).trans_eq ?_) (by positivity)) p0.le
    --> ⊢ (∑ i ∈ I, c i * mel q fun s => G i s * rexp (-((a i + x * t * v j i) * s))) = ∑ i ∈ I, …
    simp only [mul_assoc, ← exp_add]; congr! 6; /-> x✝¹ : ι;  a✝ : x✝¹ ∈ I  ⊢ -((a x✝¹ + x * (t * v j x✝¹)) * x✝) = -(a x✝¹ * x✝) + -(x * (v j x✝¹ * (x✝ * t))) -/ ring
  have X0 (J : Finset κ) (i) : 0 ≤ ∑ j ∈ J, w j * v j i ^ p := Finset.sum_nonneg fun j _ => mul_nonneg (w0 j) (rpow_nonneg (v0 j i).le _)
  have key : ok fun i s => exp (-(K * (∑ j ∈ J, w j * v j i ^ p) * s ^ p)) := by
    induction J using Finset.cons_induction with
    | empty =>
      --> ⊢ ok fun i s => rexp (-((K * ∑ j ∈ ∅, w j * v j i ^ p) * s ^ p))
      intro a ha
      --> a : ι → ℝ;  ha : a ∈ S  ⊢ 0 ≤ ∑ i ∈ I, c i * mel q fun s => (fun i s => …) i s * rexp (-(a i * s))
      refine (mul_nonneg (S2 a ha).2 ((adm_exp p0 p1 zero_le_one).pos q0 qp (by simp)).le).trans_eq ?_
      --> ⊢ ((∑ i ∈ I, c i * a i ^ q) * mel q fun s => rexp (-(1 * s))) = …
      rw [Finset.sum_mul]; congr! 1 with i
      --> i : ι;  a✝ : i ∈ I  ⊢ (c i * a i ^ q * mel q fun s => rexp (-(1 * s))) = …
      rcases ((S2 a ha).1 i).eq_or_lt with h | h
      --> h : 0 = a i
      · simp [← h, mel, q0.ne']
      --> h : 0 < a i
      · simp [mel, mel_scale h (fun s => exp (-s)), mul_assoc]
    | cons j J _ ih =>
      --> j : κ;  h✝ : j ∉ J;  ih : ok fun i s => rexp (-((K * ∑ j ∈ J, w j * v j i ^ p) * s ^ p))
      --> ⊢ ok fun i s => rexp (-((K * ∑ j ∈ Finset.cons j J h✝, w j * v j i ^ p) * s ^ p))
      rcases (w0 j).eq_or_lt with hw | hw
      --> hw : 0 = w j
      · simpa [← hw] using ih
      --> hw : 0 < w j
      have it (x) (hx : 0 < x) (n : ℕ) : let G i s := exp (-(K * (∑ j ∈ J, w j * v j i ^ p) * s ^ p)) * pareto p (x * v j i * s) ^ n
          (∀ i, Adm p (K * (∑ j ∈ J, w j * v j i ^ p) + n * (K * (x * v j i) ^ p)) (G i)) ∧ ok G := by
        induction n with
        --> ⊢ let G := fun i s => … * pareto p (x * v j i * s) ^ 0; (∀ (i : ι), Adm p (K * ∑ j ∈ J, w j * v j i ^ p + ↑0 * (K * (x * v j i) ^ p)) (G i)) ∧ ok G
        | zero => simpa using ⟨fun i => adm_pow (mul_nonneg K0.le (X0 J i)), ih⟩
        | succ n h =>
          --> h : let G := fun i s => rexp (-((K * ∑ j ∈ J, w j * v j i ^ p) * s ^ p)) * pareto p (x * v j i * s) ^ n; (∀ (i : ι), Adm p (K * ∑ j ∈ J, w j * v j i ^ p + ↑n * (K * (x * v j i) ^ p)) (G i)) ∧ ok G
          --> ⊢ let G := fun i s => … * pareto p (x * v j i * s) ^ (n + 1); (∀ (i : ι), Adm p (K * ∑ j ∈ J, w j * v j i ^ p + ↑(n + 1) * (K * (x * v j i) ^ p)) (G i)) ∧ ok G
          simp only [pow_succ, ← mul_assoc (exp _), Nat.cast_succ, add_one_mul, ← add_assoc]
          --> ⊢ (∀ (i : ι), Adm p (K * ∑ j ∈ J, w j * v j i ^ p + ↑n * (K * (x * v j i) ^ p) + K * (x * v j i) ^ p) fun s => … * pareto p (x * v j i * s) ^ n * pareto p (x * v j i * s)) ∧ ok fun i s => rexp (-((K * ∑ j ∈ J, w j * v j i ^ p) * s ^ p)) * pareto p (x * v j i * s) ^ n * pareto p (x * v j i * s)
          exact ⟨fun i => (h.1 i).mul (hK.scale (mul_pos hx (v0 j i))), step _ _ h.1 h.2 j x hx⟩
      have e (n : ℕ) {y : ℝ} (hy : 0 < y) : ((w j / (n + 1 : ℕ)) ^ p⁻¹ * y) ^ p = w j / (n + 1 : ℕ) * y ^ p := by
        rw [mul_rpow, rpow_inv_rpow] <;> positivity
      have it (n : ℕ) := it ((w j / (n + 1 : ℕ)) ^ p⁻¹) (by positivity) (n + 1)
      --> it : ∀ (n : ℕ), let G := fun i s => … * pareto p ((w j / ↑(n + 1)) ^ p⁻¹ * v j i * s) ^ (n + 1); (∀ (i : ι), Adm p (K * ∑ j ∈ J, w j * v j i ^ p + ↑(n + 1) * (K * ((w j / ↑(n + 1)) ^ p⁻¹ * v j i) ^ p)) (G i)) ∧ ok G
      refine fun a ha => ge_of_tendsto' (x := atTop) (tendsto_finsetSum _ fun i _ => .const_mul _ ?_) fun n => (it n).2 a ha
      --> a : ι → ℝ;  ha : a ∈ S;  i : ι;  x✝ : i ∈ I
      --> ⊢ Tendsto (fun n => mel q fun s => (fun i s => rexp (-((K * ∑ j ∈ J, w j * v j i ^ p) * s ^ p)) * pareto p ((w j / ↑(n + 1)) ^ p⁻¹ * v j i * s) ^ (n + 1)) i s * rexp (-(a i * s))) atTop (𝓝 (mel q fun s => (fun i s => …) i s * rexp (-(a i * s))))
      obtain ⟨b, b1, b2⟩ := adm_dom q0 qp (K * (∑ j ∈ J, w j * v j i ^ p) + K * w j * v j i ^ p + a i ^ p)
      --> b : ℝ → ℝ;  b1 : IntegrableOn b (Ioi 0) volume
      --> b2 : ∀ (G : ℝ → ℝ), Adm p (K * ∑ j ∈ J, w j * v j i ^ p + K * w j * v j i ^ p + a i ^ p) G → ∀ᵐ (s : ℝ) ∂volume.restrict (Ioi 0), ‖(1 - G s) * s ^ (-1 - q)‖ ≤ b s
      have hv := v0 j i
      --> hv : 0 < v j i
      refine tendsto_integral_of_dominated_convergence b (fun _ => Measurable.aestronglyMeasurable (by have := hK.1; fun_prop)) b1
        (fun n => b2 _ ?_) (ae_restrict_of_forall_mem measurableSet_Ioi fun s (hs : 0 < s) => .mul_const _ (.const_sub _ (.mul_const _ ?_)))
      --> n : ℕ  ⊢ Adm p (K * ∑ j ∈ J, w j * v j i ^ p + K * w j * v j i ^ p + a i ^ p) …
      · convert ((it n).1 i).mul (adm_exp p0 p1 ((S2 a ha).1 i)) using 3
        --> ⊢ K * w j * v j i ^ p = ↑(n + 1) * (K * ((w j / ↑(n + 1)) ^ p⁻¹ * v j i) ^ p)
        rw [e n hv]; /-> ⊢ K * w j * v j i ^ p = ↑(n + 1) * (K * (w j / ↑(n + 1) * v j i ^ p)) -/ field_simp
      --> s : ℝ;  hs : 0 < s  ⊢ Tendsto (fun n => …) atTop (𝓝 (… i s))
      · dsimp only
        --> ⊢ Tendsto (fun n => …) atTop (𝓝 (rexp …))
        rw [Finset.sum_cons, mul_add, add_mul, neg_add_rev, exp_add]
        --> ⊢ Tendsto … atTop (𝓝 (rexp (-((K * ∑ x ∈ J, w x * v x i ^ p) * s ^ p)) * rexp (-(K * (w j * v j i ^ p) * s ^ p))))
        refine .const_mul _ ?_
        --> ⊢ Tendsto (fun n => …) atTop (𝓝 (rexp (-(K * (w j * v j i ^ p) * s ^ p))))
        have h := ((tendsto_const_div_atTop_nhds_zero_nat (w j)).comp (tendsto_add_atTop_nat 1)).rpow_const (.inr (inv_pos.2 p0).le)
          |>.mul_const (v j i * s)
        --> h : Tendsto (fun x => ((fun n => w j / ↑n) ∘ fun a => a + 1) x ^ p⁻¹ * (v j i * s)) atTop (𝓝 (0 ^ p⁻¹ * (v j i * s)))
        rw [zero_rpow (by positivity), zero_mul] at h
        --> h : Tendsto (fun x => ((fun n => w j / ↑n) ∘ fun a => a + 1) x ^ p⁻¹ * (v j i * s)) atTop (𝓝 0)
        have h := ((lim.comp (tendsto_nhdsWithin_iff.2 ⟨h, .of_forall fun n => mem_Ioi.2 (by dsimp; positivity)⟩)).mul_const
          (w j * v j i ^ p)).mul_const (s ^ p) |>.neg
        --> h : Tendsto (fun x => -(((fun x => (1 - pareto p x) / x ^ p) ∘ fun x => …) x * (w j * v j i ^ p) * s ^ p)) atTop (𝓝 (-(K * (w j * v j i ^ p) * s ^ p)))
        have := (tendsto_add_atTop_iff_nat 1).2 (tendsto_one_add_pow_exp_of_tendsto (g := fun n => pareto p ((w j / n) ^ p⁻¹ * (v j i * s)) - 1)
          ((tendsto_add_atTop_iff_nat 1).1 (h.congr fun n => by
            --> n : ℕ
            --> ⊢ -(((fun x => (1 - pareto p x) / x ^ p) ∘ fun x => ((fun n => w j / ↑n) ∘ fun a => a + 1) x ^ p⁻¹ * (v j i * s)) n * (w j * v j i ^ p) * s ^ p) = ↑(n + 1) * (pareto p ((w j / ↑(n + 1)) ^ p⁻¹ * (v j i * s)) - 1)
            simp only [Function.comp, e n (mul_pos hv hs), mul_rpow hv.le hs.le]; field_simp; /-> ⊢ -(1 - pareto p ((w j / ↑(n + 1)) ^ (1 / p) * v j i * s)) = pareto p ((w j / ↑(n + 1)) ^ (1 / p) * v j i * s) - 1 -/ ring)))
        --> this : Tendsto (fun n => (1 + (pareto p ((w j / ↑(n + 1)) ^ p⁻¹ * (v j i * s)) - 1)) ^ (n + 1)) atTop (𝓝 (rexp (-(K * (w j * v j i ^ p) * s ^ p))))
        simpa only [add_sub_cancel, mul_assoc] using this
  refine nonneg_of_mul_nonneg_left ((key 0 S0).trans_eq ?_) ((adm_pow K0.le).pos q0 qp fun s hs => by simp; /-> s : ℝ;  hs : s > 0  ⊢ 0 < K * s ^ p -/ positivity)
  --> ⊢ (∑ i ∈ I, c i * mel q fun s => (fun i s => rexp (-((K * ∑ j ∈ J, w j * v j i ^ p) * s ^ p))) i s * rexp (-(0 i * s))) = (∑ i ∈ I, …) * mel q fun s => rexp (-(K * s ^ p))
  rw [Finset.sum_mul]; congr! 1 with i
  --> i : ι;  a✝ : i ∈ I  ⊢ (c i * …) = … * mel q fun s => rexp (-(K * s ^ p))
  rcases (X0 J i).eq_or_lt with h | h
  --> h : 0 = ∑ j ∈ J, w j * v j i ^ p
  · simp [← h, mel, q0.ne', p0.ne']
  --> h : 0 < ∑ j ∈ J, w j * v j i ^ p
  · have := mel_scale (q := q) (rpow_pos_of_pos h p⁻¹) (fun s => exp (-(K * s ^ p))) le_rfl
    --> this : ∫ (s : ℝ) in Ioi 0, (1 - rexp (-(K * ((∑ j ∈ J, w j * v j i ^ p) ^ p⁻¹ * s) ^ p))) * s ^ (-1 - q) = ((∑ j ∈ J, w j * v j i ^ p) ^ p⁻¹) ^ q * ∫ (s : ℝ) in Ioi ((∑ j ∈ J, w j * v j i ^ p) ^ p⁻¹ * 0), (1 - rexp (-(K * s ^ p))) * s ^ (-1 - q)
    rw [← rpow_mul h.le, inv_mul_eq_div, mul_zero] at this
    --> this : … = (∑ j ∈ J, w j * v j i ^ p) ^ (q / p) * ∫ (s : ℝ) in Ioi 0, …
    rw [mul_assoc, mel, mel, ← this]; congr 1
    --> ⊢ ∫ (s : ℝ) in Ioi 0, (1 - …) * s ^ (-1 - q) = ∫ (s : ℝ) in Ioi 0, (1 - rexp (-(K * ((∑ j ∈ J, w j * v j i ^ p) ^ p⁻¹ * s) ^ p))) * s ^ (-1 - q)
    refine setIntegral_congr_fun measurableSet_Ioi fun s (hs : 0 < s) => ?_
    --> s : ℝ;  hs : 0 < s
    --> ⊢ (1 - (fun i s => rexp (-((K * ∑ j ∈ J, w j * v j i ^ p) * s ^ p))) i s * rexp (-(0 i * s))) * s ^ (-1 - q) = (1 - rexp (-(K * ((∑ j ∈ J, w j * v j i ^ p) ^ p⁻¹ * s) ^ p))) * s ^ (-1 - q)
    simp [mul_rpow (rpow_nonneg h.le _) hs.le, h.le, p0.ne', mul_assoc]

end
end L

end

section -- L.Ker



/-! A kernel on fields, its states, and tomography. -/
namespace L
open Real Set Filter Topology
open scoped Classical
noncomputable section

variable {Δ Ω ι : Type}

structure Ker (Δ : Type) where
  b : Δ → Δ → ℝ
  o : Δ
  R : ℝ
  symm : ∀ f g, b f g = b g f
  bd : ∀ f g, R⁻¹ ≤ b f g ∧ b f g ≤ R
  one : ∀ f, b f o = 1
  mix : ∀ μ : Pr Δ, ∃ f, ∀ g, b f g = μ (b · g)

def bi (Λ : Ms (Δ × Δ)) (X Y : Δ → ℝ) : ℝ := Λ fun z => X z.1 * Y z.2

theorem bi_left (Λ) (μ : Ms Ω) (X : Ω → Δ → ℝ) (Y) : bi Λ (fun f => μ (X · f)) Y = μ fun x => bi Λ (X x) Y := by
  simp [bi, ms_comm μ Λ]

theorem bi_right (Λ) (μ : Ms Ω) (X : Ω → Δ → ℝ) (Y) : bi Λ Y (fun f => μ (X · f)) = μ fun x => bi Λ Y (X x) := by
  simp [bi, ms_comm μ Λ]

theorem small_pow (s R : ℝ) {ε : ℝ} (h : 0 < ε) :
    ∀ᶠ η in 𝓝[>] 0, ∀ x, |x| ≤ R → |((1 + η * x) ^ s - 1) / η - s * x| ≤ ε := by
  obtain ⟨c, c0, c1⟩ := exists_pos_mul_lt h R
  --> c : ℝ;  c0 : 0 < c;  c1 : R * c < ε
  obtain ⟨d, d0, hd⟩ := Metric.eventually_nhds_iff.1
    ((hasDerivAt_iff_isLittleO_nhds_zero.1 (hasDerivAt_rpow_const (p := s) (.inl one_ne_zero))).bound c0)
  --> d : ℝ;  d0 : d > 0
  --> hd : ∀ ⦃y : ℝ⦄, dist y 0 < d → ‖(1 + y) ^ s - 1 ^ s - y • (s * 1 ^ (s - 1))‖ ≤ c * ‖y‖
  obtain ⟨e, e0, e1⟩ := exists_pos_mul_lt d0 R
  --> e : ℝ;  e0 : 0 < e;  e1 : R * e < d
  filter_upwards [Ioo_mem_nhdsGT e0] with η ⟨h0, h1⟩ x hx
  --> η : ℝ;  h0 : 0 < η;  h1 : η < e;  x : ℝ;  hx : |x| ≤ R
  have := @hd (η * x) (by simp [abs_of_pos h0]; /-> ⊢ η * |x| < d -/ nlinarith [abs_nonneg x])
  --> this : ‖(1 + η * x) ^ s - 1 ^ s - (η * x) • (s * 1 ^ (s - 1))‖ ≤ c * ‖η * x‖
  simp [abs_of_pos h0] at this
  --> this : |(1 + η * x) ^ s - 1 - η * x * s| ≤ c * (η * |x|)
  rw [div_sub' h0.ne', abs_div, abs_of_pos h0, div_le_iff₀ h0, mul_comm s, ← mul_assoc]
  --> ⊢ |(1 + η * x) ^ s - 1 - η * x * s| ≤ ε * η
  grw [this, hx, ← c1]; /-> ⊢ c * (η * R) ≤ R * c * η -/ linarith

def App (T : Ω → ι → ℝ) (g : Ω → ℝ) : Prop := ∀ ε > 0, ∃ Λ : Ms ι, ∀ x, |Λ (T x) - g x| ≤ ε

section
variable {T : Ω → ι → ℝ} {f g h : Ω → ℝ}

theorem App.lin (hf : App T f) (hg : App T g) (a b) (e : ∀ x, h x = a * f x + b * g x) : App T h := by
  intro ε hε
  --> ε : ℝ;  hε : ε > 0  ⊢ ∃ Λ, ∀ (x : Ω), |Λ (T x) - h x| ≤ ε
  obtain ⟨c, c0, c1⟩ := exists_pos_mul_lt hε (|a| + |b|)
  --> c : ℝ;  c0 : 0 < c;  c1 : (|a| + |b|) * c < ε
  obtain ⟨A, hA⟩ := hf c c0
  --> A : Ms ι;  hA : ∀ (x : Ω), |A (T x) - f x| ≤ c
  obtain ⟨B, hB⟩ := hg c c0
  --> B : Ms ι;  hB : ∀ (x : Ω), |B (T x) - g x| ≤ c
  refine ⟨a • A + b • B, fun x => ?_⟩
  --> x : Ω  ⊢ |(a • A + b • B) (T x) - h x| ≤ ε
  show |a * A _ + b * B _ - _| ≤ _
  --> ⊢ |a * A (T x) + b * B (T x) - h x| ≤ ε
  grw [e, add_sub_add_comm, ← mul_sub, ← mul_sub, abs_add_le, abs_mul, abs_mul, hA, hB]; /-> ⊢ |a| * c + |b| * c ≤ ε -/ linarith

theorem App.sum {κ : Type} {g : κ → Ω → ℝ} (h : ∀ i, App T (g i)) (s : Finset κ) (w : κ → ℝ) :
    App T fun x => ∑ i ∈ s, w i * g i x := by
  induction s using Finset.cons_induction with
  --> ⊢ App T fun x => ∑ i ∈ ∅, w i * g i x
  | empty => exact fun ε h => ⟨0, by simp [h.le]⟩
  --> i : κ;  h✝ : i ∉ s;  ih : App T fun x => ∑ i ∈ s, w i * g i x
  --> ⊢ App T fun x => ∑ i ∈ Finset.cons i s h✝, w i * g i x
  | cons i s _ ih => exact (h i).lin ih (w i) 1 fun _ => by rw [Finset.sum_cons, one_mul]

theorem App.closed (C) (h : ∀ ε > 0, ∃ f, App T f ∧ ∀ x, |f x - g x| ≤ C * ε) : App T g := by
  intro ε hε
  --> ε : ℝ;  hε : ε > 0  ⊢ ∃ Λ, ∀ (x : Ω), |Λ (T x) - g x| ≤ ε
  obtain ⟨c, c0, c1⟩ := exists_pos_mul_lt hε (C + 1)
  --> c : ℝ;  c0 : 0 < c;  c1 : (C + 1) * c < ε
  obtain ⟨f, h1, h2⟩ := h c c0
  --> f : Ω → ℝ;  h1 : App T f;  h2 : ∀ (x : Ω), |f x - g x| ≤ C * c
  obtain ⟨A, hA⟩ := h1 c c0
  --> A : Ms ι;  hA : ∀ (x : Ω), |A (T x) - f x| ≤ c
  exact ⟨A, fun x => by grw [abs_sub_le _ (f x), hA, h2]; /-> x : Ω  ⊢ c + C * c ≤ ε -/ linarith⟩
end

namespace Ker
variable (K : Ker Δ) {p r δ ε : ℝ} {X Y Z : Δ → ℝ} {Λ Λ' : Ms (Δ × Δ)}

theorem R1 : 1 ≤ K.R := K.one K.o ▸ (K.bd _ _).2
theorem R0 : 0 < K.R := one_pos.trans_le K.R1
theorem pos (f g) : 0 < K.b f g := (inv_pos.2 K.R0).trans_le (K.bd f g).1

def St (p : ℝ) (X : Δ → ℝ) : Prop := X ∈ closure (range fun (μ : Pr Δ) f => μ (K.b · f ^ p))

theorem st_pure (p x) : K.St p (K.b x · ^ p) := subset_closure ⟨.dir x, rfl⟩

theorem st_mix (μ : Pr Ω) {X : Ω → Δ → ℝ} (h : ∀ x, K.St p (X x)) : K.St p fun f => μ (X · f) := by
  refine map_mem_closure (f := fun (X : Ω → Δ → ℝ) f => μ (X · f)) (by fun_prop)
    ((mem_closure_pi (I := univ)).2 fun x _ => h x) fun Y hY => ?_
  --> Y : Ω → Δ → ℝ;  hY : Y ∈ univ.pi fun x => range fun μ f => μ.ms fun x => K.b x f ^ p
  --> ⊢ (fun X f => μ.ms fun x => X x f) Y ∈ range fun μ f => μ.ms fun x => K.b x f ^ p
  choose k hk using fun x => hY x trivial
  --> k : Ω → Pr Δ;  hk : ∀ (x : Ω), (fun μ f => μ.ms fun x => K.b x f ^ p) (k x) = Y x
  exact ⟨μ.bind k, by simp [← hk]⟩

def Good (p δ : ℝ) (Λ : Ms (Δ × Δ)) : Prop :=
  ∀ x y, K.b x y ^ p ≤ bi Λ (K.b x · ^ p) (K.b y · ^ p) ∧ bi Λ (K.b x · ^ p) (K.b y · ^ p) ≤ K.b x y ^ p + δ

def Tom (p : ℝ) : Prop := ∀ δ > 0, ∃ Λ, K.Good p δ Λ

variable {K}

theorem St.ind (h : K.St p X) (F G : (Δ → ℝ) → ℝ)
    (H : ∀ μ : Pr Δ, F (fun f => μ (K.b · f ^ p)) ≤ G fun f => μ (K.b · f ^ p))
    (hF : Continuous F := by (try unfold bi); fun_prop) (hG : Continuous G := by (try unfold bi); fun_prop) : F X ≤ G X :=
  closure_minimal (range_subset_iff.2 H) (isClosed_le hF hG) h

theorem St.le (h : K.St p X) (φ : Ms Δ) {c} (H : ∀ x, φ (K.b x · ^ p) ≤ c) : φ X ≤ c :=
  h.ind φ (fun _ => c) fun μ => ms_comm μ.ms φ _ ▸ μ.le H

theorem St.one (h : K.St p X) : X K.o = 1 :=
  (h.ind (· K.o) 1 (by simp [K.one])).antisymm (h.ind 1 (· K.o) (by simp [K.one]))

theorem St.cmp (h : K.St p X) (hp : p ∈ Ioc 0 1) {c f g} (c1 : 1 ≤ c) (H : ∀ x, K.b x f ≤ c * K.b x g) : X f ≤ c * X g := by
  refine h.ind (· f) (c * · g) fun μ => ms_mul μ.ms _ c ▸ μ.mono fun x => ?_
  --> μ : Pr Δ;  x : Δ  ⊢ K.b x f ^ p ≤ c * K.b x g ^ p
  have := K.pos x f; have := K.pos x g; have := hp.1
  --> this✝¹ : 0 < K.b x f;  this✝ : 0 < K.b x g;  this : 0 < p
  grw [H, mul_rpow (by positivity) (by positivity), rpow_le_self_of_one_le c1 hp.2]

theorem St.bd (h : K.St p X) (hp : p ∈ Ioc 0 1) (f) : 0 < X f ∧ K.R⁻¹ ≤ X f ∧ X f ≤ K.R := by
  have h1 := h.cmp hp (f := f) (g := K.o) K.R1 fun x => by simp [K.one, K.bd]
  --> h1 : X f ≤ K.R * X K.o
  have h2 := h.cmp hp (g := f) (f := K.o) K.R1 fun x => by simp [K.one, ← inv_mul_le_iff₀ K.R0, K.bd]
  --> h2 : X K.o ≤ K.R * X f
  simp only [h.one, ← inv_mul_le_iff₀ K.R0, mul_one] at h1 h2
  --> h1 : X f ≤ K.R;  h2 : K.R⁻¹ ≤ X f
  exact ⟨(inv_pos.2 K.R0).trans_le h2, h2, h1⟩

theorem st_closed : IsClosed {X | K.St p X} := isClosed_closure

theorem st_convex : Convex ℝ {X | K.St p X} := by
  intro X hX Y hY a b ha hb h
  --> X : Δ → ℝ;  hX : X ∈ {X | K.St p X};  Y : Δ → ℝ;  hY : Y ∈ {X | K.St p X};  a b : ℝ;  ha : 0 ≤ a
  --> hb : 0 ≤ b;  h : a + b = 1  ⊢ a • X + b • Y ∈ {X | K.St p X}
  obtain rfl := eq_sub_of_add_eq h
  --> ha : 0 ≤ 1 - b;  h : 1 - b + b = 1  ⊢ (1 - b) • X + b • Y ∈ {X | K.St p X}
  exact K.st_mix (Ω := {X // K.St p X}) (.two ⟨b, hb, by linarith⟩ ⟨X, hX⟩ ⟨Y, hY⟩) (·.2)

theorem St.pow (h : K.St p X) (hp : p ∈ Ioc 0 1) (r0 : 0 < r) (r1 : r < 1) : K.St (p * r) (X · ^ r) := by
  refine closure_minimal (t := (fun X f => X f ^ r) ⁻¹' {X | K.St (p * r) X}) (range_subset_iff.2 fun μ => ?_)
    (st_closed.preimage (by fun_prop (disch := positivity))) h
  --> μ : Pr Δ  ⊢ (fun f => μ.ms fun x => K.b x f ^ p) ∈ (fun X f => X f ^ r) ⁻¹' {X | K.St (p * r) X}
  obtain ⟨p0, p1⟩ := hp
  --> p0 : 0 < p;  p1 : p ≤ 1
  rcases p1.eq_or_lt with rfl | p1
  --> h : K.St 1 X;  p0 : 0 < 1;  p1 : 1 ≤ 1
  --> ⊢ (fun f => μ.ms fun x => K.b x f ^ 1) ∈ (fun X f => X f ^ r) ⁻¹' {X | K.St (1 * r) X}
  · obtain ⟨f, hf⟩ := K.mix μ
    --> f : Δ;  hf : ∀ (g : Δ), K.b f g = μ.ms fun x => K.b x g
    simpa [hf] using K.st_pure r f
  --> p1 : p < 1
  by_contra hc
  --> hc : (fun f => μ.ms fun x => K.b x f ^ p) ∉ (fun X f => X f ^ r) ⁻¹' {X | K.St (p * r) X}  ⊢ False
  obtain ⟨φ, u, h1, h2⟩ := geometric_hahn_banach_point_closed st_convex st_closed hc
  --> φ : StrongDual ℝ (Δ → ℝ);  u : ℝ
  --> h1 : φ ((fun X f => X f ^ r) fun f => μ.ms fun x => K.b x f ^ p) < u
  --> h2 : ∀ b ∈ {X | K.St (p * r) X}, u < φ b
  obtain ⟨I, c, e⟩ := ms_rep (φ - u • (Pr.dir K.o).ms)
  --> I : Finset Δ;  c : Δ → ℝ;  e : ∀ (g : Δ → ℝ), (φ - u • (Pr.dir K.o).ms) g = ∑ x ∈ I, c x * g x
  obtain ⟨J, w, w0, e'⟩ := μ.rep
  --> J : Finset Δ;  w : Δ → ℝ;  w0 : ∀ (x : Δ), 0 ≤ w x;  e' : ∀ (g : Δ → ℝ), μ.ms g = ∑ x ∈ J, w x * g x
  have := stable (mul_pos p0 r0) (by nlinarith) p1 I c {a | ∃ x, ∃ s ≥ 0, a = (s * K.b x ·)} K.b K.pos
    ⟨K.o, 0, le_rfl, by ext; simp⟩ ?_ ?_ J w w0
  --> this : 0 ≤ ∑ i ∈ I, c i * (∑ j ∈ J, w j * K.b j i ^ p) ^ (p * r / p)
  · simp [← e, ← e', K.one, p0.ne'] at this; /-> this : u ≤ φ fun x => (μ.ms fun x_1 => K.b x_1 x ^ p) ^ r -/ linarith
  --> ⊢ ∀ a ∈ {a | ∃ x, ∃ s ≥ 0, a = fun x_1 => s * K.b x x_1}, ∀ (j : Δ), ∀ t > 0, (fun i => a i + t * K.b j i) ∈ {a | ∃ x, ∃ s ≥ 0, a = fun x_1 => s * K.b x x_1}
  · rintro _ ⟨x, s, hs, rfl⟩ y t ht
    --> x : Δ;  s : ℝ;  hs : s ≥ 0;  y : Δ;  t : ℝ;  ht : t > 0
    --> ⊢ (fun i => (fun x_1 => s * K.b x x_1) i + t * K.b y i) ∈ {a | ∃ x, ∃ s ≥ 0, a = fun x_1 => s * K.b x x_1}
    obtain ⟨f, hf⟩ := K.mix (.two ⟨t / (s + t), by positivity, by bound⟩ x y)
    --> f : Δ;  hf : ∀ (g : Δ), K.b f g = (Pr.two ⟨t / (s + t), ⋯⟩ x y).ms fun x => K.b x g
    exact ⟨f, s + t, by positivity, by ext; simp [hf]; field_simp; /-> ⊢ s * K.b x x✝ + t * K.b y x✝ = K.b x x✝ * (s + t - t) + t * K.b y x✝ -/ ring⟩
  --> ⊢ ∀ a ∈ {a | ∃ x, ∃ s ≥ 0, a = fun x_1 => s * K.b x x_1}, (∀ (i : Δ), 0 ≤ a i) ∧ 0 ≤ ∑ i ∈ I, c i * a i ^ (p * r)
  · rintro _ ⟨x, s, hs, rfl⟩
    --> x : Δ;  s : ℝ;  hs : s ≥ 0
    --> ⊢ (∀ (i : Δ), 0 ≤ (fun x_1 => s * K.b x x_1) i) ∧ 0 ≤ ∑ i ∈ I, c i * (fun x_1 => s * K.b x x_1) i ^ (p * r)
    refine ⟨fun _ => mul_nonneg hs (K.pos _ _).le, ?_⟩
    --> ⊢ 0 ≤ ∑ i ∈ I, c i * (fun x_1 => s * K.b x x_1) i ^ (p * r)
    simp only [← e, mul_rpow hs (K.pos _ _).le, ms_mul]
    --> ⊢ 0 ≤ s ^ (p * r) * (φ - u • (Pr.dir K.o).ms) fun x_1 => K.b x x_1 ^ (p * r)
    exact mul_nonneg (by positivity) (by simpa [K.one] using (h2 _ (K.st_pure _ x)).le)

theorem Good.swap (h : K.Good p δ Λ) : ∃ Λ', K.Good p δ Λ' ∧ ∀ X Y, bi Λ' X Y = bi Λ Y X := by
  have e (X Y) : bi (Λ.comp (.pi fun z => .proj z.swap)) X Y = bi Λ Y X := ms_congr (μ := Λ) fun _ => mul_comm _ _
  exact ⟨_, fun x y => by rw [e, K.symm]; apply h, e⟩

theorem Good.left (h : K.Good p δ Λ) (hX : K.St p X) (y) : X y ≤ bi Λ X (K.b y · ^ p) ∧ bi Λ X (K.b y · ^ p) ≤ X y + δ :=
  ⟨hX.ind (· y) (bi Λ · _) fun μ => by simpa [bi_left] using μ.mono fun x => (h x y).1,
    hX.ind (bi Λ · _) (· y + δ) fun μ => by simpa [bi_left] using μ.mono fun x => (h x y).2⟩

theorem Good.cmp (h : K.Good p δ Λ) (hX : K.St p X) (hY : K.St p Y) (hZ : K.St p Z) {s t e} (hs : 0 ≤ s) (ht : 0 ≤ t)
    (H : ∀ f, s * X f ≤ t * Y f + e) : s * bi Λ X Z ≤ t * bi Λ Y Z + e + s * δ := by
  refine hZ.ind (s * bi Λ X ·) (t * bi Λ Y · + e + s * δ) fun μ => ?_
  --> μ : Pr Δ
  --> ⊢ (s * bi Λ X fun f => μ.ms fun x => K.b x f ^ p) ≤ (t * bi Λ Y fun f => μ.ms fun x => K.b x f ^ p) + e + s * δ
  have this (y) : s * bi Λ X (K.b y · ^ p) ≤ t * bi Λ Y (K.b y · ^ p) + e + s * δ := by
    grw [(h.left hX y).2, ← (h.left hY y).1, mul_add, H]
  simpa [bi_right] using μ.mono this

theorem Good.cmp' (h : K.Good p δ Λ) (hX : K.St p X) (hY : K.St p Y) (hZ : K.St p Z) {s t e} (hs : 0 ≤ s) (ht : 0 ≤ t)
    (H : ∀ f, s * X f ≤ t * Y f + e) : s * bi Λ Z X ≤ t * bi Λ Z Y + e + s * δ := by
  obtain ⟨_, h, e⟩ := h.swap
  --> H : ∀ (f : Δ), s * X f ≤ t * Y f + e✝;  h : K.Good p δ w✝;  e : ∀ (X Y : Δ → ℝ), bi w✝ X Y = bi Λ Y X
  --> ⊢ s * bi Λ Z X ≤ t * bi Λ Z Y + e✝ + s * δ
  simpa only [e] using h.cmp hX hY hZ hs ht H

theorem Good.bd (h : K.Good p δ Λ) (hp : p ∈ Ioc 0 1) (hX : K.St p X) (hY : K.St p Y) :
    K.R⁻¹ ≤ bi Λ X Y ∧ bi Λ X Y ≤ K.R + δ := by
  have h1 := h.cmp hX hX hY (e := -K.R⁻¹) le_rfl zero_le_one fun f => by simp [hX.bd hp]
  --> h1 : 0 * bi Λ X Y ≤ 1 * bi Λ X Y + -K.R⁻¹ + 0 * δ
  have h2 := h.cmp hX hX hY (e := K.R) zero_le_one le_rfl fun f => by simp [hX.bd hp]
  --> h2 : 1 * bi Λ X Y ≤ 0 * bi Λ X Y + K.R + 1 * δ
  constructor <;> linarith

theorem Good.mink (h : K.Good p δ Λ) (h' : K.Good (p * r) δ Λ') (hp : p ∈ Ioc 0 1) (r0 : 0 < r) (r1 : r < 1) (d0 : 0 ≤ δ)
    (hX : K.St p X) (hY : K.St p Y) : bi Λ X Y ^ r ≤ bi Λ' (X · ^ r) (Y · ^ r) + K.R * δ := by
  refine hY.ind (bi Λ X · ^ r) (fun Y => bi Λ' (X · ^ r) (Y · ^ r) + K.R * δ) (fun μ => ?_)
    (by unfold bi; fun_prop (disch := positivity)) (by unfold bi; /-> ⊢ Continuous fun Y => (Λ' fun z => (fun x => X x ^ r) z.1 * (fun x => Y x ^ r) z.2) + K.R * δ -/ fun_prop (disch := positivity))
  --> μ : Pr Δ
  --> ⊢ (bi Λ X fun f => μ.ms fun x => K.b x f ^ p) ^ r ≤ (bi Λ' (fun x => X x ^ r) fun x => (fun f => μ.ms fun x => K.b x f ^ p) x ^ r) + K.R * δ
  have X0 (f) := (hX.bd hp f).1
  --> X0 : ∀ (f : Δ), 0 < X f
  have k0 := μ.pos X0
  --> k0 : 0 < μ.ms X
  have hY := K.st_mix μ (K.st_pure p)
  --> hY : K.St p fun f => μ.ms fun x => K.b x f ^ p
  have h1 := (hX.pow hp r0 r1).ind (fun Z => μ fun y => Z y * (X y / μ X) ^ (1 - r))
    (bi Λ' · fun f => μ (K.b · f ^ p) ^ r) fun ν => by
      --> ν : Pr Δ
      --> ⊢ (μ.ms fun y => (fun f => ν.ms fun x => K.b x f ^ (p * r)) y * (X y / μ.ms X) ^ (1 - r)) ≤ bi Λ' (fun f => ν.ms fun x => K.b x f ^ (p * r)) fun f => (μ.ms fun x => K.b x f ^ p) ^ r
      simp only [bi_left, ← ms_mul', ms_comm μ.ms]
      --> ⊢ (ν.ms fun y => μ.ms fun x => K.b y x ^ (p * r) * (X x / μ.ms X) ^ (1 - r)) ≤ ν.ms fun x => bi Λ' (fun f => K.b x f ^ (p * r)) …
      refine ν.mono fun x => ?_
      --> x : Δ  ⊢ (μ.ms fun x_1 => K.b x x_1 ^ (p * r) * (X x_1 / μ.ms X) ^ (1 - r)) ≤ …
      obtain ⟨_, h, e⟩ := h'.swap
      --> h : K.Good (p * r) δ w✝;  e : ∀ (X Y : Δ → ℝ), bi w✝ X Y = bi Λ' Y X
      have y0 := (hY.bd hp x).1
      --> y0 : 0 < μ.ms fun x_1 => K.b x_1 x ^ p
      grw [← e, ← (h.left (hY.pow hp r0 r1) x).1, ← div_le_one (by positivity), ← ms_div]
      --> ⊢ (μ.ms fun x_1 => K.b x x_1 ^ (p * r) * (X x_1 / μ.ms X) ^ (1 - r) / (μ.ms fun x_2 => K.b x_2 x ^ p) ^ r) ≤ 1
      refine (μ.mono (g := fun y => r * (K.b y x ^ p / μ (K.b · x ^ p)) + (1 - r) * (X y / μ X)) fun y => ?_).trans
        (by simp [k0.ne', y0.ne'])
      --> y : Δ
      --> ⊢ K.b x y ^ (p * r) * (X y / μ.ms X) ^ (1 - r) / (μ.ms fun x_1 => K.b x_1 x ^ p) ^ r ≤ r * (K.b y x ^ p / μ.ms fun x_1 => K.b x_1 x ^ p) + (1 - r) * (X y / μ.ms X)
      have := K.pos y x; have := X0 y
      --> this✝ : 0 < K.b y x;  this : 0 < X y
      rw [mul_div_right_comm, K.symm, rpow_mul (by positivity), ← div_rpow (by positivity) y0.le]
      --> ⊢ … ^ r * (X y / μ.ms X) ^ (1 - r) ≤ r * (K.b y x ^ p / μ.ms fun x_1 => K.b x_1 x ^ p) + (1 - r) * (X y / μ.ms X)
      exact geom_mean_le_arith_mean2_weighted r0.le (by linarith) (by positivity) (by positivity) (by ring)
  --> h1 : (μ.ms fun y => (fun x => X x ^ r) y * (X y / μ.ms X) ^ (1 - r)) ≤ bi Λ' (fun x => X x ^ r) fun f => (μ.ms fun x => K.b x f ^ p) ^ r
  simp only [div_rpow (X0 _).le k0.le, mul_div, ← rpow_add (X0 _), add_sub_cancel, rpow_one, ms_div] at h1
  --> h1 : μ.ms X / μ.ms X ^ (1 - r) ≤ bi Λ' (fun x => X x ^ r) fun f => (μ.ms fun x => K.b x f ^ p) ^ r
  rw [← rpow_one_sub' k0.le (by linarith), sub_sub_cancel] at h1
  --> h1 : μ.ms X ^ r ≤ bi Λ' (fun x => X x ^ r) fun f => (μ.ms fun x => K.b x f ^ p) ^ r
  have h2 := μ.mono fun y => (h.left hX y).2
  --> h2 : (μ.ms fun y => bi Λ X fun x => K.b y x ^ p) ≤ μ.ms fun y => X y + δ
  simp only [← bi_right, ms_add, Pr.const] at h2
  --> h2 : (bi Λ X fun f => μ.ms fun x => K.b x f ^ p) ≤ μ.ms X + δ
  have R0 := inv_pos.2 K.R0
  --> R0 : 0 < K.R⁻¹
  grw [← h1, rpow_tan r0.le r1.le k0 (R0.le.trans (h.bd hp hX hY).1), h2, add_sub_cancel_left]
  --> ⊢ μ.ms X ^ r + r * μ.ms X ^ (r - 1) * δ ≤ μ.ms X ^ r + K.R * δ
  gcongr
  --> ⊢ r * μ.ms X ^ (r - 1) ≤ K.R
  grw [rpow_le_rpow_of_nonpos R0 (μ.ge fun f => (hX.bd hp f).2.1) (by linarith), ← rpow_neg_eq_inv_rpow,
    rpow_le_self_of_one_le K.R1 (by linarith)]
  --> ⊢ r * K.R ≤ K.R
  nlinarith [K.R0]

theorem pw_bd (K : Ker Δ) (s : ℝ) : ∃ C > 0, ∀ x f, |K.b x f ^ s| ≤ C := by
  obtain ⟨C, h⟩ := (isCompact_Icc (a := K.R⁻¹) (b := K.R)).exists_bound_of_continuousOn
    (continuousOn_id.rpow_const (p := s) fun x h => .inl ((inv_pos.2 K.R0).trans_le h.1).ne')
  --> C : ℝ;  h : ∀ x ∈ Icc K.R⁻¹ K.R, ‖id x ^ s‖ ≤ C
  exact ⟨max C 1, by simp, fun x f => le_max_of_le_left (h _ (K.bd x f))⟩

theorem app_der {T : Ω → ι → ℝ} {g : Ω → ℝ} {v : Ω → Δ} {s C : ℝ} (hs : s ≠ 0) (C0 : 0 < C) (hg : ∀ x, |g x| ≤ C)
    (h : ∀ f, App T fun x => g x * K.b (v x) f ^ s) (f' f) : App T fun x => g x * K.b (v x) f' * K.b (v x) f ^ (s - 1) := by
  obtain ⟨D, D0, hD⟩ := K.pw_bd s
  --> D : ℝ;  D0 : D > 0;  hD : ∀ (x f : Δ), |K.b x f ^ s| ≤ D
  refine .closed (C * D / |s|) fun ε hε => ?_
  --> ε : ℝ;  hε : ε > 0
  --> ⊢ ∃ f_1, App T f_1 ∧ ∀ (x : Ω), |f_1 x - g x * K.b (v x) f' * K.b (v x) f ^ (s - 1)| ≤ C * D / |s| * ε
  obtain ⟨η, h1, h2, h3⟩ := ((small_pow s (K.R / K.R⁻¹ + 1) hε).and (Ioc_mem_nhdsGT one_pos)).exists
  --> η : ℝ;  h1 : ∀ (x : ℝ), |x| ≤ K.R / K.R⁻¹ + 1 → |((1 + η * x) ^ s - 1) / η - s * x| ≤ ε;  h2 : 0 < η
  --> h3 : η ≤ 1
  obtain ⟨q, hq⟩ := K.mix (.two ⟨η, h2.le, h3⟩ f f')
  --> q : Δ;  hq : ∀ (g : Δ), K.b q g = (Pr.two ⟨η, ⋯⟩ f f').ms fun x => K.b x g
  refine ⟨_, (h q).lin (h f) (1 / η / s) (1 - 1 / η / s) fun _ => rfl, fun x => ?_⟩
  --> x : Ω
  --> ⊢ |1 / η / s * (g x * K.b (v x) q ^ s) + (1 - 1 / η / s) * (g x * K.b (v x) f ^ s) - …| ≤ C * D / |s| * ε
  have u := K.pos (v x) f; have := K.pos (v x) f'; have := K.R0
  --> u : 0 < K.b (v x) f;  this✝ : 0 < K.b (v x) f';  this : 0 < K.R
  grw [← h1 (K.b (v x) f' / K.b (v x) f - 1) (by
    --> ⊢ |K.b (v x) f' / K.b (v x) f - 1| ≤ K.R / K.R⁻¹ + 1
    grw [abs_sub, abs_one, abs_of_pos (by positivity), (K.bd _ f').2, ← (K.bd _ f).1]), ← hg x, ← hD (v x) f]
  --> ⊢ … ≤ |g x| * |K.b (v x) f ^ s| / |s| * |((1 + η * (K.b (v x) f' / K.b (v x) f - 1)) ^ s - 1) / η - s * (K.b (v x) f' / K.b (v x) f - 1)|
  simp only [← abs_mul, ← abs_div]
  --> ⊢ … ≤ |g x * K.b (v x) f ^ s / s * (… - …)|
  rw [show K.b (v x) q = K.b (v x) f * (1 + η * (K.b (v x) f' / K.b (v x) f - 1)) by
    rw [K.symm, hq]; simp [K.symm _ (v x)]; field_simp; ring, mul_rpow u.le (by nlinarith [div_pos (K.pos (v x) f') u]), rpow_sub_one u.ne']
  --> ⊢ |1 / η / s * (g x * (K.b (v x) f ^ s * …)) + (1 - 1 / η / s) * (g x * K.b (v x) f ^ s) - g x * K.b (v x) f' * (K.b (v x) f ^ s / K.b (v x) f)| ≤ |g x * K.b (v x) f ^ s / s * (((1 + η * (K.b (v x) f' / K.b (v x) f - 1)) ^ s - 1) / η - …)|
  apply le_of_eq; congr 1; field_simp; /-> ⊢ g x * (K.b (v x) f * (((K.b (v x) f + η * (K.b (v x) f' - K.b (v x) f)) / K.b (v x) f) ^ s + (η * s - 1)) - η * s * K.b (v x) f') = g x * (K.b (v x) f * (((K.b (v x) f + η * (K.b (v x) f' - K.b (v x) f)) / K.b (v x) f) ^ s - 1) - η * s * (K.b (v x) f' - K.b (v x) f)) -/ ring

theorem Tom.pow (h : K.Tom 1) (p0 : 0 < p) (p1 : p < 1) : K.Tom p := by
  let T (x z : Δ × Δ) := K.b x.1 z.1 ^ p * K.b x.2 z.2 ^ p
  have key (n : ℕ) : ∀ f g, App T fun x => K.b x.1 x.2 ^ n * K.b x.1 f ^ (p - n) * K.b x.2 g ^ (p - n) := by
    induction n with
    --> ⊢ ∀ (f g : Δ), App T fun x => K.b x.1 x.2 ^ 0 * K.b x.1 f ^ (p - ↑0) * K.b x.2 g ^ (p - ↑0)
    | zero => exact fun f g ε h => ⟨.proj (f, g), by simp [T, h.le]⟩
    | succ n ih =>
      --> ih : ∀ (f g : Δ), App T fun x => K.b x.1 x.2 ^ n * K.b x.1 f ^ (p - ↑n) * K.b x.2 g ^ (p - ↑n)
      --> ⊢ ∀ (f g : Δ), App T fun x => K.b x.1 x.2 ^ (n + 1) * K.b x.1 f ^ (p - ↑(n + 1)) * K.b x.2 g ^ (p - ↑(n + 1))
      intro f g
      --> f g : Δ
      choose C C0 hC using K.pw_bd
      --> C : ℝ → ℝ;  C0 : ∀ (s : ℝ), C s > 0;  hC : ∀ (s : ℝ) (x f : Δ), |K.b x f ^ s| ≤ C s
      have hn : p - n ≠ 0 := by
        rcases n with _ | n <;> simp [p0.ne']; /-> ih : ∀ (f g : Δ), App T fun x => K.b x.1 x.2 ^ (n + 1) * K.b x.1 f ^ (p - ↑(n + 1)) * K.b x.2 g ^ (p - ↑(n + 1))  ⊢ ¬p - (↑n + 1) = 0 -/ linarith [n.cast_nonneg (α := ℝ)]
      have c1 := hC 1; have cn := hC n
      --> c1 : ∀ (x f : Δ), |K.b x f ^ 1| ≤ C 1;  cn : ∀ (x f : Δ), |K.b x f ^ ↑n| ≤ C ↑n
      simp only [rpow_one, rpow_natCast] at c1 cn
      --> c1 : ∀ (x f : Δ), |K.b x f| ≤ C 1;  cn : ∀ (x f : Δ), |K.b x f ^ n| ≤ C ↑n
      have := C0 1; have := C0 n; have := C0 (p - n); have := C0 (p - n - 1)
      --> this✝² : C 1 > 0;  this✝¹ : C ↑n > 0;  this✝ : C (p - ↑n) > 0;  this : C (p - ↑n - 1) > 0
      have h1 (g' f) := app_der (C := C n * C (p - n)) hn (by positivity) (fun x => by grw [abs_mul, cn, hC]) (ih f) g' g
      --> h1 : ∀ (g' f : Δ), App T fun x => K.b x.1 x.2 ^ n * K.b x.1 f ^ (p - ↑n) * K.b x.2 g' * K.b x.2 g ^ (p - ↑n - 1)
      simp only [mul_right_comm _ (_ ^ (p - n))] at h1
      --> h1 : ∀ (g' f : Δ), App T fun x => K.b x.1 x.2 ^ n * K.b x.2 g' * K.b x.2 g ^ (p - ↑n - 1) * K.b x.1 f ^ (p - ↑n)
      have h2 (z : Δ × Δ) := app_der (C := C n * C 1 * C (p - n - 1)) hn (by positivity)
        (fun x => by grw [abs_mul, abs_mul, cn, c1, hC]) (h1 z.2) z.1 f
      --> h2 : ∀ (z : Δ × Δ), App T fun x => K.b x.1 x.2 ^ n * K.b x.2 z.2 * K.b x.2 g ^ (p - ↑n - 1) * K.b x.1 z.1 * K.b x.1 f ^ (p - ↑n - 1)
      refine .closed (C n * C (p - n - 1) * C (p - n - 1)) fun ε hε => ?_
      --> ε : ℝ;  hε : ε > 0
      --> ⊢ ∃ f_1, App T f_1 ∧ ∀ (x : Δ × Δ), |f_1 x - …| ≤ C ↑n * C (p - ↑n - 1) * C (p - ↑n - 1) * ε
      obtain ⟨Λ, hΛ⟩ := h ε hε
      --> Λ : Ms (Δ × Δ);  hΛ : K.Good 1 ε Λ
      obtain ⟨s, w, e⟩ := ms_rep Λ
      --> s : Finset (Δ × Δ);  w : Δ × Δ → ℝ;  e : ∀ (g : Δ × Δ → ℝ), Λ g = ∑ x ∈ s, w x * g x
      refine ⟨_, .sum h2 s w, fun x => ?_⟩
      --> x : Δ × Δ
      --> ⊢ |∑ i ∈ s, w i * (K.b x.1 x.2 ^ n * K.b x.2 i.2 * K.b x.2 g ^ (p - ↑n - 1) * K.b x.1 i.1 * K.b x.1 f ^ (p - ↑n - 1)) - …| ≤ …
      have h3 := hΛ x.1 x.2
      --> h3 : (K.b x.1 x.2 ^ 1 ≤ bi Λ (fun x_1 => K.b x.1 x_1 ^ 1) fun x_1 => K.b x.2 x_1 ^ 1) ∧ (bi Λ (fun x_1 => K.b x.1 x_1 ^ 1) fun x_1 => K.b x.2 x_1 ^ 1) ≤ K.b x.1 x.2 ^ 1 + ε
      simp only [rpow_one] at h3
      --> h3 : (K.b x.1 x.2 ≤ bi Λ (fun x_1 => K.b x.1 x_1) fun x_1 => K.b x.2 x_1) ∧ (bi Λ (fun x_1 => K.b x.1 x_1) fun x_1 => K.b x.2 x_1) ≤ K.b x.1 x.2 + ε
      grw [← show |bi Λ (K.b x.1) (K.b x.2) - K.b x.1 x.2| ≤ ε by rw [abs_le]; constructor <;> linarith, ← cn x.1 x.2]
      --> ⊢ … ≤ |K.b x.1 x.2 ^ n| * C (p - ↑n - 1) * C (p - ↑n - 1) * |bi Λ (K.b x.1) (K.b x.2) - K.b x.1 x.2|
      nth_grw 1 [← hC _ x.1 f, ← hC _ x.2 g]
      --> ⊢ … ≤ |K.b x.1 x.2 ^ n| * |K.b x.1 f ^ (p - ↑n - 1)| * |K.b x.2 g ^ (p - ↑n - 1)| * …
      simp only [← abs_mul, bi, e, mul_sub, Finset.mul_sum, Nat.cast_succ, sub_sub]
      apply le_of_eq; congr 2; congr! 1; /-> a✝ : x✝ ∈ s  ⊢ w x✝ * (K.b x.1 x.2 ^ n * K.b x.2 x✝.2 * K.b x.2 g ^ (p - (↑n + 1)) * K.b x.1 x✝.1 * K.b x.1 f ^ (p - (↑n + 1))) = K.b x.1 x.2 ^ n * K.b x.1 f ^ (p - (↑n + 1)) * K.b x.2 g ^ (p - (↑n + 1)) * (w x✝ * (K.b x.1 x✝.1 * K.b x.2 x✝.2)) -/ all_goals ring
  have : App T fun x => K.b x.1 x.2 ^ p := .closed 1 fun ε hε => by
    --> ε : ℝ;  hε : ε > 0  ⊢ ∃ f, App T f ∧ ∀ (x : Δ × Δ), |f x - K.b x.1 x.2 ^ p| ≤ 1 * ε
    obtain ⟨q, hq⟩ := exists_polynomial_near_of_continuousOn K.R⁻¹ K.R (· ^ p) (continuous_rpow_const p0.le).continuousOn ε hε
    --> q : Polynomial ℝ;  hq : ∀ x ∈ Icc K.R⁻¹ K.R, |Polynomial.eval x q - x ^ p| < ε
    exact ⟨_, .sum (key · K.o K.o) (.range (q.natDegree + 1)) q.coeff, fun x => by
      --> x : Δ × Δ
      --> ⊢ |∑ i ∈ Finset.range (q.natDegree + 1), q.coeff i * (K.b x.1 x.2 ^ i * K.b x.1 K.o ^ (p - ↑i) * K.b x.2 K.o ^ (p - ↑i)) - K.b x.1 x.2 ^ p| ≤ 1 * ε
      simpa [K.one, Polynomial.eval_eq_sum_range] using (hq _ (K.bd x.1 x.2)).le⟩
  intro δ hδ
  --> δ : ℝ;  hδ : δ > 0  ⊢ ∃ Λ, K.Good p δ Λ
  obtain ⟨Λ, h⟩ := this _ (half_pos hδ)
  --> Λ : Ms (Δ × Δ);  h : ∀ (x : Δ × Δ), |Λ (T x) - (fun x => K.b x.1 x.2 ^ p) x| ≤ δ / 2
  refine ⟨Λ + (δ / 2) • .proj (K.o, K.o), fun x y => ?_⟩
  --> x y : Δ
  --> ⊢ (K.b x y ^ p ≤ bi (Λ + (δ / 2) • ContinuousLinearMap.proj (K.o, K.o)) (fun x_1 => K.b x x_1 ^ p) fun x => K.b y x ^ p) ∧ (bi (Λ + (δ / 2) • ContinuousLinearMap.proj (K.o, K.o)) (fun x_1 => K.b x x_1 ^ p) fun x => K.b y x ^ p) ≤ K.b x y ^ p + δ
  have := abs_le.1 (h (x, y))
  --> this : -(δ / 2) ≤ Λ (T (x, y)) - (fun x => K.b x.1 x.2 ^ p) (x, y) ∧ Λ (T (x, y)) - (fun x => K.b x.1 x.2 ^ p) (x, y) ≤ δ / 2
  simp [bi, K.one]; /-> ⊢ K.b x y ^ p ≤ (Λ fun z => K.b x z.1 ^ p * K.b y z.2 ^ p) + δ / 2 ∧ (Λ fun z => K.b x z.1 ^ p * K.b y z.2 ^ p) + δ / 2 ≤ K.b x y ^ p + δ -/ constructor <;> linarith

theorem Tom.net (h : K.Tom 1) (hε : 0 < ε) : ∃ F : Finset Δ, ∀ f, ∃ g ∈ F, ∀ p ∈ Ioc 0 1, ∀ X, K.St p X → |X f - X g| ≤ ε := by
  obtain ⟨δ, d0, d1⟩ := exists_pos_mul_lt hε (2 * K.R * K.R)
  --> δ : ℝ;  d0 : 0 < δ;  d1 : 2 * K.R * K.R * δ < ε
  obtain ⟨Λ, h⟩ := h δ d0
  --> Λ : Ms (Δ × Δ);  h : K.Good 1 δ Λ
  obtain ⟨s, C, C0, hC⟩ := ms_bound₂ Λ
  --> s : Finset Δ;  C : ℝ;  C0 : 0 < C
  --> hC : ∀ (g : Δ × Δ → ℝ) (d : ℝ), 0 ≤ d → (∀ x ∈ s, ∀ y ∈ s, |g (x, y)| ≤ d) → |Λ g| ≤ C * d
  obtain ⟨d, d2, d3⟩ := exists_pos_mul_lt d0 (C * K.R)
  --> d : ℝ;  d2 : 0 < d;  d3 : C * K.R * d < δ
  have R0 := K.R0
  --> R0 : 0 < K.R
  have bd (f g) : |K.b f g| ≤ K.R := by simp [abs_of_pos (K.pos f g), K.bd]
  have := Metric.finite_approx_of_totallyBounded (s := (fun f (g : s) => K.b f g) '' univ)
    ((isCompact_Icc (a := fun _ => K.R⁻¹) (b := fun _ => K.R)).totallyBounded.subset
      (by rintro _ ⟨f, -, rfl⟩; exact ⟨fun _ => (K.bd _ _).1, fun _ => (K.bd _ _).2⟩)) d d2
  --> this : ∃ t ⊆ (fun f g => K.b f ↑g) '' univ, t.Finite ∧ (fun f g => K.b f ↑g) '' univ ⊆ ⋃ y ∈ t, Metric.ball y d
  obtain ⟨F, -, hF, H⟩ := exists_subset_image_finite_and.1 this
  --> F : Set Δ;  hF : F.Finite
  --> H : (fun f g => K.b f ↑g) '' univ ⊆ ⋃ y ∈ (fun f g => K.b f ↑g) '' F, Metric.ball y d
  refine ⟨hF.toFinset, fun f => ?_⟩
  --> f : Δ  ⊢ ∃ g ∈ hF.toFinset, ∀ p ∈ Ioc 0 1, ∀ (X : Δ → ℝ), K.St p X → |X f - X g| ≤ ε
  obtain ⟨_, ⟨g, hg, rfl⟩, H⟩ := mem_iUnion₂.1 (H (mem_image_of_mem _ (mem_univ f)))
  --> g : Δ;  hg : g ∈ F;  H : (fun g => K.b f ↑g) ∈ Metric.ball ((fun f g => K.b f ↑g) g) d
  refine ⟨g, by simpa, fun p hp X hX => ?_⟩
  --> p : ℝ;  hp : p ∈ Ioc 0 1;  X : Δ → ℝ;  hX : K.St p X
  have key (f g) (H : dist (fun x : s => K.b f x) (K.b g ·) < d) : X f - X g ≤ ε := by
    grw [hX.cmp hp (c := 1 + 2 * δ * K.R) (f := f) (g := g) (by simp; positivity) fun x => ?_]
    --> ⊢ (1 + 2 * δ * K.R) * X g - X g ≤ ε
    · grw [one_add_mul, add_sub_cancel_left, (hX.bd hp g).2.2]; /-> ⊢ 2 * δ * K.R * K.R ≤ ε -/ linarith
    --> x : Δ  ⊢ K.b x f ≤ (1 + 2 * δ * K.R) * K.b x g
    have h1 := le_of_abs_le (hC (fun z => K.b x z.1 * (K.b f z.2 - K.b g z.2)) (K.R * d) (by positivity) fun a _ b hb => by
      --> a : Δ;  x✝ : a ∈ s;  b : Δ;  hb : b ∈ s
      --> ⊢ |K.b x (a, b).1 * (K.b f (a, b).2 - K.b g (a, b).2)| ≤ K.R * d
      grw [abs_mul, bd]; gcongr; /-> ⊢ |K.b f (a, b).2 - K.b g (a, b).2| ≤ d -/ exact (dist_pi_le_iff d2.le).1 H.le (⟨b, hb⟩ : s))
    --> h1 : (Λ fun z => K.b x z.1 * (K.b f z.2 - K.b g z.2)) ≤ C * (K.R * d)
    have h2 := (h x f).1; have h3 := (h x g).2
    --> h2 : K.b x f ^ 1 ≤ bi Λ (fun x_1 => K.b x x_1 ^ 1) fun x => K.b f x ^ 1
    --> h3 : (bi Λ (fun x_1 => K.b x x_1 ^ 1) fun x => K.b g x ^ 1) ≤ K.b x g ^ 1 + δ
    simp only [bi, rpow_one, mul_sub, ms_sub] at h1 h2 h3
    --> h1 : ((Λ fun x_1 => K.b x x_1.1 * K.b f x_1.2) - Λ fun x_1 => K.b x x_1.1 * K.b g x_1.2) ≤ C * (K.R * d)
    --> h2 : K.b x f ≤ Λ fun z => K.b x z.1 * K.b f z.2
    --> h3 : (Λ fun z => K.b x z.1 * K.b g z.2) ≤ K.b x g + δ
    nlinarith [(inv_le_iff_one_le_mul₀ R0).1 (K.bd x g).1]
  exact abs_sub_le_iff.2 ⟨key f g H, key g f (Metric.mem_ball'.1 H)⟩

end Ker
end
end L

end

section -- L.Core


/-! Lowering the exponent a little: an edge inequality survives unless one end informs about the other. -/
namespace L
open Real Set Filter Topology
open scoped Classical NNReal
noncomputable section

variable {Δ Ω ι : Type} {K : Ker Δ} {p r ε c l : ℝ} {F : Finset Δ} {Λ Λ' : Ms (Δ × Δ)}

theorem App.sq {T : Ω → ι → ℝ} {g : Δ → Ω → ℝ} (h : ∀ z, App T (g z)) (Λ : Ms Δ) {δ : ℝ} (d0 : 0 < δ) :
    ∃ C > 0, ∀ᶠ S in atTop, ∀ x, Λ (g · x) ≤ δ + C * ∑ i ∈ S, T x i ^ 2 := by
  obtain ⟨_, w, e⟩ := ms_rep Λ
  --> w✝ : Finset Δ;  w : Δ → ℝ;  e : ∀ (g : Δ → ℝ), Λ g = ∑ x ∈ w✝, w x * g x
  obtain ⟨Θ, h⟩ := App.sum h ‹_› w _ (half_pos d0)
  --> Θ : Ms ι;  h : ∀ (x : Ω), |Θ (T x) - (fun x => ∑ i ∈ w✝, w i * g i x) x| ≤ δ / 2
  obtain ⟨s, w, e'⟩ := ms_rep Θ
  --> e : ∀ (g : Δ → ℝ), Λ g = ∑ x ∈ w✝¹, w✝ x * g x
  --> h : ∀ (x : Ω), |Θ (T x) - (fun x => ∑ i ∈ w✝¹, w✝ i * g i x) x| ≤ δ / 2;  s : Finset ι;  w : ι → ℝ
  --> e' : ∀ (g : ι → ℝ), Θ g = ∑ x ∈ s, w x * g x
  obtain ⟨c, c0, c1⟩ := exists_pos_mul_lt (half_pos d0) (∑ i ∈ s, w i ^ 2)
  --> c : ℝ;  c0 : 0 < c;  c1 : (∑ i ∈ s, w i ^ 2) * c < δ / 2
  refine ⟨c⁻¹, by positivity, eventually_atTop.2 ⟨s, fun S hS x => ?_⟩⟩
  --> S : Finset ι;  hS : s ⊆ S;  x : Ω  ⊢ (Λ fun x_1 => g x_1 x) ≤ δ + c⁻¹ * ∑ i ∈ S, T x i ^ 2
  have : Θ (T x) ≤ (∑ i ∈ s, w i ^ 2) * c + c⁻¹ * ∑ i ∈ s, T x i ^ 2 := by
    rw [e', Finset.sum_mul, Finset.mul_sum, ← Finset.sum_add_distrib]; gcongr with i
    --> i : ι;  a✝ : i ∈ s  ⊢ w i * T x i ≤ w i ^ 2 * c + c⁻¹ * T x i ^ 2
    field_simp; /-> ⊢ w i * T x i * c ≤ w i ^ 2 * c ^ 2 + T x i ^ 2 -/ nlinarith [sq_nonneg (2 * w i * c - T x i), sq_nonneg (T x i)]
  grw [← Finset.sum_le_sum_of_subset_of_nonneg hS fun _ _ _ => sq_nonneg _, e]
  --> ⊢ ∑ x_1 ∈ w✝¹, w✝ x_1 * g x_1 x ≤ δ + c⁻¹ * ∑ i ∈ s, T x i ^ 2
  linarith [neg_le_of_abs_le (h x)]

namespace Ker

structure Two (K : Ker Δ) (p : ℝ) where
  X : Δ × Δ → ℝ
  l : K.St p fun f => X (f, K.o)
  r : K.St p fun f => X (K.o, f)
  bd : ∀ z, 0 < X z ∧ X z ≤ K.R * K.R

def cov (r : ℝ) (Q : Pr (K.Two p)) (i : ℝ≥0 × Δ × Pr Δ) : ℝ :=
  Q fun T => (((i.2.2 fun g => T.X (i.2.1, g)) / i.2.2 fun g => T.X (K.o, g)) ^ i.1.1 - Q (·.X (i.2.1, K.o) ^ i.1.1)) *
    (i.2.2 fun g => T.X (K.o, g)) ^ r

theorem cov_one (r0 : 0 < r) (z : Δ × Δ) :
    App (cov r) fun Q : Pr (K.Two p) => Q (·.X (z.1, K.o) ^ r) * Q (·.X (K.o, z.2) ^ r) - Q (·.X z ^ r) := by
  refine fun ε h => ⟨-.proj (⟨r, r0.le⟩, z.1, .dir z.2), fun Q => ?_⟩
  --> ε : ℝ;  h : ε > 0;  Q : Pr (K.Two p)
  --> ⊢ |(-ContinuousLinearMap.proj (⟨r, ⋯⟩, z.1, Pr.dir z.2)) (cov r Q) - (fun Q => …) Q| ≤ ε
  have e (T : K.Two p) (z z') : (T.X z / T.X z') ^ r * T.X z' ^ r = T.X z ^ r := by
    have := (T.bd z).1; have := (T.bd z').1
    --> this✝ : 0 < T.X z;  this : 0 < T.X z'
    rw [← mul_rpow, div_mul_cancel₀] <;> positivity
  simp [cov, sub_mul, e, h.le]

theorem cov_two (r : ℝ) (z : Δ × Δ) : App (cov r) fun Q : Pr (K.Two p) =>
    Q (·.X z) - (1 - r) * Q (fun T => T.X (z.1, K.o) * T.X (K.o, z.2)) - r * (Q (·.X (z.1, K.o)) * Q (·.X (K.o, z.2))) := by
  obtain ⟨B, B0, hB⟩ : ∃ B > 0, ∀ (T : K.Two p) z, |T.X z| ≤ B :=
    ⟨_, mul_pos K.R0 K.R0, fun T z => by simp [abs_of_pos (T.bd z).1, T.bd]⟩
  refine .closed (2 * B + 2 * B * (|r - 1| * (B + 1) + 1)) fun ε hε => ?_
  --> ε : ℝ;  hε : ε > 0
  --> ⊢ ∃ f, App (cov r) f ∧ ∀ (x : Pr (K.Two p)), |f x - (((x.ms fun x => x.X z) - (1 - r) * x.ms …) - r * ((x.ms fun x => x.X (z.1, K.o)) * x.ms fun x => x.X (K.o, z.2)))| ≤ (2 * B + 2 * B * (|r - 1| * (B + 1) + 1)) * ε
  obtain ⟨η, ⟨h1, h2⟩, ⟨h0, h3⟩, -, h4⟩ := (((small_pow (r - 1) (B + 1) hε).and (small_pow r (B + 1) hε)).and
    (Eventually.and (Ioc_mem_nhdsGT one_pos) (Ioc_mem_nhdsGT hε))).exists
  --> η : ℝ;  h1 : ∀ (x : ℝ), |x| ≤ B + 1 → |((1 + η * x) ^ (r - 1) - 1) / η - (r - 1) * x| ≤ ε
  --> h2 : ∀ (x : ℝ), |x| ≤ B + 1 → |((1 + η * x) ^ r - 1) / η - r * x| ≤ ε;  h0 : 0 < η;  h3 : η ≤ 1
  --> h4 : η ≤ ε
  let i : ℝ≥0 × Δ × Pr Δ := (1, z.1, .two ⟨η, h0.le, h3⟩ K.o z.2)
  refine ⟨fun Q => η⁻¹ * cov r Q i, fun _ h => ⟨η⁻¹ • .proj i, by simp [h.le]⟩, fun Q => ?_⟩
  --> Q : Pr (K.Two p)
  --> ⊢ |(fun Q => η⁻¹ * cov r Q i) Q - (((Q.ms fun x => x.X z) - (1 - r) * Q.ms …) - r * ((Q.ms fun x => x.X (z.1, K.o)) * Q.ms fun x => x.X (K.o, z.2)))| ≤ …
  have ha := Q.abs_le (hB · (z.1, K.o))
  --> ha : |Q.ms fun x => x.X (z.1, K.o)| ≤ B
  simp only [cov, i, Pr.two_ap, NNReal.val_eq_coe, NNReal.coe_one, rpow_one]
  --> ⊢ |(η⁻¹ * Q.ms fun T => (((1 - η) * T.X (z.1, K.o) + η * T.X (z.1, z.2)) / ((1 - η) * T.X (K.o, K.o) + η * T.X (K.o, z.2)) - Q.ms fun x => x.X (z.1, K.o)) * ((1 - η) * T.X (K.o, K.o) + η * T.X (K.o, z.2)) ^ r) - …| ≤ …
  generalize e : Q (·.X (z.1, K.o)) = a at *
  --> a : ℝ;  e : (Q.ms fun x => x.X (z.1, K.o)) = a;  ha : |a| ≤ B
  --> ⊢ |(η⁻¹ * Q.ms fun T => (… - a) * …) - (… - r * (a * Q.ms fun x => x.X (K.o, z.2)))| ≤ …
  rw [show Q (·.X z) - _ - r * (a * Q (·.X (K.o, z.2))) = Q fun T => T.X z - (1 - r) * (T.X (z.1, K.o) * T.X (K.o, z.2)) -
    r * (a * T.X (K.o, z.2)) + (η⁻¹ - r) * (T.X (z.1, K.o) - a) by simp [e], ← ms_mul, ← ms_sub]
  --> ⊢ |Q.ms fun x => η⁻¹ * ((((1 - η) * x.X (z.1, K.o) + η * x.X (z.1, z.2)) / ((1 - η) * x.X (K.o, K.o) + η * x.X (K.o, z.2)) - a) * ((1 - η) * x.X (K.o, K.o) + η * x.X (K.o, z.2)) ^ r) - (x.X z - (1 - r) * (x.X (z.1, K.o) * x.X (K.o, z.2)) - r * (a * x.X (K.o, z.2)) + (η⁻¹ - r) * (x.X (z.1, K.o) - a))| ≤ …
  refine Q.abs_le fun T => ?_
  --> T : K.Two p
  --> ⊢ |η⁻¹ * ((((1 - η) * T.X (z.1, K.o) + η * T.X (z.1, z.2)) / ((1 - η) * T.X (K.o, K.o) + η * T.X (K.o, z.2)) - a) * ((1 - η) * T.X (K.o, K.o) + η * T.X (K.o, z.2)) ^ r) - (T.X z - (1 - r) * (T.X (z.1, K.o) * T.X (K.o, z.2)) - r * (a * T.X (K.o, z.2)) + (η⁻¹ - r) * (T.X (z.1, K.o) - a))| ≤ …
  have hx := hB T z; have hy := hB T (z.1, K.o); have b0 := (T.bd (K.o, z.2)).1
  --> hx : |T.X z| ≤ B;  hy : |T.X (z.1, K.o)| ≤ B;  b0 : 0 < T.X (K.o, z.2)
  have hb : |T.X (K.o, z.2) - 1| ≤ B + 1 := by grw [abs_sub, hB, abs_one]
  rw [T.l.one, show (1 - η) * 1 + η * T.X (K.o, z.2) = 1 + η * (T.X (K.o, z.2) - 1) by ring]
  --> ⊢ |η⁻¹ * ((… / (1 + η * (T.X (K.o, z.2) - 1)) - a) * (1 + η * (T.X (K.o, z.2) - 1)) ^ r) - …| ≤ …
  generalize T.X z = x, T.X (z.1, K.o) = y, T.X (K.o, z.2) = b at *
  --> x y b : ℝ;  hx : |x| ≤ B;  hy : |y| ≤ B;  b0 : 0 < b;  hb : |b - 1| ≤ B + 1
  --> ⊢ |η⁻¹ * ((((1 - η) * y + η * x) / (1 + η * (b - 1)) - a) * (1 + η * (b - 1)) ^ r) - (x - (1 - r) * (y * b) - r * (a * b) + (η⁻¹ - r) * (y - a))| ≤ …
  specialize h1 _ hb; specialize h2 _ hb
  --> h2 : |((1 + η * (b - 1)) ^ r - 1) / η - r * (b - 1)| ≤ ε
  --> h1 : |((1 + η * (b - 1)) ^ (r - 1) - 1) / η - (r - 1) * (b - 1)| ≤ ε
  have D0 : 0 < 1 + η * (b - 1) := by nlinarith
  generalize 1 + η * (b - 1) = D at *
  --> D : ℝ;  h2 : |(D ^ r - 1) / η - r * (b - 1)| ≤ ε
  --> h1 : |(D ^ (r - 1) - 1) / η - (r - 1) * (b - 1)| ≤ ε;  D0 : 0 < D
  --> ⊢ |η⁻¹ * ((((1 - η) * y + η * x) / D - a) * D ^ r) - …| ≤ …
  calc _ = |(y + η * (x - y)) * ((D ^ (r - 1) - 1) / η - (r - 1) * (b - 1)) - a * ((D ^ r - 1) / η - r * (b - 1)) +
        η * (x - y) * (r - 1) * (b - 1)| := by rw [rpow_sub_one D0.ne']; congr 1; field_simp; /-> ⊢ ((1 - η) * y + η * x - D * a) * D ^ r - D * (η * (x - y * (1 - r) * b - a * r * b) + (1 - η * r) * (y - a)) = (y + η * (x - y)) * (D ^ r - D - η * D * (r - 1) * (b - 1)) - D * a * (D ^ r - 1 - η * r * (b - 1)) + η ^ 2 * D * (x - y) * (r - 1) * (b - 1) -/ ring
    _ ≤ (B + 1 * (B + B)) * ε + B * ε + ε * (B + B) * |r - 1| * (B + 1) := by
      have e (t) (h : η ≤ t) : |η * (x - y)| ≤ t * (B + B) := by grw [abs_mul, abs_sub, hx, hy, abs_of_pos h0, h]
      grw [abs_add_le, abs_sub, abs_mul, abs_mul, abs_mul, abs_mul, h1, h2, hb, ha, e _ h4, abs_add_le, e _ h3, hy]
    _ = _ := by ring

theorem slope (K : Ker Δ) {x : ℝ} (r0 : 0 < r) (r1 : r < 1) (h0 : K.R⁻¹ ≤ x) (h1 : x ≤ K.R + 1) :
    |r * x ^ (r - 1) - 1| ≤ 2 * K.R * (1 - r) := by
  have x0 := (inv_pos.2 K.R0).trans_le h0
  --> x0 : 0 < x
  have t0 := sub_pos.2 r1
  --> t0 : 0 < 1 - r
  have h2 := rpow_tan t0.le (by linarith) one_pos x0.le
  --> h2 : x ^ (1 - r) ≤ 1 ^ (1 - r) + (1 - r) * 1 ^ (1 - r - 1) * (x - 1)
  have h3 := rpow_tan t0.le (by linarith) one_pos (inv_pos.2 x0).le
  --> h3 : x⁻¹ ^ (1 - r) ≤ 1 ^ (1 - r) + (1 - r) * 1 ^ (1 - r - 1) * (x⁻¹ - 1)
  rw [← rpow_neg_eq_inv_rpow, neg_sub] at h3
  --> h3 : x ^ (r - 1) ≤ 1 ^ (1 - r) + (1 - r) * 1 ^ (1 - r - 1) * (x⁻¹ - 1)
  grw [inv_le_of_inv_le₀ K.R0 h0] at h3
  --> h3 : x ^ (r - 1) ≤ 1 ^ (1 - r) + (1 - r) * 1 ^ (1 - r - 1) * (K.R - 1)
  simp only [one_rpow, rpow_def_of_pos x0] at *
  --> h2 : rexp (log x * (1 - r)) ≤ 1 + (1 - r) * 1 * (x - 1)
  --> h3 : rexp (log x * (r - 1)) ≤ 1 + (1 - r) * 1 * (K.R - 1)
  --> ⊢ |r * rexp (log x * (r - 1)) - 1| ≤ 2 * K.R * (1 - r)
  have h4 : 1 - K.R * (1 - r) ≤ exp (log x * (r - 1)) := by
    nlinarith [add_one_le_exp (log x * (r - 1)), add_one_le_exp (log x * (1 - r))]
  have h5 := le_mul_of_one_le_left t0.le K.R1
  --> h5 : 1 - r ≤ K.R * (1 - r)
  rw [abs_le]; /-> ⊢ -(2 * K.R * (1 - r)) ≤ r * rexp (log x * (r - 1)) - 1 ∧ r * rexp (log x * (r - 1)) - 1 ≤ 2 * K.R * (1 - r) -/ constructor <;> nlinarith [exp_pos (log x * (r - 1))]

def Net (K : Ker Δ) (ε : ℝ) (F : Finset Δ) : Prop := ∀ f, ∃ g ∈ F, ∀ p ∈ Ioc 0 1, ∀ X, K.St p X → |X f - X g| ≤ ε

theorem side (hp : p ∈ Ioc 0 1) (r0 : 0 < r) (r1 : r < 1) (hε : 0 < ε) (hF : K.Net ε F) (Q : Pr Ω) {X : Ω → Δ → ℝ}
    (h : ∀ x, K.St p (X x)) : ∃ (e : Ω → ℝ) (v q : ℝ), 0 ≤ v ∧ 0 ≤ q ∧ q ≤ F.card * K.R ^ 2 ∧
    (∀ x f, 1 * X x f ≤ 1 * Q (X · f) + e x) ∧ (∀ f, 1 * Q (X · f) ^ r ≤ 1 * Q (X · f ^ r) + 2 * K.R * (1 - r) * Q e) ∧
    Q e = 3 * ε + v ∧ ∑ f ∈ F, Q (X · f ^ 2) = q + ε * v ∧ ∑ f ∈ F, Q (X · f ^ r) ^ 2 ≤ q + F.card * (2 * K.R * (1 - r)) := by
  have ha := K.st_mix Q h
  --> ha : K.St p fun f => Q.ms fun x => X x f
  let V (x) := ∑ f ∈ F, (X x f - Q (X · f)) ^ 2
  have he (x f) : |X x f - Q (X · f)| ≤ 3 * ε + V x / ε := by
    obtain ⟨g, hg, H⟩ := hF f
    --> g : Δ;  hg : g ∈ F;  H : ∀ p ∈ Ioc 0 1, ∀ (X : Δ → ℝ), K.St p X → |X f - X g| ≤ ε
    grw [abs_sub_le _ (X x g), H p hp _ (h x), abs_sub_le _ (Q (X · g)), abs_sub_comm (Q _), H p hp _ ha,
      ← show (X x g - Q (X · g)) ^ 2 ≤ V x from F.single_le_sum (fun f _ => sq_nonneg (X x f - Q (X · f))) hg, ← sq_abs]
    --> ⊢ ε + (|X x g - Q.ms fun x => X x g| + ε) ≤ 3 * ε + |X x g - Q.ms fun x => X x g| ^ 2 / ε
    field_simp; /-> ⊢ ε * (ε + (|X x g - Q.ms fun x => X x g| + ε)) ≤ ε ^ 2 * 3 + |X x g - Q.ms fun x => X x g| ^ 2 -/ nlinarith [sq_nonneg (|X x g - Q (X · g)| - ε / 2)]
  refine ⟨fun x => 3 * ε + V x / ε, Q V / ε, ∑ f ∈ F, Q (X · f) ^ 2, div_nonneg (Q.ge fun _ => by positivity) hε.le,
    by positivity, ?_, fun x f => by linarith [le_of_abs_le (he x f)], fun f => ?_, by simp, ?_, ?_⟩
  --> ⊢ ∑ f ∈ F, (Q.ms fun x => X x f) ^ 2 ≤ ↑F.card * K.R ^ 2
  · simpa using F.sum_le_sum fun f _ => pow_le_pow_left₀ (ha.bd hp f).1.le (ha.bd hp f).2.2 2
  --> f : Δ
  --> ⊢ 1 * (Q.ms fun x => X x f) ^ r ≤ (1 * Q.ms fun x => X x f ^ r) + 2 * K.R * (1 - r) * Q.ms fun x => 3 * ε + V x / ε
  · refine (Q.ge (g := fun x => X x f ^ r + (Q (X · f) - X x f) + 2 * K.R * (1 - r) * (3 * ε + V x / ε)) fun x => ?_).trans (by simp)
    --> x : Ω
    --> ⊢ 1 * (Q.ms fun x => X x f) ^ r ≤ X x f ^ r + ((Q.ms fun x => X x f) - X x f) + 2 * K.R * (1 - r) * (3 * ε + V x / ε)
    obtain ⟨h0, h1, h2⟩ := (h x).bd hp f
    --> h0 : 0 < X x f;  h1 : K.R⁻¹ ≤ X x f;  h2 : X x f ≤ K.R
    have := mul_le_mul_of_nonneg' (K.slope r0 r1 h1 (by linarith)) (he x f) (abs_nonneg _) (by nlinarith [K.R0])
    --> this : |r * X x f ^ (r - 1) - 1| * |X x f - Q.ms fun x => X x f| ≤ 2 * K.R * (1 - r) * (3 * ε + V x / ε)
    rw [← abs_mul] at this
    --> this : |(r * X x f ^ (r - 1) - 1) * (X x f - Q.ms fun x => X x f)| ≤ 2 * K.R * (1 - r) * (3 * ε + V x / ε)
    linarith [neg_le_of_abs_le this, rpow_tan r0.le r1.le h0 (ha.bd hp f).1.le]
  --> ⊢ (∑ f ∈ F, Q.ms fun x => X x f ^ 2) = ∑ f ∈ F, (Q.ms fun x => X x f) ^ 2 + ε * (Q.ms V / ε)
  · have e (f) := Q.var (g := (X · f)) fun _ => one_pos
    --> e : ∀ (f : Δ), (Q.ms fun x => (X x f - ((Q.ms fun x => X x f) / Q.ms fun x => 1) * 1) ^ 2 / 1) = (Q.ms fun x => X x f ^ 2 / 1) - (Q.ms fun x => X x f) ^ 2 / Q.ms fun x => 1
    simp at e; /-> e : ∀ (f : Δ), (Q.ms fun x => (X x f - Q.ms fun x => X x f) ^ 2) = (Q.ms fun x => X x f ^ 2) - (Q.ms fun x => X x f) ^ 2 -/ simp [V, e, mul_div_cancel₀ _ hε.ne']
  --> ⊢ ∑ f ∈ F, (Q.ms fun x => X x f ^ r) ^ 2 ≤ ∑ f ∈ F, (Q.ms fun x => X x f) ^ 2 + ↑F.card * (2 * K.R * (1 - r))
  · rw [← nsmul_eq_mul, ← F.sum_const, ← F.sum_add_distrib]
    --> ⊢ ∑ f ∈ F, (Q.ms fun x => X x f ^ r) ^ 2 ≤ ∑ x ∈ F, ((Q.ms fun x_1 => X x_1 x) ^ 2 + 2 * K.R * (1 - r))
    refine F.sum_le_sum fun f _ => ?_
    --> f : Δ;  x✝ : f ∈ F  ⊢ (Q.ms fun x => X x f ^ r) ^ 2 ≤ (Q.ms fun x => X x f) ^ 2 + 2 * K.R * (1 - r)
    have h1 := Q.mono fun x => rpow_tan r0.le r1.le one_pos ((h x).bd hp f).1.le
    --> h1 : (Q.ms fun x => X x f ^ r) ≤ Q.ms fun x => 1 ^ r + r * 1 ^ (r - 1) * (X x f - 1)
    have h2 := Q.pos fun x => rpow_pos_of_pos ((h x).bd hp f).1 r
    --> h2 : 0 < Q.ms fun x => X x f ^ r
    obtain ⟨h3, -, h4⟩ := ha.bd hp f
    --> h3 : 0 < Q.ms fun x => X x f;  h4 : (Q.ms fun x => X x f) ≤ K.R
    simp at h1
    --> h1 : (Q.ms fun x => X x f ^ r) ≤ 1 + r * ((Q.ms fun x => X x f) - 1)
    have h5 : Q (X · f ^ r) ≤ K.R := by nlinarith [K.R1]
    have h6 : Q (X · f ^ r) ≤ Q (X · f) + (1 - r) := by nlinarith
    nlinarith

def psi (K : Ker Δ) (F : Finset Δ) (l c : ℝ) (Λ : Ms (Δ × Δ)) (T : Δ × Δ → ℝ) (w : ℝ) : ℝ :=
  Λ T + c * w - l * (∑ f ∈ F, T (f, K.o) ^ 2 / w + ∑ f ∈ F, T (K.o, f) ^ 2 / w)

theorem psi_div (T : Δ × Δ → ℝ) {w : ℝ} (h : 0 < w) : K.psi F l c Λ (T · / w) 1 = K.psi F l c Λ T w / w := by
  simp only [psi, ms_div, div_pow, ← F.sum_div]; /-> ⊢ Λ T / w + c * 1 - l * ((∑ i ∈ F, T (i, K.o) ^ 2) / w ^ 2 / 1 + (∑ i ∈ F, T (K.o, i) ^ 2) / w ^ 2 / 1) = (Λ T + c * w - l * ((∑ i ∈ F, T (i, K.o) ^ 2) / w + (∑ i ∈ F, T (K.o, i) ^ 2) / w)) / w -/ field_simp

theorem psi_mix (Q : Pr Ω) (T : Ω → Δ × Δ → ℝ) {w : Ω → ℝ} (h : ∀ x, 0 < w x) (l0 : 0 ≤ l) :
    Q (fun x => K.psi F l c Λ (T x) (w x)) ≤ K.psi F l c Λ (fun z => Q (T · z)) (Q w) := by
  simp only [psi, ms_add, ms_sub, ms_mul, ms_sum, ms_comm Q.ms]
  --> ⊢ (Λ fun y => Q.ms fun x => T x y) + c * Q.ms w - l * ((∑ i ∈ F, Q.ms fun x => T x (i, K.o) ^ 2 / w x) + ∑ i ∈ F, Q.ms fun x => T x (K.o, i) ^ 2 / w x) ≤ (Λ fun y => Q.ms fun x => T x y) + c * Q.ms w - l * (∑ x ∈ F, (Q.ms fun x_1 => T x_1 (x, K.o)) ^ 2 / Q.ms w + ∑ x ∈ F, (Q.ms fun x_1 => T x_1 (K.o, x)) ^ 2 / Q.ms w)
  gcongr with f <;> exact Q.cs h

def Cor (K : Ker Δ) (p r : ℝ) (Ψ Ψ' : (Δ × Δ → ℝ) → ℝ → ℝ) (S : Finset (ℝ≥0 × Δ × Pr Δ)) (C : ℝ) : Prop :=
  ∀ Q : Pr (K.Two p), ∃ g : K.Two p → ℝ, (∀ T, ∀ E ≥ 0, E ^ r ≤ g T + 2 * max (E - Ψ T.X 1) 0) ∧
    Q g ≤ Ψ' (fun z => Q (·.X z ^ r)) 1 + C * ∑ i ∈ S, cov r Q i ^ 2

theorem core (hp : p ∈ Ioc 0 1) (r0 : 0 < r) (r1 : r < 1) (hε : 0 < ε) (e1 : ε ≤ 1) (hF : K.Net ε F) (hr : 4 * K.R * (1 - r) ≤ 1)
    (l1 : l * ε = 8 * K.R * (1 - r)) (l2 : l * F.card ≤ ε) (hc : 42 * K.R ^ 2 * ε ≤ c) (h : K.Good p ((1 - r) * ε) Λ)
    (h' : K.Good (p * r) ((1 - r) * ε) Λ') : ∃ S, ∃ C > 0, K.Cor p r (K.psi F l c Λ) (K.psi F l (c * (1 + 3 * K.R * (1 - r))) Λ') S C := by
  have t0 := sub_pos.2 r1
  --> t0 : 0 < 1 - r
  have d0 := mul_pos t0 hε
  --> d0 : 0 < (1 - r) * ε
  have R0 := K.R0; have R1 := K.R1; have z : (0 : ℝ) ≤ 1 := zero_le_one
  --> R0 : 0 < K.R;  R1 : 1 ≤ K.R
  obtain ⟨C, C0, h1⟩ := App.sq (cov_one (K := K) (p := p) r0) Λ' d0
  --> C : ℝ;  C0 : C > 0
  --> h1 : ∀ᶠ (S : Finset (ℝ≥0 × Δ × Pr Δ)) in atTop, ∀ (x : Pr (K.Two p)), (Λ' fun x_1 => ((x.ms fun x => x.X (x_1.1, K.o) ^ r) * x.ms fun x => x.X (K.o, x_1.2) ^ r) - x.ms fun x => x.X x_1 ^ r) ≤ (1 - r) * ε + C * ∑ i ∈ S, cov r x i ^ 2
  obtain ⟨D, D0, h2⟩ := App.sq (cov_two (K := K) (p := p) r) Λ d0
  --> D : ℝ;  D0 : D > 0
  --> h2 : ∀ᶠ (S : Finset (ℝ≥0 × Δ × Pr Δ)) in atTop, ∀ (x : Pr (K.Two p)), (Λ fun x_1 => ((x.ms fun x => x.X x_1) - (1 - r) * x.ms fun T => T.X (x_1.1, K.o) * T.X (K.o, x_1.2)) - r * ((x.ms fun x => x.X (x_1.1, K.o)) * x.ms fun x => x.X (K.o, x_1.2))) ≤ (1 - r) * ε + D * ∑ i ∈ S, cov r x i ^ 2
  obtain ⟨S, h1, h2⟩ := (h1.and h2).exists
  --> S : Finset (ℝ≥0 × Δ × Pr Δ)
  --> h1 : ∀ (x : Pr (K.Two p)), (Λ' fun x_1 => ((x.ms fun x => x.X (x_1.1, K.o) ^ r) * x.ms fun x => x.X (K.o, x_1.2) ^ r) - x.ms fun x => x.X x_1 ^ r) ≤ (1 - r) * ε + C * ∑ i ∈ S, cov r x i ^ 2
  --> h2 : ∀ (x : Pr (K.Two p)), (Λ fun x_1 => ((x.ms fun x => x.X x_1) - (1 - r) * x.ms fun T => T.X (x_1.1, K.o) * T.X (K.o, x_1.2)) - r * ((x.ms fun x => x.X (x_1.1, K.o)) * x.ms fun x => x.X (K.o, x_1.2))) ≤ (1 - r) * ε + D * ∑ i ∈ S, cov r x i ^ 2
  refine ⟨S, C + 2 * D, by positivity, fun Q => ?_⟩
  --> Q : Pr (K.Two p)
  --> ⊢ ∃ g, (∀ (T : K.Two p), ∀ E ≥ 0, E ^ r ≤ g T + 2 * max (E - K.psi F l c Λ T.X 1) 0) ∧ Q.ms g ≤ K.psi F l (c * (1 + 3 * K.R * (1 - r))) Λ' (fun z => Q.ms fun x => x.X z ^ r) 1 + (C + 2 * D) * ∑ i ∈ S, cov r Q i ^ 2
  obtain ⟨e, v, q, v0, q0, q1, a1, a2, a3, a4, a5⟩ := side hp r0 r1 hε hF Q Two.l
  --> e : K.Two p → ℝ;  v q : ℝ;  v0 : 0 ≤ v;  q0 : 0 ≤ q;  q1 : q ≤ ↑F.card * K.R ^ 2
  --> a1 : ∀ (x : K.Two p) (f : Δ), 1 * x.X (f, K.o) ≤ (1 * Q.ms fun x => x.X (f, K.o)) + e x
  --> a2 : ∀ (f : Δ), 1 * (Q.ms fun x => x.X (f, K.o)) ^ r ≤ (1 * Q.ms fun x => x.X (f, K.o) ^ r) + 2 * K.R * (1 - r) * Q.ms e
  --> a3 : Q.ms e = 3 * ε + v;  a4 : (∑ f ∈ F, Q.ms fun x => x.X (f, K.o) ^ 2) = q + ε * v
  --> a5 : ∑ f ∈ F, (Q.ms fun x => x.X (f, K.o) ^ r) ^ 2 ≤ q + ↑F.card * (2 * K.R * (1 - r))
  obtain ⟨e', v', q', v0', q0', q1', b1, b2, b3, b4, b5⟩ := side hp r0 r1 hε hF Q Two.r
  --> e' : K.Two p → ℝ;  v' q' : ℝ;  v0' : 0 ≤ v';  q0' : 0 ≤ q';  q1' : q' ≤ ↑F.card * K.R ^ 2
  --> b1 : ∀ (x : K.Two p) (f : Δ), 1 * x.X (K.o, f) ≤ (1 * Q.ms fun x => x.X (K.o, f)) + e' x
  --> b2 : ∀ (f : Δ), 1 * (Q.ms fun x => x.X (K.o, f)) ^ r ≤ (1 * Q.ms fun x => x.X (K.o, f) ^ r) + 2 * K.R * (1 - r) * Q.ms e'
  --> b3 : Q.ms e' = 3 * ε + v';  b4 : (∑ f ∈ F, Q.ms fun x => x.X (K.o, f) ^ 2) = q' + ε * v'
  --> b5 : ∑ f ∈ F, (Q.ms fun x => x.X (K.o, f) ^ r) ^ 2 ≤ q' + ↑F.card * (2 * K.R * (1 - r))
  have a := K.st_mix Q Two.l; have b := K.st_mix Q Two.r
  --> a : K.St p fun f => Q.ms fun x => x.X (f, K.o);  b : K.St p fun f => Q.ms fun x => x.X (K.o, f)
  have a' := K.st_mix Q (·.l.pow hp r0 r1)
  --> a' : K.St (p * r) fun f => Q.ms fun x => x.X (f, K.o) ^ r
  have h3 := h.mink h' hp r0 r1 d0.le a b
  --> h3 : (bi Λ (fun f => Q.ms fun x => x.X (f, K.o)) fun f => Q.ms fun x => x.X (K.o, f)) ^ r ≤ (bi Λ' (fun x => (Q.ms fun x_1 => x_1.X (x, K.o)) ^ r) fun x => (Q.ms fun x_1 => x_1.X (K.o, x)) ^ r) + K.R * ((1 - r) * ε)
  have h4 := h'.cmp (a.pow hp r0 r1) a' (b.pow hp r0 r1) z z a2
  --> h4 : (1 * bi Λ' (fun x => (Q.ms fun x_1 => x_1.X (x, K.o)) ^ r) fun x => (Q.ms fun x_1 => x_1.X (K.o, x)) ^ r) ≤ (1 * bi Λ' (fun f => Q.ms fun x => x.X (f, K.o) ^ r) fun x => (Q.ms fun x_1 => x_1.X (K.o, x)) ^ r) + 2 * K.R * (1 - r) * Q.ms e + 1 * ((1 - r) * ε)
  have h5 := h'.cmp' (b.pow hp r0 r1) (K.st_mix Q (·.r.pow hp r0 r1)) a' z z b2
  --> h5 : (1 * bi Λ' (fun f => Q.ms fun x => x.X (f, K.o) ^ r) fun x => (Q.ms fun x_1 => x_1.X (K.o, x)) ^ r) ≤ (1 * bi Λ' (fun f => Q.ms fun x => x.X (f, K.o) ^ r) fun f => Q.ms fun x => x.X (K.o, f) ^ r) + 2 * K.R * (1 - r) * Q.ms e' + 1 * ((1 - r) * ε)
  have h6 := Q.mono fun T => h.cmp T.l a T.r z z (a1 T)
  --> h6 : (Q.ms fun T => 1 * bi Λ (fun f => T.X (f, K.o)) fun f => T.X (K.o, f)) ≤ Q.ms fun T => (1 * bi Λ (fun f => Q.ms fun x => x.X (f, K.o)) fun f => T.X (K.o, f)) + e T + 1 * ((1 - r) * ε)
  have h7 := Q.mono fun T => h.cmp' T.r b a z z (b1 T)
  --> h7 : (Q.ms fun T => 1 * bi Λ (fun f => Q.ms fun x => x.X (f, K.o)) fun f => T.X (K.o, f)) ≤ Q.ms fun T => (1 * bi Λ (fun f => Q.ms fun x => x.X (f, K.o)) fun f => Q.ms fun x => x.X (K.o, f)) + e' T + 1 * ((1 - r) * ε)
  obtain ⟨x1, x2⟩ := h.bd hp a b
  --> x1 : K.R⁻¹ ≤ bi Λ (fun f => Q.ms fun x => x.X (f, K.o)) fun f => Q.ms fun x => x.X (K.o, f)
  --> x2 : (bi Λ (fun f => Q.ms fun x => x.X (f, K.o)) fun f => Q.ms fun x => x.X (K.o, f)) ≤ K.R + (1 - r) * ε
  have x0 := (inv_pos.2 R0).trans_le x1
  --> x0 : 0 < bi Λ (fun f => Q.ms fun x => x.X (f, K.o)) fun f => Q.ms fun x => x.X (K.o, f)
  have hs := abs_le.1 (K.slope r0 r1 x1 (x2.trans (by gcongr; /-> ⊢ (1 - r) * ε ≤ 1 -/ exact mul_le_one₀ (by linarith) hε.le e1)))
  --> hs : -(2 * K.R * (1 - r)) ≤ r * (bi Λ (fun f => Q.ms fun x => x.X (f, K.o)) fun f => Q.ms fun x => x.X (K.o, f)) ^ (r - 1) - 1 ∧ r * (bi Λ (fun f => Q.ms fun x => x.X (f, K.o)) fun f => Q.ms fun x => x.X (K.o, f)) ^ (r - 1) - 1 ≤ 2 * K.R * (1 - r)
  have ht (E) := rpow_tan (y := E) r0.le r1.le x0
  --> ht : ∀ (E : ℝ), 0 ≤ E → E ^ r ≤ (bi Λ (fun f => Q.ms fun x => x.X (f, K.o)) fun f => Q.ms fun x => x.X (K.o, f)) ^ r + r * (bi Λ (fun f => Q.ms fun x => x.X (f, K.o)) fun f => Q.ms fun x => x.X (K.o, f)) ^ (r - 1) * (E - bi Λ (fun f => Q.ms fun x => x.X (f, K.o)) fun f => Q.ms fun x => x.X (K.o, f))
  specialize h1 Q; specialize h2 Q
  --> h2 : (Λ fun x => ((Q.ms fun x_1 => x_1.X x) - (1 - r) * Q.ms fun T => T.X (x.1, K.o) * T.X (K.o, x.2)) - r * ((Q.ms fun x_1 => x_1.X (x.1, K.o)) * Q.ms fun x_1 => x_1.X (K.o, x.2))) ≤ (1 - r) * ε + D * ∑ i ∈ S, cov r Q i ^ 2
  --> h1 : (Λ' fun x => ((Q.ms fun x_1 => x_1.X (x.1, K.o) ^ r) * Q.ms fun x_1 => x_1.X (K.o, x.2) ^ r) - Q.ms fun x_1 => x_1.X x ^ r) ≤ (1 - r) * ε + C * ∑ i ∈ S, cov r Q i ^ 2
  simp only [ms_add, ms_sub, ms_mul, Pr.const, a3, b3, ← ms_comm Q.ms Λ] at h1 h2 h4 h5 h6 h7
  --> h1 : ((Λ' fun x => … * …) - Λ' fun x => Q.ms fun x_1 => x_1.X x ^ r) ≤ …
  --> h2 : (((Q.ms fun x => Λ x.X) - (1 - r) * Q.ms fun x => Λ fun y => x.X (y.1, K.o) * x.X (K.o, y.2)) - r * Λ fun x => (Q.ms fun x_1 => x_1.X (x.1, K.o)) * Q.ms fun x_1 => x_1.X (K.o, x.2)) ≤ …
  --> h4 : … ≤ … + 2 * K.R * (1 - r) * (3 * ε + v) + 1 * ((1 - r) * ε)
  --> h5 : … ≤ … + 2 * K.R * (1 - r) * (3 * ε + v') + 1 * ((1 - r) * ε)
  --> h6 : (1 * Q.ms fun x => bi Λ (fun f => x.X (f, K.o)) fun f => x.X (K.o, f)) ≤ (1 * Q.ms fun x => bi Λ … fun f => x.X (K.o, f)) + (3 * ε + v) + 1 * ((1 - r) * ε)
  --> h7 : (1 * Q.ms fun x => bi Λ … fun f => x.X (K.o, f)) ≤ … + (3 * ε + v') + 1 * ((1 - r) * ε)
  rw [← bi.eq_1 Λ (fun f => Q (·.X (f, K.o))) fun f => Q (·.X (K.o, f))] at h2
  --> h2 : (… - r * bi Λ (fun f => Q.ms fun x => x.X (f, K.o)) fun f => Q.ms fun x => x.X (K.o, f)) ≤ …
  generalize bi Λ (fun f => Q (·.X (f, K.o))) _ = x at *
  --> x : ℝ
  --> h3 : x ^ r ≤ (bi Λ' (fun x => (Q.ms fun x_1 => x_1.X (x, K.o)) ^ r) fun x => (Q.ms fun x_1 => x_1.X (K.o, x)) ^ r) + K.R * ((1 - r) * ε)
  --> x1 : K.R⁻¹ ≤ x;  x2 : x ≤ K.R + (1 - r) * ε;  x0 : 0 < x
  --> hs : -(2 * K.R * (1 - r)) ≤ r * x ^ (r - 1) - 1 ∧ r * x ^ (r - 1) - 1 ≤ 2 * K.R * (1 - r)
  --> ht : ∀ (E : ℝ), 0 ≤ E → E ^ r ≤ x ^ r + r * x ^ (r - 1) * (E - x)
  --> h2 : ((Q.ms fun x => Λ x.X) - (1 - r) * Q.ms fun x => Λ fun y => x.X (y.1, K.o) * x.X (K.o, y.2)) - r * x ≤ (1 - r) * ε + D * ∑ i ∈ S, cov r Q i ^ 2
  --> h7 : … ≤ 1 * x + (3 * ε + v') + 1 * ((1 - r) * ε)
  generalize r * x ^ (r - 1) = s at *
  --> s : ℝ;  hs : -(2 * K.R * (1 - r)) ≤ s - 1 ∧ s - 1 ≤ 2 * K.R * (1 - r)
  --> ht : ∀ (E : ℝ), 0 ≤ E → E ^ r ≤ x ^ r + s * (E - x)
  have s0 : 0 ≤ s := by linarith
  have s2 : s ≤ 2 := by linarith
  refine ⟨fun T => x ^ r + s * (K.psi F l c Λ T.X 1 - x), fun T E E0 => by grw [ht E E0, ← s2, ← le_max_left]; linarith, ?_⟩
  --> ⊢ (Q.ms fun T => x ^ r + s * (K.psi F l c Λ T.X 1 - x)) ≤ …
  simp only [psi, ms_add, ms_sub, ms_mul, ms_sum, Pr.const, div_one, a4, b4, bi] at h3 h4 h5 h6 h7 ⊢
  --> h4 : (1 * Λ' fun z => (Q.ms fun x => x.X (z.1, K.o)) ^ r * (Q.ms fun x => x.X (K.o, z.2)) ^ r) ≤ (1 * Λ' fun z => (Q.ms fun x => x.X (z.1, K.o) ^ r) * (Q.ms fun x => x.X (K.o, z.2)) ^ r) + 2 * K.R * (1 - r) * (3 * ε + v) + 1 * ((1 - r) * ε)
  --> h5 : (1 * Λ' fun z => (Q.ms fun x => x.X (z.1, K.o) ^ r) * (Q.ms fun x => x.X (K.o, z.2)) ^ r) ≤ (1 * Λ' fun z => (Q.ms fun x => x.X (z.1, K.o) ^ r) * Q.ms fun x => x.X (K.o, z.2) ^ r) + 2 * K.R * (1 - r) * (3 * ε + v') + 1 * ((1 - r) * ε)
  --> h6 : (1 * Q.ms fun x => Λ fun z => x.X (z.1, K.o) * x.X (K.o, z.2)) ≤ (1 * Q.ms fun x => Λ fun z => (Q.ms fun x => x.X (z.1, K.o)) * x.X (K.o, z.2)) + (3 * ε + v) + 1 * ((1 - r) * ε)
  --> h3 : x ^ r ≤ (Λ' fun z => (Q.ms fun x => x.X (z.1, K.o)) ^ r * (Q.ms fun x => x.X (K.o, z.2)) ^ r) + K.R * ((1 - r) * ε)
  --> h7 : (1 * Q.ms fun x => Λ fun z => (Q.ms fun x => x.X (z.1, K.o)) * x.X (K.o, z.2)) ≤ …
  --> ⊢ x ^ r + s * ((Q.ms fun x => Λ x.X) + c * 1 - l * (q + ε * v + (q' + ε * v')) - x) ≤ (Λ' fun z => Q.ms fun x => x.X z ^ r) + c * (1 + 3 * K.R * (1 - r)) * 1 - l * (∑ x ∈ F, (Q.ms fun x_1 => x_1.X (x, K.o) ^ r) ^ 2 + ∑ x ∈ F, (Q.ms fun x_1 => x_1.X (K.o, x) ^ r) ^ 2) + …
  have l0 : 0 < l := pos_of_mul_pos_left (l1 ▸ by positivity) hε.le
  have c0 : 0 ≤ c := le_trans (by positivity) hc
  have k1 : Q (Λ ·.X) - x ≤ (1 - r) * (9 * ε + v + v') + D * ∑ i ∈ S, cov r Q i ^ 2 := by
    linear_combination h2 + (1 - r) * (h6 + h7) + 2 * r * d0
  have k2 := (mul_le_mul_of_nonneg_left k1 s0).trans (mul_le_mul_of_nonneg_right s2 (by positivity))
  --> k2 : s * ((Q.ms fun x => Λ x.X) - x) ≤ 2 * ((1 - r) * (9 * ε + v + v') + D * ∑ i ∈ S, cov r Q i ^ 2)
  have R3 : K.R ≤ K.R ^ 3 := le_self_pow₀ R1 (by simp)
  have s1 : 1 ≤ 2 * s := by linarith only [hs, hr]
  linear_combination h1 + h3 + h4 + h5 + k2 + c * hs.2 + l * (q + q') * hs.1 + l * (a5 + b5) - s * (v + v') * l1 +
    (1 - r) * ((v + v') * (4 * K.R * s1 + 2 * R1) + K.R * (hc + 2 * l * (q1 + q1') + (4 * K.R ^ 2 + 4) * l2) + ε * (21 * R1 + 38 * R3))

end Ker
end
end L

end

section -- L.Sys


/-! Systems in which each vertex violates the edge inequality with few of the waiting labels. -/
namespace L
open Real Set Filter Topology
open scoped Classical NNReal
noncomputable section

variable {Δ V α β : Type} {K : Ker Δ} {p r ε c l C D : ℝ} {F : Finset Δ} {Λ : Ms (Δ × Δ)} {pu : Δ → α} {pu' : Δ → β} {wt : α} {wt' : β}
  {k : β → Pr α} {y y' : Multiset (V × α) → ℝ} {e e' : V → Multiset (V × α) → ℝ}

def lift (k : β → Pr α) (A : Multiset (V × β)) : Pr (Multiset (V × α)) := av (fun x => (k x.2).map (x.1, ·)) A 0

@[simp] theorem lift_cons (x : V × β) (A g) : lift k (x ::ₘ A) g = k x.2 fun t => lift k A fun B => g ((x.1, t) ::ₘ B) :=
  av_cons ..

def Few (wt : α) (e : V → Multiset (V × α) → ℝ) (y : Multiset (V × α) → ℝ) : Prop :=
  ∀ A, pick (fun x B => if x.2 = wt then max (e x.1 B) 0 else 0) A ≤ y A

theorem Few.mul (h : Few wt e y) (w : Multiset (V × α) → ℝ) (w0 : ∀ A, 0 ≤ w A)
    (h1 : ∀ v B, e' v B ≤ w ((v, wt) ::ₘ B) * max (e v B) 0) (h2 : ∀ A, w A * y A ≤ y' A) : Few wt e' y' := fun A => by
  --> ⊢ pick (fun x B => if x.2 = wt then max (e' x.1 B) 0 else 0) A ≤ y' A
  have := w0 A
  --> this : 0 ≤ w A
  grw [← h2, ← h A, pick, pick, ← Multiset.sum_map_mul_left]
  --> ⊢ (Multiset.map (fun x => if x.2 = wt then max (e' x.1 (A.erase x)) 0 else 0) A).sum ≤ (Multiset.map (fun i => w A * if i.2 = wt then max (e i.1 (A.erase i)) 0 else 0) A).sum
  refine Multiset.sum_map_le_sum_map _ _ fun x hx => ?_
  --> x : V × α;  hx : x ∈ A
  --> ⊢ (if x.2 = wt then max (e' x.1 (A.erase x)) 0 else 0) ≤ w A * if x.2 = wt then max (e x.1 (A.erase x)) 0 else 0
  split_ifs with e
  --> h : Few wt e✝ y;  h1 : ∀ (v : V) (B : Multiset (V × α)), e' v B ≤ w ((v, wt) ::ₘ B) * max (e✝ v B) 0
  --> e : x.2 = wt  ⊢ max (e' x.1 (A.erase x)) 0 ≤ w A * max (e✝ x.1 (A.erase x)) 0
  · exact max_le ((h1 _ _).trans_eq (by rw [← e, @Multiset.cons_erase _ (_) _ _ hx])) (by positivity)
  --> h : Few wt e✝ y;  h1 : ∀ (v : V) (B : Multiset (V × α)), e' v B ≤ w ((v, wt) ::ₘ B) * max (e✝ v B) 0
  --> e : ¬x.2 = wt  ⊢ 0 ≤ w A * 0
  · simp

theorem Few.add (h : Few wt e y) (h' : Few wt e' y') : Few wt (fun v B => e v B + e' v B) fun A => y A + y' A := fun A => by
  --> ⊢ pick (fun x B => if x.2 = wt then max ((fun v B => e v B + e' v B) x.1 B) 0 else 0) A ≤ (fun A => y A + y' A) A
  dsimp only; grw [← one_mul (y' A), ← h A, ← h' A, ← pick_add]
  --> ⊢ pick (fun x B => if x.2 = wt then max (e x.1 B + e' x.1 B) 0 else 0) A ≤ pick (fun x B => (if x.2 = wt then max (e x.1 B) 0 else 0) + 1 * if x.2 = wt then max (e' x.1 B) 0 else 0) A
  exact pick_mono (by grind) A

theorem Few.lift (h : Few wt e y) (c0 : 0 ≤ c) (hk : ∀ g : α → ℝ, 0 ≤ g → g wt ≤ c * k wt' g) :
    Few wt' (fun v B => lift k B (e v)) fun A => c * lift k A y := fun A => by
  --> ⊢ pick (fun x B => if x.2 = wt' then max ((fun v B => (L.lift k B).ms (e v)) x.1 B) 0 else 0) A ≤ (fun A => c * (L.lift k A).ms y) A
  dsimp only; grw [← (L.lift k A).mono h, L.lift, av_pick, pick, pick, ← Multiset.sum_map_mul_left]
  --> ⊢ (Multiset.map (fun x => if x.2 = wt' then max ((L.lift k (A.erase x)).ms (e x.1)) 0 else 0) A).sum ≤ (Multiset.map (fun i => c * ((k i.2).map fun x => (i.1, x)).ms fun t => (av (fun x => (k x.2).map fun x_1 => (x.1, x_1)) (A.erase i) 0).ms fun B => if t.2 = wt then max (e t.1 B) 0 else 0) A).sum
  refine Multiset.sum_map_le_sum_map _ _ fun x _ => ?_
  --> x : V × β;  x✝ : x ∈ A
  --> ⊢ (if x.2 = wt' then … else 0) ≤ c * ((k x.2).map fun x_1 => (x.1, x_1)).ms fun t => (av … (A.erase x) 0).ms …
  split_ifs with e
  --> h : Few wt e✝ y;  e : x.2 = wt'
  --> ⊢ max ((L.lift k (A.erase x)).ms (e✝ x.1)) 0 ≤ c * … fun t => … fun B => if t.2 = wt then max (e✝ t.1 B) 0 else 0
  · grw [e, Pr.map_ap, ← hk _ fun _ => Pr.ge _ fun _ => by dsimp; /-> x✝ : Multiset (V × α)  ⊢ 0 ≤ if x✝¹ = wt then max (e✝ x.1 x✝) 0 else 0 -/ positivity]
    --> ⊢ … ≤ … fun B => if (x.1, wt).2 = wt then max (e✝ (x.1, wt).1 B) 0 else 0
    exact max_le (Pr.mono _ (by simp)) (Pr.ge _ (by simp))
  --> h : Few wt e✝ y;  e : ¬x.2 = wt'
  --> ⊢ 0 ≤ c * … fun t => … fun B => if t.2 = wt then max (e✝ t.1 B) 0 else 0
  · exact mul_nonneg c0 (Pr.ge _ fun _ => Pr.ge _ fun _ => by positivity)

theorem cover (a : α) (M : Finset α) : ∃ κ : Pr α, ∃ n > 0, ∀ l ∈ insert a M, ∀ g : α → ℝ, 0 ≤ g → g l ≤ n * κ g :=
  have := (M.insert_nonempty a).to_subtype
  ⟨(Pr.unif (insert a M :)).map (·.1), _, Nat.cast_pos.2 Fintype.card_pos, fun l hl g h =>
    Pr.le_unif (α := (insert a M :)) (g := (g ·)) (h ·) ⟨l, hl⟩⟩

def gain (κ : Pr α) (N W : α → ℝ) : ℝ := κ (fun x => N x ^ 2 / W x) - κ N ^ 2 / κ W

theorem gain_two (κ : Pr α) (N W : α → ℝ) (W0 : ∀ x, 0 < W x) {a b n R} (ha : ∀ g : α → ℝ, 0 ≤ g → g a ≤ n * κ g)
    (hb : ∀ g : α → ℝ, 0 ≤ g → g b ≤ n * κ g) (R0 : 0 < R) (h : W a ≤ R * W b) :
    ((N a - N b / W b * W a) / W b) ^ 2 ≤ 2 * (R + R ^ 2) * n / W b * gain κ N W := by
  rw [gain, ← κ.var W0]
  --> ⊢ ((N a - N b / W b * W a) / W b) ^ 2 ≤ 2 * (R + R ^ 2) * n / W b * κ.ms fun x => (N x - κ.ms N / κ.ms W * W x) ^ 2 / W x
  generalize κ N / κ W = ρ
  --> ρ : ℝ
  --> ⊢ ((N a - N b / W b * W a) / W b) ^ 2 ≤ 2 * (R + R ^ 2) * n / W b * κ.ms fun x => (N x - ρ * W x) ^ 2 / W x
  let g (x) := (N x - ρ * W x) ^ 2 / W x
  have g0 (x) : 0 ≤ g x := div_nonneg (sq_nonneg _) (W0 x).le
  have := W0 a; have := W0 b; have := g0 a; have := g0 b
  --> this✝² : 0 < W a;  this✝¹ : 0 < W b;  this✝ : 0 ≤ g a;  this : 0 ≤ g b
  calc _ ≤ _ + ((N a + N b / W b * W a - 2 * ρ * W a) / W b) ^ 2 := le_add_of_nonneg_right (sq_nonneg _)
    _ = 2 * (W a / W b * g a + (W a / W b) ^ 2 * g b) / W b := by simp only [g]; field_simp; /-> ⊢ (N a * W b - N b * W a) ^ 2 + (N a * W b + N b * W a - W b * W a * 2 * ρ) ^ 2 = 2 * (W b ^ 2 * (N a - W a * ρ) ^ 2 + W a ^ 2 * (N b - W b * ρ) ^ 2) -/ ring
    _ ≤ 2 * (R * (n * κ g) + R ^ 2 * (n * κ g)) / W b := by grw [(div_le_iff₀ (W0 b)).2 h, ha g g0, hb g g0]
    _ = _ := by ring

abbrev Sy (V α : Type) := Multiset (V × V) → Multiset (V × α) → ℝ

def tab (pu : Δ → α) (y : Multiset (V × α) → ℝ) (u v : V) (B : Multiset (V × α)) (z : Δ × Δ) : ℝ :=
  y ((u, pu z.1) ::ₘ (v, pu z.2) ::ₘ B)

namespace Ker

structure Ok (K : Ker Δ) (p : ℝ) (pu : Δ → α) (y : Multiset (V × α) → ℝ) : Prop where
  pos : ∀ A, 0 < y A
  ge : ∀ x A, y A ≤ K.R * y (x ::ₘ A)
  le : ∀ x A, y (x ::ₘ A) ≤ K.R * y A
  st : ∀ v A, K.St p fun f => y ((v, pu f) ::ₘ A) / y A

theorem Ok.one (h : K.Ok p pu y) (v A) : y ((v, pu K.o) ::ₘ A) = y A := eq_of_div_eq_one (h.st v A).one

theorem tilt' (Q : Pr α) {w : α → ℝ} (h : ∀ x, 0 < w x) : ∃ ν : Pr α, ∀ g : α → ℝ, ν g = Q (fun x => g x * w x) / Q w :=
  (Q.tilt h).imp fun _ e _ => by simp [e, (Q.pos h).ne']

theorem Ok.lift (h : K.Ok p pu y) (e : ∀ f, k (pu' f) = .dir (pu f)) : K.Ok p pu' (lift k · y) := by
  refine ⟨fun _ => Pr.pos _ h.pos, fun x A => ?_, fun x A => ?_, fun v A => ?_⟩ <;> simp only [lift_cons, ← ms_mul]
  --> x : V × β;  A : Multiset (V × β)
  --> ⊢ (L.lift k A).ms y ≤ (k x.2).ms fun x_1 => (L.lift k A).ms fun x_2 => K.R * y ((x.1, x_1) ::ₘ x_2)
  · exact Pr.ge _ fun _ => Pr.mono _ (h.ge _)
  --> x : V × β;  A : Multiset (V × β)
  --> ⊢ ((k x.2).ms fun t => (L.lift k A).ms fun B => y ((x.1, t) ::ₘ B)) ≤ (L.lift k A).ms fun x => K.R * y x
  · exact Pr.le _ fun _ => Pr.mono _ (h.le _)
  --> v : V;  A : Multiset (V × β)
  --> ⊢ K.St p fun f => ((k (pu' f)).ms fun t => (L.lift k A).ms fun B => y ((v, t) ::ₘ B)) / (L.lift k A).ms y
  · obtain ⟨ν, hν⟩ := tilt' (L.lift k A) h.pos
    --> ν : Pr (Multiset (V × α))
    --> hν : ∀ (g : Multiset (V × α) → ℝ), ν.ms g = ((L.lift k A).ms fun x => g x * y x) / (L.lift k A).ms y
    simpa [hν, e, (h.pos _).ne'] using K.st_mix ν (h.st v)

theorem pow_cmp (K : Ker Δ) {a b : ℝ} (r0 : 0 < r) (r1 : r < 1) (a0 : 0 < a) (b0 : 0 < b) (h : a ≤ K.R * b) : a ^ r ≤ K.R * b ^ r := by
  grw [h, mul_rpow K.R0.le b0.le, rpow_le_self_of_one_le K.R1 r1.le]

theorem Ok.pow (h : K.Ok p pu y) (hp : p ∈ Ioc 0 1) (r0 : 0 < r) (r1 : r < 1) : K.Ok (p * r) pu (y · ^ r) :=
  ⟨fun _ => rpow_pos_of_pos (h.pos _) _, fun _ _ => K.pow_cmp r0 r1 (h.pos _) (h.pos _) (h.ge _ _),
    fun _ _ => K.pow_cmp r0 r1 (h.pos _) (h.pos _) (h.le _ _), fun v A => by
    --> ⊢ K.St (p * r) fun f => y ((v, pu f) ::ₘ A) ^ r / y A ^ r
    simpa [div_rpow, (h.pos _).le] using (h.st v A).pow hp r0 r1⟩

theorem Cor.gain {c' Λ' S n} (H : K.Cor p r (K.psi F l c Λ) (K.psi F l c' Λ') S C) (C0 : 0 < C) (h : K.Ok p pu y)
    (h' : K.Ok (p * r) pu (y · ^ r)) (lab : Pr Δ → α) (hl : ∀ v μ B, y ((v, lab μ) ::ₘ B) = μ fun g => y ((v, pu g) ::ₘ B)) (κ : Pr α)
    (hκ : ∀ l ∈ insert (pu K.o) (S.image (lab ·.2.2)), ∀ g : α → ℝ, 0 ≤ g → g l ≤ n * κ g) (y0 : ∀ B, 0 < y' B) (Q : Pr _) (u v) :
    Q (fun B => y' B ^ r - 2 * y B ^ (r - 1) * max (y' B - K.psi F l c Λ (tab pu y u v B) (y B)) 0) -
      K.psi F l c' Λ' (fun z => Q (tab pu y u v · z ^ r)) (Q (y · ^ r)) ≤ C * (2 * (K.R + K.R ^ 2) * n) * ∑ i ∈ S,
      gain κ (fun l => Q.map ((v, l) ::ₘ ·) fun B => (y ((u, pu i.2.1) ::ₘ B) / y B) ^ i.1.1 * y B ^ r)
        fun l => Q.map ((v, l) ::ₘ ·) (y · ^ r) := by
  obtain ⟨ν, hν⟩ := tilt' Q h'.pos
  --> ν : Pr (Multiset (V × α))
  --> hν : ∀ (g : Multiset (V × α) → ℝ), ν.ms g = (Q.ms fun x => g x * y x ^ r) / Q.ms fun x => y x ^ r
  have W0 := Q.pos h'.pos
  --> W0 : 0 < Q.ms fun x => y x ^ r
  have R0 := K.R0
  --> R0 : 0 < K.R
  let X (B) : K.Two p := ⟨(tab pu y u v B · / y B), by simpa [tab, h.one] using h.st u ((v, pu K.o) ::ₘ B),
    by simpa [tab, h.one] using h.st v B, fun z => ⟨div_pos (h.pos _) (h.pos _), by grw [div_le_iff₀ (h.pos _), tab, h.le, h.le, mul_assoc]⟩⟩
  obtain ⟨g, g1, g2⟩ := H (ν.map X)
  --> g : K.Two p → ℝ;  g1 : ∀ (T : K.Two p), ∀ E ≥ 0, E ^ r ≤ g T + 2 * max (E - K.psi F l c Λ T.X 1) 0
  --> g2 : (ν.map X).ms g ≤ K.psi F l c' Λ' (fun z => (ν.map X).ms fun x => x.X z ^ r) 1 + C * ∑ i ∈ S, cov r (ν.map X) i ^ 2
  grw [Q.mono (g := fun B => g (X B) * y B ^ r) fun B => by
    --> B : Multiset (V × α)
    --> ⊢ y' B ^ r - 2 * y B ^ (r - 1) * max (y' B - K.psi F l c Λ (tab pu y u v B) (y B)) 0 ≤ g (X B) * y B ^ r
    have := h.pos B; have := y0 B
    --> this✝ : 0 < y B;  this : 0 < y' B
    have := g1 (X B) (y' B / y B) (by positivity)
    --> this : (y' B / y B) ^ r ≤ g (X B) + 2 * max (y' B / y B - K.psi F l c Λ (X B).X 1) 0
    grw [← sub_le_iff_le_add.2 this, psi_div _ (h.pos B), ← sub_div]
    --> ⊢ … ≤ ((y' B / y B) ^ r - 2 * max ((y' B - K.psi F l c Λ (tab pu y u v B) (y B)) / y B) 0) * y B ^ r
    nth_rw 2 [← zero_div (y B)]
    --> ⊢ … ≤ ((y' B / y B) ^ r - 2 * max … (0 / y B)) * y B ^ r
    rw [max_div_div_right, div_rpow, rpow_sub_one] <;> first | positivity | exact le_of_eq (by field_simp)]
  --> ⊢ (Q.ms fun B => g (X B) * y B ^ r) - … ≤ …
  simp only [Pr.map_ap, hν, show ∀ B z, (X B).X z ^ r * y B ^ r = tab pu y u v B z ^ r by
    simp [X, tab, div_rpow, (h.pos _).le, (h'.pos _).ne'], psi_div _ W0] at g2
  --> g2 : ((Q.ms fun x => g (X x) * y x ^ r) / Q.ms fun x => y x ^ r) ≤ (K.psi F l c' Λ' (fun x => Q.ms fun x_1 => tab pu y u v x_1 x ^ r) (Q.ms fun x => y x ^ r) / Q.ms fun x => y x ^ r) + C * ∑ i ∈ S, cov r (ν.map X) i ^ 2
  rw [← sub_le_iff_le_add', ← sub_div, div_le_iff₀ W0] at g2
  --> g2 : (Q.ms fun x => g (X x) * y x ^ r) - … ≤ (C * ∑ i ∈ S, cov r (ν.map X) i ^ 2) * Q.ms fun x => y x ^ r
  grw [g2, mul_assoc C, mul_assoc C, S.sum_mul]
  --> ⊢ (C * ∑ i ∈ S, cov r (ν.map X) i ^ 2 * Q.ms fun x => y x ^ r) ≤ C * (2 * (K.R + K.R ^ 2) * n * …)
  gcongr C * ?_
  --> ⊢ (∑ i ∈ S, …) ≤ 2 * (K.R + K.R ^ 2) * n * …
  rw [S.mul_sum]; refine S.sum_le_sum fun i hi => ?_
  --> i : ℝ≥0 × Δ × Pr Δ;  hi : i ∈ S
  --> ⊢ (cov r (ν.map X) i ^ 2 * Q.ms fun x => y x ^ r) ≤ 2 * (K.R + K.R ^ 2) * n * …
  rw [← le_div_iff₀ W0, mul_div_right_comm]
  --> ⊢ cov r (ν.map X) i ^ 2 ≤ (2 * (K.R + K.R ^ 2) * n / Q.ms fun x => y x ^ r) * …
  refine le_of_eq_of_le ?_ ((gain_two κ (fun l => Q.map ((v, l) ::ₘ ·) fun B => (y ((u, pu i.2.1) ::ₘ B) / y B) ^ i.1.1 * y B ^ r) _
    (fun l => (Q.map ((v, l) ::ₘ ·)).pos h'.pos) (hκ (lab i.2.2) (by grind)) (hκ (pu K.o) (by simp)) R0
    (by simpa [h.one] using Q.mono (h'.le _))).trans_eq (by simp [h.one]))
  --> ⊢ cov r (ν.map X) i ^ 2 = ((((Q.map fun x => (v, lab i.2.2) ::ₘ x).ms …) - (((Q.map fun x => (v, pu K.o) ::ₘ x).ms fun B => (y ((u, pu i.2.1) ::ₘ B) / y B) ^ ↑i.1 * y B ^ r) / (Q.map fun x => (v, pu K.o) ::ₘ x).ms fun x => y x ^ r) * (Q.map fun x => (v, lab i.2.2) ::ₘ x).ms fun x => y x ^ r) / (Q.map fun x => (v, pu K.o) ::ₘ x).ms fun x => y x ^ r) ^ 2
  simp only [cov, Pr.map_ap, hν, X, tab, ms_div, Multiset.cons_swap (u, _) (v, _), h.one, hl, div_div_div_cancel_right₀ (h.pos _).ne']
  simp only [Multiset.cons_swap (v, _) (u, pu K.o), h.one, ← hl, div_rpow (h.pos _).le (h.pos _).le r, mul_assoc,
    div_mul_cancel₀ _ (h'.pos _).ne', sub_mul, ms_sub, ms_mul]

def Sys (K : Ker Δ) (p : ℝ) (Ψ : (Δ × Δ → ℝ) → ℝ → ℝ) (C : ℝ) (pu : Δ → α) (wt : α) (Y : Sy V α) : Prop :=
  ∀ G, K.Ok p pu (Y G) ∧ ∀ u, Few wt (fun v B => Y ((u, v) ::ₘ G) B - Ψ (tab pu (Y G) u v B) (Y G B)) (C * Y G ·)

theorem tab_lift (e : ∀ f, k (pu' f) = .dir (pu f)) (u v B) : tab pu' (lift k · y) u v B = fun z => lift k B (tab pu y u v · z) := by
  ext; /-> x✝ : Δ × Δ  ⊢ tab pu' (fun x => (lift k x).ms y) u v B x✝ = (lift k B).ms fun x => tab pu y u v x x✝ -/ simp [tab, e]

variable {Y : Sy V α}

theorem Sys.lift (h : K.Sys p (K.psi F l c Λ) C pu wt Y) (l0 : 0 ≤ l) (k : β → Pr α) (pu' wt') (e : ∀ f, k (pu' f) = .dir (pu f))
    (e' : k wt' = .dir wt) : K.Sys p (K.psi F l c Λ) C pu' wt' fun G A => lift k A (Y G) := fun G =>
  ⟨(h G).1.lift e, fun u => (((h G).2 u).lift (k := k) zero_le_one (by simp [e'])).mul 1 (by simp)
    (fun v B => by grw [tab_lift e, ← psi_mix _ _ (h G).1.pos l0]; simp) (by simp)⟩

def Has (K : Ker Δ) (p : ℝ) (Ψ : (Δ × Δ → ℝ) → ℝ → ℝ) (Z : ∀ n, Sy (Fin n) Δ) : Prop :=
  ∃ C, ∀ n, ∃ Y, K.Sys p Ψ C some none Y ∧ ∀ G A, Y G (A.map (Prod.map id some)) = Z n G A

variable {Z : ∀ n, Sy (Fin n) Δ}

theorem Has.step {c' Λ' S} (h : K.Has p (K.psi F l c Λ) Z) (H : K.Cor p r (K.psi F l c Λ) (K.psi F l c' Λ') S D) (D0 : 0 < D)
    (l0 : 0 ≤ l) (hp : p ∈ Ioc 0 1) (r0 : 0 < r) (r1 : r < 1) : K.Has (p * r) (K.psi F l c' Λ') (Z · · · ^ r) := by
  obtain ⟨C, h⟩ := h
  --> C : ℝ
  --> h : ∀ (n : ℕ), ∃ Y, K.Sys p (K.psi F l c Λ) C some none Y ∧ ∀ (G : Multiset (Fin n × Fin n)) (A : Multiset (Fin n × Δ)), Y G (Multiset.map (Prod.map id some) A) = Z n G A
  let pu (f : Δ) := Pr.dir (some f)
  obtain ⟨κ, n, n0, hκ⟩ := cover (.dir none) (insert (pu K.o) (S.image (·.2.2.map some)))
  --> κ : Pr (Pr (Option Δ));  n : ℝ;  n0 : n > 0
  --> hκ : ∀ l ∈ insert (Pr.dir none) (insert (pu K.o) (Finset.image (fun x => x.2.2.map some) S)), ∀ (g : Pr (Option Δ) → ℝ), 0 ≤ g → g l ≤ n * κ.ms g
  have R0 := K.R0
  --> R0 : 0 < K.R
  let B := D * (2 * (K.R + K.R ^ 2) * n)
  refine ⟨n * (2 * K.R * C) + B * ∑ i ∈ S, (K.R ^ i.1.1) ^ 2, fun N => ?_⟩
  --> N : ℕ
  --> ⊢ ∃ Y, K.Sys (p * r) (K.psi F l c' Λ') (n * (2 * K.R * C) + B * ∑ i ∈ S, (K.R ^ ↑i.1) ^ 2) some none Y ∧ ∀ (G : Multiset (Fin N × Fin N)) (A : Multiset (Fin N × Δ)), Y G (Multiset.map (Prod.map id some) A) = (fun x1 x2 x3 => Z x1 x2 x3 ^ r) N G A
  obtain ⟨Y, h, hl, hZ⟩ : ∃ Y, K.Sys p (K.psi F l c Λ) C pu (.dir none) Y ∧
      (∀ G v (μ : Pr Δ) B, Y G ((v, μ.map some) ::ₘ B) = μ fun g => Y G ((v, pu g) ::ₘ B)) ∧
      ∀ G A, Y G (A.map (Prod.map id pu)) = Z N G A := by
    obtain ⟨Y, h, e⟩ := h N
    --> Y : Sy (Fin N) (Option Δ);  h : K.Sys p (K.psi F l c Λ) C some none Y
    --> e : ∀ (G : Multiset (Fin N × Fin N)) (A : Multiset (Fin N × Δ)), Y G (Multiset.map (Prod.map id some) A) = Z N G A
    exact ⟨_, h.lift l0 id pu _ (fun _ => rfl) rfl, by simp [pu], fun G A =>
      (av_map _ .dir _ (Prod.map id some) (fun _ => rfl) _ _).trans (by rw [av_dir, e])⟩
  let k (o : Option Δ) := o.elim κ (.dir <| pu ·)
  have e (f) : k (some f) = .dir (pu f) := rfl
  have h' (G) := (h G).1.pow hp r0 r1
  --> h' : ∀ (G : Multiset (Fin N × Fin N)), K.Ok (p * r) pu fun x => Y G x ^ r
  refine ⟨fun G A => lift k A (Y G · ^ r), fun G => ⟨(h' G).lift e, fun u => ?_⟩, fun G A =>
    (av_map _ .dir _ (Prod.map id pu) (fun _ => rfl) _ _).trans (by rw [av_dir, hZ])⟩
  --> G : Multiset (Fin N × Fin N);  u : Fin N
  --> ⊢ Few none (fun v B => (fun G A => (lift k A).ms fun x => Y G x ^ r) ((u, v) ::ₘ G) B - K.psi F l c' Λ' (tab some ((fun G A => (lift k A).ms fun x => Y G x ^ r) G) u v B) ((fun G A => (lift k A).ms fun x => Y G x ^ r) G B)) fun x => … * (fun G A => (lift k A).ms fun x => Y G x ^ r) G x
  obtain ⟨ok, h1⟩ := h G
  --> ok : K.Ok p pu (Y G)
  --> h1 : ∀ (u : Fin N), Few (Pr.dir none) (fun v B => Y ((u, v) ::ₘ G) B - K.psi F l c Λ (tab pu (Y G) u v B) (Y G B)) fun x => C * Y G x
  have Y0 := ok.pos; have W0 := (h' G).pos
  --> Y0 : ∀ (A : Multiset (Fin N × Pr (Option Δ))), 0 < Y G A
  --> W0 : ∀ (A : Multiset (Fin N × Pr (Option Δ))), 0 < Y G A ^ r
  let E (v B) := 2 * Y G B ^ (r - 1) * max (Y ((u, v) ::ₘ G) B - K.psi F l c Λ (tab pu (Y G) u v B) (Y G B)) 0
  let E' (v) (Q : Pr _) := Q (fun B => Y ((u, v) ::ₘ G) B ^ r - E v B) -
    K.psi F l c' Λ' (fun z => Q (tab pu (Y G) u v · z ^ r)) (Q (Y G · ^ r))
  have h2 : Few _ E (2 * K.R * C * Y G · ^ r) := (h1 u).mul (fun A => 2 * (K.R * Y G A ^ (r - 1)))
    (fun A => by have := Y0 A; positivity) (fun v B => by
      --> v : Fin N;  B : Multiset (Fin N × Pr (Option Δ))
      --> ⊢ E v B ≤ 2 * (K.R * Y G ((v, Pr.dir none) ::ₘ B) ^ (r - 1)) * max (Y ((u, v) ::ₘ G) B - K.psi F l c Λ (tab pu (Y G) u v B) (Y G B)) 0
      simp only [E]; gcongr 2 * ?_ * _
      --> ⊢ Y G B ^ (r - 1) ≤ K.R * Y G ((v, Pr.dir none) ::ₘ B) ^ (r - 1)
      simp only [← neg_sub 1 r, rpow_neg_eq_inv_rpow]
      --> ⊢ (Y G B)⁻¹ ^ (1 - r) ≤ K.R * (Y G ((v, Pr.dir none) ::ₘ B))⁻¹ ^ (1 - r)
      refine K.pow_cmp (by linarith) (by linarith) (inv_pos.2 (Y0 _)) (inv_pos.2 (Y0 _)) ?_
      --> ⊢ (Y G B)⁻¹ ≤ K.R * (Y G ((v, Pr.dir none) ::ₘ B))⁻¹
      rw [le_mul_inv_iff₀ (Y0 _), inv_mul_le_iff₀' (Y0 _)]; /-> ⊢ Y G ((v, Pr.dir none) ::ₘ B) ≤ K.R * Y G B -/ apply ok.le)
    fun A => by have := Y0 A; rw [rpow_sub_one this.ne']; field_simp; /-> A : Multiset (Fin N × Pr (Option Δ));  this : 0 < Y G A  ⊢ C ≤ C -/ rfl
  --> h2 : Few (Pr.dir none) E fun x => 2 * K.R * C * Y G x ^ r
  suffices Few none (fun v B => E' v (lift k B)) fun A => lift k A ((B * ∑ i ∈ S, (K.R ^ i.1.1) ^ 2) * Y G · ^ r) from
    ((h2.lift (k := k) (wt' := none) n0.le (hκ _ (by simp))).add this).mul 1 (by simp) (fun v B => by grw [← le_max_left] <;> simp [tab_lift e, E', tab]; linarith)
      fun A => by simp; /-> this : Few none (fun v B => E' v (lift k B)) fun A => (lift k A).ms fun x => (B * ∑ i ∈ S, (K.R ^ ↑i.1) ^ 2) * Y G x ^ r;  A : Multiset (Fin N × Option Δ)  ⊢ (n * (2 * K.R * C * (lift k A).ms fun x => Y G x ^ r) + (B * ∑ i ∈ S, (K.R ^ ↑i.1) ^ 2) * (lift k A).ms fun x => Y G x ^ r) ≤ … * (lift k A).ms fun x => Y G x ^ r -/ linarith
  --> ⊢ Few none (fun v B => E' v (lift k B)) fun A => (lift k A).ms fun x => (B * ∑ i ∈ S, (K.R ^ ↑i.1) ^ 2) * Y G x ^ r
  intro A
  --> A : Multiset (Fin N × Option Δ)
  --> ⊢ pick (fun x B => if x.2 = none then max ((fun v B => E' v (lift k B)) x.1 B) 0 else 0) A ≤ (fun A => …) A
  let g (i : ℝ≥0 × Δ × Pr Δ) (B) := (Y G ((u, pu i.2.1) ::ₘ B) / Y G B) ^ i.1.1 * Y G B ^ r
  have P0 (Q : Pr _) : 0 ≤ B * ∑ i ∈ S, Q (g i) ^ 2 / Q (Y G · ^ r) := by have := Q.pos W0; /-> this : 0 < Q.ms fun x => Y G x ^ r -/ positivity
  refine (le_add_of_nonneg_right (P0 _)).trans ((reveal _ (fun Q => B * ∑ i ∈ S, Q (g i) ^ 2 / Q (Y G · ^ r))
    (fun x Q => if x.2 = none then max (E' x.1 Q) 0 else 0) (fun x μ Q => ?_) (fun x Q => ?_) A 0).trans
    (Pr.mono _ fun A => ?_) |>.trans_eq' (by congr!))
  --> x : Fin N × Option Δ;  μ : Pr (Fin N × Pr (Option Δ))
  --> Q : Fin N × Pr (Option Δ) → Pr (Multiset (Fin N × Pr (Option Δ)))
  --> ⊢ (if x.2 = none then max (E' x.1 (μ.bind Q)) 0 else 0) ≤ μ.ms fun t => if x.2 = none then max (E' x.1 (Q t)) 0 else 0
  · split_ifs
    swap; /-> h✝ : ¬x.2 = none  ⊢ 0 ≤ μ.ms fun t => 0 -/ simp
    --> h✝ : x.2 = none  ⊢ max (E' x.1 (μ.bind Q)) 0 ≤ μ.ms fun t => max (E' x.1 (Q t)) 0
    refine max_le (le_trans ?_ (μ.mono fun _ => le_max_left _ _)) (μ.ge (by simp))
    --> ⊢ E' x.1 (μ.bind Q) ≤ μ.ms fun x_1 => E' x.1 (Q x_1)
    rw [ms_sub]
    --> ⊢ E' x.1 (μ.bind Q) ≤ (μ.ms fun x_1 => (Q x_1).ms fun B => Y ((u, x.1) ::ₘ G) B ^ r - E x.1 B) - μ.ms fun x_1 => K.psi F l c' Λ' (fun z => (Q x_1).ms fun x_2 => tab pu (Y G) u x.1 x_2 z ^ r) ((Q x_1).ms fun x => Y G x ^ r)
    exact sub_le_sub_left (psi_mix μ _ (fun t => (Q t).pos W0) l0) _
  --> x : Fin N × Option Δ;  Q : Pr (Multiset (Fin N × Pr (Option Δ)))
  --> ⊢ ((if x.2 = none then max (E' x.1 Q) 0 else 0) + B * ∑ i ∈ S, (((k x.2).map fun x_1 => (x.1, x_1)).bind fun t => Q.map fun x => t ::ₘ x).ms (g i) ^ 2 / (((k x.2).map fun x_1 => (x.1, x_1)).bind fun t => Q.map fun x => t ::ₘ x).ms fun x => Y G x ^ r) ≤ ((k x.2).map fun x_1 => (x.1, x_1)).ms fun t => B * ∑ i ∈ S, (Q.map fun x => t ::ₘ x).ms (g i) ^ 2 / (Q.map fun x => t ::ₘ x).ms fun x => Y G x ^ r
  · rw [← le_sub_iff_add_le]
    --> ⊢ … ≤ (… …) - B * ∑ i ∈ S, (((k x.2).map fun x_1 => (x.1, x_1)).bind fun t => Q.map fun x => t ::ₘ x).ms (g i) ^ 2 / (((k x.2).map fun x_1 => (x.1, x_1)).bind fun t => Q.map fun x => t ::ₘ x).ms fun x => Y G x ^ r
    trans B * ∑ i ∈ S, gain (k x.2) (fun l => Q.map ((x.1, l) ::ₘ ·) (g i)) fun l => Q.map ((x.1, l) ::ₘ ·) (Y G · ^ r)
    swap; /-> ⊢ (B * ∑ i ∈ S, gain (k x.2) (fun l => (Q.map fun x_1 => (x.1, l) ::ₘ x_1).ms (g i)) fun l => (Q.map fun x_1 => (x.1, l) ::ₘ x_1).ms fun x => Y G x ^ r) ≤ … -/ simp [gain, mul_sub]
    --> ⊢ … ≤ B * ∑ i ∈ S, gain (k x.2) (fun l => (Q.map fun x_1 => (x.1, l) ::ₘ x_1).ms (g i)) fun l => (Q.map fun x_1 => (x.1, l) ::ₘ x_1).ms fun x => Y G x ^ r
    split_ifs with e
    --> e : x.2 = none  ⊢ max (E' x.1 Q) 0 ≤ …
    refine max_le (e ▸ H.gain D0 ok (h' G) _ (hl G) κ (fun l hl => hκ l (Finset.mem_insert_of_mem hl)) (h _).1.pos Q u x.1) ?_
    --> ⊢ 0 ≤ B * ∑ i ∈ S, gain (k x.2) (fun l => (Q.map fun x_1 => (x.1, l) ::ₘ x_1).ms (g i)) fun l => (Q.map fun x_1 => (x.1, l) ::ₘ x_1).ms fun x => Y G x ^ r
    all_goals exact mul_nonneg (by positivity) (S.sum_nonneg fun _ _ => sub_nonneg.2 (Pr.cs _ fun _ => Pr.pos _ W0))
  --> A : Multiset (Fin N × Pr (Option Δ))
  --> ⊢ (B * ∑ i ∈ S, (Pr.dir A).ms (g i) ^ 2 / (Pr.dir A).ms fun x => Y G x ^ r) ≤ (B * ∑ i ∈ S, (K.R ^ ↑i.1) ^ 2) * Y G A ^ r
  · rw [mul_assoc B, S.sum_mul]; gcongr with i
    --> i : ℝ≥0 × Δ × Pr Δ;  a✝ : i ∈ S
    --> ⊢ ((Pr.dir A).ms (g i) ^ 2 / (Pr.dir A).ms fun x => Y G x ^ r) ≤ (K.R ^ ↑i.1) ^ 2 * Y G A ^ r
    have := Y0 A; have := Y0 ((u, pu i.2.1) ::ₘ A); have := i.1.2
    --> this✝¹ : 0 < Y G A;  this✝ : 0 < Y G ((u, pu i.2.1) ::ₘ A);  this : 0 ≤ ↑i.1
    grw [← (div_le_iff₀ (Y0 A)).2 (ok.le (u, pu i.2.1) A)]
    --> ⊢ … ≤ ((Y G ((u, pu i.2.1) ::ₘ A) / Y G A) ^ ↑i.1) ^ 2 * Y G A ^ r
    simp only [Pr.dir_ap, g]; field_simp; /-> ⊢ 1 ≤ 1 -/ rfl

def Nice (K : Ker Δ) (p : ℝ) (Z : ∀ n, Sy (Fin n) Δ) : Prop := ∀ δ > 0, ∃ Λ, K.Good p δ Λ ∧ K.Has p (K.psi ∅ 0 0 Λ) Z

theorem Has.mono {Ψ Ψ'} (h : K.Has p Ψ Z) (H : ∀ T, ∀ w > 0, (∀ z, 0 < T z ∧ T z ≤ K.R * (K.R * w)) → T (K.o, K.o) = w → Ψ T w ≤ Ψ' T w) :
    K.Has p Ψ' Z := h.imp fun C h n => (h n).imp fun Y => .imp_left fun h G => by
  --> ⊢ K.Ok p some (Y G) ∧ ∀ (u : Fin n), Few none (fun v B => Y ((u, v) ::ₘ G) B - Ψ' (tab some (Y G) u v B) (Y G B)) fun x => C * Y G x
  have ok := (h G).1; have := K.R0
  --> ok : K.Ok p some (Y G);  this : 0 < K.R
  refine ⟨ok, fun u => ((h G).2 u).mul 1 (by simp) (fun v B => ?_) (by simp)⟩
  --> u v : Fin n;  B : Multiset (Fin n × Option Δ)
  --> ⊢ … ≤ 1 ((v, none) ::ₘ B) * max (Y ((u, v) ::ₘ G) B - Ψ (tab some (Y G) u v B) (Y G B)) 0
  grw [← H (tab _ _ _ _ _) _ (ok.pos _) (fun z => ⟨ok.pos _, by grw [tab, ok.le, ok.le]⟩) (by simp [tab, ok.one])]; /-> ⊢ Y ((u, v) ::ₘ G) B - Ψ (tab some (Y G) u v B) (Y G B) ≤ … -/ simp

theorem Nice.tom (h : K.Nice p Z) : K.Tom p := fun δ hδ => (h δ hδ).imp fun _ h => h.1

theorem Nice.flat (h : K.Nice 1 Z) (p0 : 0 < p) (p1 : p < 1) : K.Nice p (Z · · · ^ p) := by
  intro δ d0
  --> δ : ℝ;  d0 : δ > 0  ⊢ ∃ Λ, K.Good p δ Λ ∧ K.Has p (K.psi ∅ 0 0 Λ) fun x1 x2 x3 => Z x1 x2 x3 ^ p
  have R0 := K.R0
  --> R0 : 0 < K.R
  obtain ⟨ε, e2, e0, e1⟩ : ∃ ε, 42 * K.R ^ 4 * ε * exp (3 * K.R * -log p) + ε < δ ∧ ε ∈ Ioc 0 1 :=
    (((Continuous.tendsto' (by fun_prop) 0 0 (by simp)).eventually_lt_const d0).filter_mono nhdsWithin_le_nhds |>.and
      (Ioc_mem_nhdsGT one_pos)).exists
  obtain ⟨F, hF⟩ := h.tom.net e0
  --> F : Finset Δ;  hF : ∀ (f : Δ), ∃ g ∈ F, ∀ p ∈ Ioc 0 1, ∀ (X : Δ → ℝ), K.St p X → |X f - X g| ≤ ε
  have ev (c : ℝ) {e : ℝ} (h : 0 < e) : ∀ᶠ J : ℕ in atTop, c * (1 - p ^ (J : ℝ)⁻¹) < e :=
    (((tendsto_const_nhds.rpow tendsto_inv_atTop_nhds_zero_nat (.inl p0.ne')).const_sub 1).const_mul c).eventually_lt_const (by simpa)
  obtain ⟨J, J0, J1, J2⟩ := ((eventually_ne_atTop 0).and ((ev (4 * K.R) one_pos).and (ev (8 * K.R / ε * F.card) e0))).exists
  --> J : ℕ;  J0 : J ≠ 0;  J1 : 4 * K.R * (1 - p ^ (↑J)⁻¹) < 1
  --> J2 : 8 * K.R / ε * ↑F.card * (1 - p ^ (↑J)⁻¹) < ε
  have r0 := rpow_pos_of_pos p0 (J : ℝ)⁻¹
  --> r0 : 0 < p ^ (↑J)⁻¹
  have r1 := rpow_lt_one (z := (J : ℝ)⁻¹) p0.le p1 (by positivity)
  --> r1 : p ^ (↑J)⁻¹ < 1
  have e := rpow_inv_natCast_pow p0.le J0
  --> e : (p ^ (↑J)⁻¹) ^ J = p
  generalize p ^ (J : ℝ)⁻¹ = r at *
  --> r : ℝ;  J1 : 4 * K.R * (1 - r) < 1;  J2 : 8 * K.R / ε * ↑F.card * (1 - r) < ε;  r0 : 0 < r
  --> r1 : r < 1;  e : r ^ J = p
  subst e
  --> p0 : 0 < r ^ J;  p1 : r ^ J < 1;  e2 : 42 * K.R ^ 4 * ε * rexp (3 * K.R * -log (r ^ J)) + ε < δ
  --> ev : ∀ (c : ℝ) {e : ℝ}, 0 < e → ∀ᶠ (J_1 : ℕ) in atTop, c * (1 - (r ^ J) ^ (↑J_1)⁻¹) < e
  --> ⊢ ∃ Λ, K.Good (r ^ J) δ Λ ∧ K.Has (r ^ J) (K.psi ∅ 0 0 Λ) fun x1 x2 x3 => Z x1 x2 x3 ^ r ^ J
  have t0 := sub_pos.2 r1
  --> t0 : 0 < 1 - r
  have Z0 (n G A) : 0 ≤ Z n G A := by
    obtain ⟨_, -, C, h⟩ := h δ d0
    --> w✝ : Ms (Δ × Δ);  C : ℝ
    --> h : ∀ (n : ℕ), ∃ Y, K.Sys 1 (K.psi ∅ 0 0 w✝) C some none Y ∧ ∀ (G : Multiset (Fin n × Fin n)) (A : Multiset (Fin n × Δ)), Y G (Multiset.map (Prod.map id some) A) = Z n G A
    obtain ⟨Y, h, e⟩ := h n
    --> Y : Sy (Fin n) (Option Δ);  h : K.Sys 1 (K.psi ∅ 0 0 w✝) C some none Y
    --> e : ∀ (G : Multiset (Fin n × Fin n)) (A : Multiset (Fin n × Δ)), Y G (Multiset.map (Prod.map id some) A) = Z n G A
    exact e G A ▸ ((h G).1.pos _).le
  have key (j : ℕ) : ∃ Λ, K.Good (r ^ j) ((1 - r) * ε) Λ ∧
      K.Has (r ^ j) (K.psi F (8 * K.R * (1 - r) / ε) (42 * K.R ^ 4 * ε * (1 + 3 * K.R * (1 - r)) ^ j) Λ) (Z · · · ^ r ^ j) := by
    induction j with
    | zero =>
      --> ⊢ ∃ Λ, K.Good (r ^ 0) ((1 - r) * ε) Λ ∧ K.Has (r ^ 0) (K.psi F (8 * K.R * (1 - r) / ε) (42 * K.R ^ 4 * ε * (1 + 3 * K.R * (1 - r)) ^ 0) Λ) fun x1 x2 x3 => Z x1 x2 x3 ^ r ^ 0
      simp only [pow_zero, rpow_one]
      --> ⊢ ∃ Λ, K.Good 1 ((1 - r) * ε) Λ ∧ K.Has 1 (K.psi F (8 * K.R * (1 - r) / ε) (42 * K.R ^ 4 * ε * 1) Λ) fun x1 x2 x3 => Z x1 x2 x3
      refine (h _ (mul_pos t0 e0)).imp fun Λ => .imp_right fun h => h.mono fun T w w0 hT _ => ?_
      --> Λ : Ms (Δ × Δ);  h : K.Has 1 (K.psi ∅ 0 0 Λ) Z;  T : Δ × Δ → ℝ;  w : ℝ;  w0 : w > 0
      --> hT : ∀ (z : Δ × Δ), 0 < T z ∧ T z ≤ K.R * (K.R * w);  x✝ : T (K.o, K.o) = w
      --> ⊢ K.psi ∅ 0 0 Λ T w ≤ K.psi F (8 * K.R * (1 - r) / ε) (42 * K.R ^ 4 * ε * 1) Λ T w
      have e (z : Δ → _) : ∑ f ∈ F, T (z f) ^ 2 / w ≤ ∑ f ∈ F, K.R ^ 4 * w := by
        gcongr with f; obtain ⟨_, h⟩ := hT (z f); grw [h]; field_simp; /-> f : Δ;  a✝ : f ∈ F;  left✝ : 0 < T (z f);  h : T (z f) ≤ K.R * (K.R * w)  ⊢ 1 ≤ 1 -/ rfl
      grw [psi, psi, e (·, K.o), e (K.o, ·)]; simp only [Finset.sum_const, Finset.sum_empty, nsmul_eq_mul]
      --> ⊢ Λ T + 0 * w - 0 * (0 + 0) ≤ Λ T + 42 * K.R ^ 4 * ε * 1 * w - 8 * K.R * (1 - r) / ε * (↑F.card * (K.R ^ 4 * w) + ↑F.card * (K.R ^ 4 * w))
      linear_combination K.R ^ 4 * w * (2 * J2 + 40 * e0)
    | succ j ih =>
      --> ih : ∃ Λ, K.Good (r ^ j) ((1 - r) * ε) Λ ∧ K.Has (r ^ j) (K.psi F (8 * K.R * (1 - r) / ε) (42 * K.R ^ 4 * ε * (1 + 3 * K.R * (1 - r)) ^ j) Λ) fun x1 x2 x3 => Z x1 x2 x3 ^ r ^ j
      --> ⊢ ∃ Λ, K.Good (r ^ (j + 1)) ((1 - r) * ε) Λ ∧ K.Has (r ^ (j + 1)) (K.psi F (8 * K.R * (1 - r) / ε) (42 * K.R ^ 4 * ε * (1 + 3 * K.R * (1 - r)) ^ (j + 1)) Λ) fun x1 x2 x3 => Z x1 x2 x3 ^ r ^ (j + 1)
      obtain ⟨Λ, g, ih⟩ := ih
      --> Λ : Ms (Δ × Δ);  g : K.Good (r ^ j) ((1 - r) * ε) Λ
      --> ih : K.Has (r ^ j) (K.psi F (8 * K.R * (1 - r) / ε) (42 * K.R ^ 4 * ε * (1 + 3 * K.R * (1 - r)) ^ j) Λ) fun x1 x2 x3 => Z x1 x2 x3 ^ r ^ j
      obtain ⟨Λ', g'⟩ := h.tom.pow (pow_pos r0 _) (pow_lt_one₀ r0.le r1 j.succ_ne_zero) _ (mul_pos t0 e0)
      --> Λ' : Ms (Δ × Δ);  g' : K.Good (r ^ j.succ) ((1 - r) * ε) Λ'
      have hp : r ^ j ∈ Ioc 0 1 := ⟨by positivity, by bound⟩
      obtain ⟨S, C, C0, H⟩ := core (c := 42 * K.R ^ 4 * ε * (1 + 3 * K.R * (1 - r)) ^ j) hp r0 r1 e0 e1 hF J1.le
        (div_mul_cancel₀ _ e0.ne') (by linear_combination J2)
        (by grw [← one_le_pow₀ (n := j) (by simp; positivity), mul_one]; gcongr; exacts [K.R1, by simp]) g g'
      --> S : Finset (ℝ≥0 × Δ × Pr Δ);  C : ℝ;  C0 : C > 0
      --> H : K.Cor (r ^ j) r (K.psi F (8 * K.R * (1 - r) / ε) (42 * K.R ^ 4 * ε * (1 + 3 * K.R * (1 - r)) ^ j) Λ) (K.psi F (8 * K.R * (1 - r) / ε) (42 * K.R ^ 4 * ε * (1 + 3 * K.R * (1 - r)) ^ j * (1 + 3 * K.R * (1 - r))) Λ') S C
      exact ⟨Λ', g', by simpa only [pow_succ _ j, rpow_mul (Z0 ..), mul_assoc] using ih.step H C0 (by positivity) hp r0 r1⟩
  obtain ⟨Λ, g, h⟩ := key J
  --> Λ : Ms (Δ × Δ);  g : K.Good (r ^ J) ((1 - r) * ε) Λ
  --> h : K.Has (r ^ J) (K.psi F (8 * K.R * (1 - r) / ε) (42 * K.R ^ 4 * ε * (1 + 3 * K.R * (1 - r)) ^ J) Λ) fun x1 x2 x3 => Z x1 x2 x3 ^ r ^ J
  generalize e : 42 * K.R ^ 4 * ε * _ = c at h
  --> c : ℝ;  e : 42 * K.R ^ 4 * ε * (1 + 3 * K.R * (1 - r)) ^ J = c
  --> h : K.Has (r ^ J) (K.psi F (8 * K.R * (1 - r) / ε) c Λ) fun x1 x2 x3 => Z x1 x2 x3 ^ r ^ J
  have c0 : 0 < c := e ▸ by positivity
  have : c + ε ≤ δ := by
    grw [← e2, ← e, add_comm 1, add_one_le_exp, ← exp_nat_mul, log_pow, log_le_sub_one_of_pos r0]; ring_nf; /-> ⊢ K.R ^ 4 * ε * rexp (K.R * ↑J * 3 - K.R * ↑J * r * 3) * 42 + ε ≤ K.R ^ 4 * ε * rexp (K.R * ↑J * 3 - K.R * ↑J * r * 3) * 42 + ε -/ rfl
  refine ⟨Λ + c • .proj (K.o, K.o), fun x y => ?_, h.mono fun T w w0 _ e => by simp [psi, e]; /-> T : Δ × Δ → ℝ;  w : ℝ;  w0 : w > 0;  x✝ : ∀ (z : Δ × Δ), 0 < T z ∧ T z ≤ K.R * (K.R * w);  e : T (K.o, K.o) = w  ⊢ 0 ≤ 8 * K.R * (1 - r) / ε * (∑ f ∈ F, T (f, K.o) ^ 2 / w + ∑ f ∈ F, T (K.o, f) ^ 2 / w) -/ positivity⟩
  --> x y : Δ
  --> ⊢ (K.b x y ^ r ^ J ≤ bi (Λ + c • ContinuousLinearMap.proj (K.o, K.o)) (fun x_1 => K.b x x_1 ^ r ^ J) fun x => K.b y x ^ r ^ J) ∧ (bi (Λ + c • ContinuousLinearMap.proj (K.o, K.o)) (fun x_1 => K.b x x_1 ^ r ^ J) fun x => K.b y x ^ r ^ J) ≤ K.b x y ^ r ^ J + δ
  have := g x y
  --> this : (K.b x y ^ r ^ J ≤ bi Λ (fun x_1 => K.b x x_1 ^ r ^ J) fun x => K.b y x ^ r ^ J) ∧ (bi Λ (fun x_1 => K.b x x_1 ^ r ^ J) fun x => K.b y x ^ r ^ J) ≤ K.b x y ^ r ^ J + (1 - r) * ε
  simp [bi, K.one] at this ⊢; /-> this : (K.b x y ^ r ^ J ≤ Λ fun z => K.b x z.1 ^ r ^ J * K.b y z.2 ^ r ^ J) ∧ (Λ fun z => K.b x z.1 ^ r ^ J * K.b y z.2 ^ r ^ J) ≤ K.b x y ^ r ^ J + (1 - r) * ε  ⊢ K.b x y ^ r ^ J ≤ (Λ fun z => K.b x z.1 ^ r ^ J * K.b y z.2 ^ r ^ J) + c ∧ (Λ fun z => K.b x z.1 ^ r ^ J * K.b y z.2 ^ r ^ J) + c ≤ K.b x y ^ r ^ J + δ -/ constructor <;> linarith [mul_pos r0 e0]

def up (K : Ker Δ) (hp : p ∈ Ioc 0 1) : Ker (Pr Δ) where
  b f g := f fun x => g (K.b x · ^ p)
  o := .dir K.o
  R := K.R
  symm f g := by rw [ms_comm]; /-> ⊢ (g.ms fun y => f.ms fun x => K.b x y ^ p) = g.ms fun x => f.ms fun x_1 => K.b x x_1 ^ p -/ simp only [K.symm]
  bd f g := ⟨f.ge fun x => g.ge fun y => ((K.st_pure p x).bd hp y).2.1, f.le fun x => g.le fun y => ((K.st_pure p x).bd hp y).2.2⟩
  one := by simp [K.one]
  mix μ := ⟨μ.bind id, fun _ => rfl⟩

theorem Nice.up (h : K.Nice p Z) (hp) : (K.up (p := p) hp).Nice 1 fun n G A => lift id A (Z n G) := by
  intro δ d0
  --> δ : ℝ;  d0 : δ > 0
  --> ⊢ ∃ Λ, (K.up hp).Good 1 δ Λ ∧ (K.up hp).Has 1 ((K.up hp).psi ∅ 0 0 Λ) fun n G A => (lift id A).ms (Z n G)
  obtain ⟨Λ, g, C, h⟩ := h δ d0
  --> Λ : Ms (Δ × Δ);  g : K.Good p δ Λ;  C : ℝ
  --> h : ∀ (n : ℕ), ∃ Y, K.Sys p (K.psi ∅ 0 0 Λ) C some none Y ∧ ∀ (G : Multiset (Fin n × Fin n)) (A : Multiset (Fin n × Δ)), Y G (Multiset.map (Prod.map id some) A) = Z n G A
  refine ⟨Λ.comp (.pi fun z => .proj (.dir z.1, .dir z.2)), fun a b => ?_, C, fun n => ?_⟩
  --> a b : Pr Δ
  --> ⊢ ((K.up hp).b a b ^ 1 ≤ bi (Λ ∘SL ContinuousLinearMap.pi fun z => ContinuousLinearMap.proj (Pr.dir z.1, Pr.dir z.2)) (fun x => (K.up hp).b a x ^ 1) fun x => (K.up hp).b b x ^ 1) ∧ (bi (Λ ∘SL ContinuousLinearMap.pi fun z => ContinuousLinearMap.proj (Pr.dir z.1, Pr.dir z.2)) (fun x => (K.up hp).b a x ^ 1) fun x => (K.up hp).b b x ^ 1) ≤ (K.up hp).b a b ^ 1 + δ
  · have h1 := a.mono fun x => b.mono fun y => (g x y).1
    --> h1 : (a.ms fun x => b.ms fun y => K.b x y ^ p) ≤ a.ms fun x => b.ms fun y => bi Λ (fun x_1 => K.b x x_1 ^ p) fun x => K.b y x ^ p
    have h2 := a.mono fun x => b.mono fun y => (g x y).2
    --> h2 : (a.ms fun x => b.ms fun y => bi Λ (fun x_1 => K.b x x_1 ^ p) fun x => K.b y x ^ p) ≤ a.ms fun x => b.ms fun y => K.b x y ^ p + δ
    simp only [← bi_left, ← bi_right, ms_add, Pr.const, rpow_one] at h1 h2 ⊢
    --> h1 : … ≤ bi Λ (fun f => a.ms fun x => K.b x f ^ p) fun f => b.ms fun x => K.b x f ^ p
    --> h2 : (bi Λ (fun f => a.ms fun x => K.b x f ^ p) fun f => b.ms fun x => K.b x f ^ p) ≤ (a.ms fun x => b.ms fun x_1 => K.b x x_1 ^ p) + δ
    --> ⊢ ((K.up hp).b a b ≤ bi … (fun x => (K.up hp).b a x) fun x => (K.up hp).b b x) ∧ (bi … (fun x => (K.up hp).b a x) fun x => (K.up hp).b b x) ≤ (K.up hp).b a b + δ
    exact ⟨h1, h2⟩
  --> n : ℕ
  --> ⊢ ∃ Y, (K.up hp).Sys 1 ((K.up hp).psi ∅ 0 0 (Λ ∘SL ContinuousLinearMap.pi fun z => ContinuousLinearMap.proj (Pr.dir z.1, Pr.dir z.2))) C some none Y ∧ ∀ (G : Multiset (Fin n × Fin n)) (A : Multiset (Fin n × Pr Δ)), Y G (Multiset.map (Prod.map id some) A) = (fun n G A => (lift id A).ms (Z n G)) n G A
  obtain ⟨Y, h, e⟩ := h n
  --> Y : Sy (Fin n) (Option Δ);  h : K.Sys p (K.psi ∅ 0 0 Λ) C some none Y
  --> e : ∀ (G : Multiset (Fin n × Fin n)) (A : Multiset (Fin n × Δ)), Y G (Multiset.map (Prod.map id some) A) = Z n G A
  let k (o : Option (Pr Δ)) := o.elim (Pr.dir none) (·.map some)
  have h := h.lift le_rfl k (some <| .dir ·) none (fun _ => rfl) rfl
  --> h : K.Sys p (K.psi ∅ 0 0 Λ) C (fun x => some (Pr.dir x)) none fun G A => (lift k A).ms (Y G)
  refine ⟨fun G A => lift k A (Y G), fun G => have ⟨ok, h⟩ := h G; ⟨⟨ok.pos, ok.ge, ok.le, fun v A => ?_⟩, h⟩, fun G A =>
    (av_map _ _ _ (Prod.map id some) (by intro; rfl) _ _).trans (ms_congr (e G))⟩
  --> G : Multiset (Fin n × Fin n)
  --> ok : K.Ok p (fun x => some (Pr.dir x)) ((fun G A => (lift k A).ms (Y G)) G)
  --> h : ∀ (u : Fin n), Few none (fun v B => (fun G A => (lift k A).ms (Y G)) ((u, v) ::ₘ G) B - K.psi ∅ 0 0 Λ (tab (fun x => some (Pr.dir x)) ((fun G A => (lift k A).ms (Y G)) G) u v B) ((fun G A => (lift k A).ms (Y G)) G B)) fun x => C * (fun G A => (lift k A).ms (Y G)) G x
  --> v : Fin n;  A : Multiset (Fin n × Option (Pr Δ))
  --> ⊢ (K.up hp).St 1 fun f => (fun G A => (lift k A).ms (Y G)) G ((v, some f) ::ₘ A) / (fun G A => (lift k A).ms (Y G)) G A
  have : (K.up hp).St 1 _ := map_mem_closure (f := fun X (μ : Pr Δ) => μ X) (by fun_prop) (ok.st v A) (by
    --> ⊢ MapsTo (fun X μ => μ.ms X) (range fun μ f => μ.ms fun x => K.b x f ^ p) (range fun μ f => μ.ms fun x => (K.up hp).b x f ^ 1)
    rintro _ ⟨μ, rfl⟩; /-> μ : Pr Δ  ⊢ (fun X μ => μ.ms X) ((fun μ f => μ.ms fun x => K.b x f ^ p) μ) ∈ range … -/ exact ⟨.dir μ, by simp [Ker.up, ms_comm μ.ms]⟩)
  --> this : (K.up hp).St 1 fun μ => μ.ms fun f => (fun G A => (lift k A).ms (Y G)) G ((v, some (Pr.dir f)) ::ₘ A) / (fun G A => (lift k A).ms (Y G)) G A
  simpa [k] using this

theorem Tom.nice (h : K.Tom 1) {Ω : ℕ → Type} (P : ∀ n, Pr (Ω n)) (σ : ∀ n, Ω n → Fin n → Δ) {c : ℕ → ℝ} (c0 : ∀ n, 0 < c n) :
    K.Nice 1 fun n G A => P n fun s => (A.map fun x => K.b (σ n s x.1) x.2).prod * ((G.map fun x => K.b (σ n s x.1) (σ n s x.2)).prod * c n) := by
  refine fun δ d0 => (h δ d0).imp fun Λ g => ⟨g, 0, fun n => ?_⟩
  --> δ : ℝ;  d0 : δ > 0;  Λ : Ms (Δ × Δ);  g : K.Good 1 δ Λ;  n : ℕ
  --> ⊢ ∃ Y, K.Sys 1 (K.psi ∅ 0 0 Λ) 0 some none Y ∧ ∀ (G : Multiset (Fin n × Fin n)) (A : Multiset (Fin n × Δ)), Y G (Multiset.map (Prod.map id some) A) = (fun n G A => …) n G A
  let w (G : Multiset (_ × _)) (A : Multiset (_ × Option Δ)) (s) :=
    (A.map fun x => K.b (σ n s x.1) (x.2.getD K.o)).prod * ((G.map fun x => K.b (σ n s x.1) (σ n s x.2)).prod * c n)
  have w0 (G A s) : 0 < w G A s := by
    refine mul_pos ?_ (mul_pos ?_ (c0 n)) <;> exact Multiset.prod_pos (Multiset.forall_mem_map_iff.2 fun _ _ => K.pos _ _)
  have e (G A x) : w G (x ::ₘ A) = fun s => K.b (σ n s x.1) (x.2.getD K.o) * w G A s := by simp [w, mul_assoc]
  refine ⟨fun G A => P n (w G A), fun G => ⟨⟨fun _ => Pr.pos _ (w0 _ _), fun x A => ?_, fun x A => ?_, fun v A => ?_⟩, fun u A => ?_⟩, by simp [w]⟩
  --> G : Multiset (Fin n × Fin n);  x : Fin n × Option Δ;  A : Multiset (Fin n × Option Δ)
  --> ⊢ (fun G A => (P n).ms (w G A)) G A ≤ K.R * (fun G A => (P n).ms (w G A)) G (x ::ₘ A)
  · simp only [e, ← ms_mul]
    --> ⊢ (P n).ms (w G A) ≤ (P n).ms fun x_1 => K.R * (K.b (σ n x_1 x.1) (x.2.getD K.o) * w G A x_1)
    exact Pr.mono _ fun s => by have := w0 G A s; have := K.R0; grw [← (K.bd _ _).1]; field_simp; /-> s : Ω n;  this✝ : 0 < w G A s;  this : 0 < K.R  ⊢ 1 ≤ 1 -/ rfl
  --> G : Multiset (Fin n × Fin n);  x : Fin n × Option Δ;  A : Multiset (Fin n × Option Δ)
  --> ⊢ (fun G A => (P n).ms (w G A)) G (x ::ₘ A) ≤ K.R * (fun G A => (P n).ms (w G A)) G A
  · simp only [e, ← ms_mul]
    --> ⊢ ((P n).ms fun s => K.b (σ n s x.1) (x.2.getD K.o) * w G A s) ≤ (P n).ms fun x => K.R * w G A x
    exact Pr.mono _ fun s => mul_le_mul_of_nonneg_right (K.bd _ _).2 (w0 ..).le
  --> G : Multiset (Fin n × Fin n);  v : Fin n;  A : Multiset (Fin n × Option Δ)
  --> ⊢ K.St 1 fun f => (fun G A => (P n).ms (w G A)) G ((v, some f) ::ₘ A) / (fun G A => (P n).ms (w G A)) G A
  · obtain ⟨ν, hν⟩ := tilt' (P n) (w0 G A)
    --> ν : Pr (Ω n);  hν : ∀ (g : Ω n → ℝ), ν.ms g = ((P n).ms fun x => g x * w G A x) / (P n).ms (w G A)
    simpa [hν, e] using K.st_mix ν fun s => K.st_pure 1 (σ n s v)
  --> G : Multiset (Fin n × Fin n);  u : Fin n;  A : Multiset (Fin n × Option Δ)
  --> ⊢ pick (fun x B => if x.2 = none then max ((fun v B => (fun G A => (P n).ms (w G A)) ((u, v) ::ₘ G) B - K.psi ∅ 0 0 Λ (tab some ((fun G A => (P n).ms (w G A)) G) u v B) ((fun G A => (P n).ms (w G A)) G B)) x.1 B) 0 else 0) A ≤ (fun x => 0 * (fun G A => (P n).ms (w G A)) G x) A
  · suffices ∀ v B, P n (w ((u, v) ::ₘ G) B) ≤ Λ (tab some (fun A => P n (w G A)) u v B) by simp [psi, this, pick]
    intro v B
    --> v : Fin n;  B : Multiset (Fin n × Option Δ)
    unfold tab; simp only [e, ms_comm Λ, ← mul_assoc, ms_mul']
    --> ⊢ (P n).ms (w ((u, v) ::ₘ G) B) ≤ (P n).ms fun y => (Λ fun x => K.b (σ n y u) ((some x.1).getD K.o) * K.b (σ n y v) ((some x.2).getD K.o)) * w G B y
    exact Pr.mono _ fun s => by simpa [w, bi, mul_assoc, mul_left_comm] using mul_le_mul_of_nonneg_right (g (σ n s u) (σ n s v)).1 (w0 G B s).le

end Ker
end
end L

end

section -- L.Mv


/-! Products of measures, and a maximum principle for polynomials with positive coefficients. -/
namespace L
open Real Set Filter Topology
open scoped Classical
noncomputable section

variable {α β γ ι : Type}

def mb (μ : Ms α) (k : α → Ms β) : Ms β := μ.comp (.pi k)

@[simp] theorem mb_ap (μ : Ms α) (k : α → Ms β) (g) : mb μ k g = μ (k · g) := rfl

theorem ms_const (μ : Ms α) (c) : μ (fun _ => c) = c * μ 1 := by rw [← ms_mul]; /-> ⊢ (μ fun x => c) = μ fun x => c * 1 x -/ simp

theorem ms_mono {μ : Ms α} (h : Monotone μ) {f g : α → ℝ} (H : ∀ x, f x ≤ g x) : μ f ≤ μ g := h H

theorem ms_pos {μ : Ms α} (h : Monotone μ) {g : α → ℝ} (H : ∀ x, 0 ≤ g x) : 0 ≤ μ g := by simpa using ms_mono h H

theorem ms_pr [Nonempty α] {μ : Ms α} (h : Monotone μ) : ∃ s ≥ 0, ∃ ν : Pr α, ∀ g, μ g = s * ν g := by
  rcases (ms_pos (g := 1) h (by simp)).eq_or_lt with e | e
  --> e : 0 = μ 1
  · refine ⟨0, le_rfl, .dir (Classical.arbitrary _), fun g => ?_⟩
    --> g : α → ℝ  ⊢ μ g = 0 * (Pr.dir (Classical.arbitrary α)).ms g
    obtain ⟨s, hs⟩ := ms_fin μ
    --> s : Finset α;  hs : ∀ (t : Finset α), s ⊆ t → ∀ (g : α → ℝ), μ g = ∑ x ∈ t, μ (Pi.single x 1) * g x
    have e (x) : μ (Pi.single x 1) = 0 := le_antisymm (e ▸ ms_mono h (by simp [Pi.single_apply, ite_le_one])) (ms_pos h (by grind))
    simp [hs s subset_rfl g, e]
  --> e : 0 < μ 1
  · exact ⟨_, e.le, ⟨(μ 1)⁻¹ • μ, fun H => (inv_mul_le_iff₀' e).2 (ms_const μ _ ▸ ms_mono h H)⟩, by simp [e.ne']⟩

instance mvc (k : α → Ms β) : LeftCommutative fun x (P : Ms (Multiset β)) => mb (k x) fun t => mb P fun B => .proj (t ::ₘ B) :=
  ⟨fun x _ _ => by ext; simp only [mb_ap]; rw [ms_comm]; /-> x✝ : Multiset β → ℝ  ⊢ ((k x✝²) fun y => (k x) fun x => x✝¹ fun x_1 => (ContinuousLinearMap.proj (y ::ₘ x_1)) fun x_2 => (ContinuousLinearMap.proj (x ::ₘ x_2)) x✝) = (k x✝²) fun x_1 => (k x) fun x => x✝¹ fun x_2 => (ContinuousLinearMap.proj (x ::ₘ x_2)) fun x => (ContinuousLinearMap.proj (x_1 ::ₘ x)) x✝ -/ simp [Multiset.cons_swap]⟩

def mv (k : α → Ms β) (A : Multiset α) : Ms (Multiset β) :=
  A.foldr (fun x P => mb (k x) fun t => mb P fun B => .proj (t ::ₘ B)) (.proj 0)

def pw (ν : Ms α) (n : ℕ) := mv (fun _ => ν) (.replicate n ())

section
variable (k : α → Ms β) (ν : Ms β) (A : Multiset α) (f g : Multiset β → ℝ)
@[simp] theorem mv_zero : mv k 0 g = g 0 := rfl
@[simp] theorem mv_cons (x) : mv k (x ::ₘ A) g = k x fun t => mv k A fun B => g (t ::ₘ B) := by simp [mv]
@[simp] theorem pw_zero : pw ν 0 g = g 0 := rfl
theorem pw_succ (n) : pw ν (n + 1) g = ν fun t => pw ν n fun B => g (t ::ₘ B) := by simp [pw]

theorem av_eq (k : α → Pr β) : av k A 0 g = mv (k · |>.ms) A g := by
  induction A using Multiset.induction_on generalizing g <;> simp [*]

theorem mv_comp (k' : β → Ms γ) (g) : mv k A (mv k' · g) = mv (fun x => mb (k x) k') A g := by
  induction A using Multiset.induction_on generalizing g <;> simp [*, ms_comm (mv k _) (k' _)]

theorem mv_det (s : α → ℝ) (h : α → β) (e : ∀ x g, k x g = s x * g (h x)) : mv k A g = (A.map s).prod * g (A.map h) := by
  induction A using Multiset.induction_on generalizing g <;> simp [*, mul_assoc]

theorem pw_map (μ : Ms α) (s : α → ℝ) (h : α → β) (e : ∀ g, ν g = μ fun x => s x * g (h x)) (n) :
    pw ν n g = pw μ n fun A => (A.map s).prod * g (A.map h) := by
  induction n generalizing g <;> simp [*, pw_succ, mul_assoc]

theorem pw_const (c n) : pw ν n (fun _ => c) = c * ν 1 ^ n := by
  induction n <;> simp [*, pw_succ, ms_const ν, pow_succ, mul_assoc]

variable {k ν A f g}

theorem mv_mono (hk : ∀ x, Monotone (k x)) (h : ∀ B, B.card = A.card → f B ≤ g B) : mv k A f ≤ mv k A g := by
  induction A using Multiset.induction_on generalizing f g with
  --> h : ∀ (B : Multiset β), B.card = Multiset.card 0 → f B ≤ g B  ⊢ (mv k 0) f ≤ (mv k 0) g
  | empty => exact h 0 rfl
  --> x : α
  --> ih : ∀ {f g : Multiset β → ℝ}, (∀ (B : Multiset β), B.card = A.card → f B ≤ g B) → (mv k A) f ≤ (mv k A) g
  --> h : ∀ (B : Multiset β), B.card = (x ::ₘ A).card → f B ≤ g B
  --> ⊢ (mv k (x ::ₘ A)) f ≤ (mv k (x ::ₘ A)) g
  | cons x A ih => simp only [mv_cons]; /-> ⊢ ((k x) fun t => (mv k A) fun B => f (t ::ₘ B)) ≤ (k x) fun t => (mv k A) fun B => g (t ::ₘ B) -/ exact hk x fun t => ih fun B e => h _ (by simpa)

theorem pw_mono {n} (hk : Monotone ν) (h : ∀ B, B.card = n → f B ≤ g B) : pw ν n f ≤ pw ν n g :=
  mv_mono (fun _ => hk) (by simpa)
end

variable [Fintype ι]

def vec (ν : ι → ℝ) : Ms ι := ∑ i, ν i • .proj i

theorem vec_ap (ν g : ι → ℝ) : vec ν g = ν ⬝ᵥ g := by simp [vec, dotProduct]

theorem vec_mono {ν : ι → ℝ} (h : 0 ≤ ν) : Monotone (vec ν) := fun _ _ e => by
  --> ⊢ (vec ν) x✝¹ ≤ (vec ν) x✝
  simpa only [vec_ap] using dotProduct_le_dotProduct_of_nonneg_left e h

theorem bipolar {S : Set (ι → ℝ)} (h : Convex ℝ S) {X} (H : ∀ d u, (∀ Z ∈ S, d ⬝ᵥ Z ≤ u) → d ⬝ᵥ X ≤ u) : X ∈ closure S := by
  by_contra hc
  --> hc : X ∉ closure S  ⊢ False
  obtain ⟨φ, u, h1, h2⟩ := geometric_hahn_banach_closed_point h.closure isClosed_closure hc
  --> φ : StrongDual ℝ (ι → ℝ);  u : ℝ;  h1 : ∀ a ∈ closure S, φ a < u;  h2 : u < φ X
  have e := (ms_fin φ).choose_spec _ (Finset.subset_univ _)
  --> e : ∀ (g : ι → ℝ), φ g = ∑ x, φ (Pi.single x 1) * g x
  exact h2.not_ge (e X ▸ H _ u fun Z hZ => (e Z).ge.trans (h1 Z (subset_closure hZ)).le)

theorem pw_count (ν : ι → ℝ) (i k) (g : Multiset ι → ℝ) :
    pw (vec ν) (k + 1) (fun A => A.count i * g A) = (k + 1) * ν i * pw (vec ν) k fun A => g (i ::ₘ A) := by
  have e (g : ι → ℝ) : vec ν (fun t => (if i = t then 1 else 0 : ℕ) * g t) = ν i * g i := by simp [vec]
  induction k generalizing g with
    (rw [pw_succ]; simp only [Multiset.count_cons, Nat.cast_add, add_mul, ms_add, ms_mul, e])
  --> ⊢ (((vec ν) fun x => (pw (vec ν) 0) fun x_1 => ↑(Multiset.count i x_1) * g (x ::ₘ x_1)) + ν i * (pw (vec ν) 0) fun x => g (i ::ₘ x)) = (↑0 * ν i * (pw (vec ν) 0) fun x => g (i ::ₘ x)) + 1 * ν i * (pw (vec ν) 0) fun x => g (i ::ₘ x)
  | zero => simp
  --> ih : ∀ (g : Multiset ι → ℝ), ((pw (vec ν) (k + 1)) fun A => ↑(Multiset.count i A) * g A) = (↑k + 1) * ν i * (pw (vec ν) k) fun A => g (i ::ₘ A)
  --> ⊢ (((vec ν) fun x => (pw (vec ν) (k + 1)) fun x_1 => ↑(Multiset.count i x_1) * g (x ::ₘ x_1)) + ν i * (pw (vec ν) (k + 1)) fun x => g (i ::ₘ x)) = ((↑k * ν i * (pw (vec ν) (k + 1)) fun x => g (i ::ₘ x)) + ↑1 * ν i * (pw (vec ν) (k + 1)) fun x => g (i ::ₘ x)) + 1 * ν i * (pw (vec ν) (k + 1)) fun x => g (i ::ₘ x)
  | succ k ih => simp only [ih]; simp [pw_succ, Multiset.cons_swap i]; /-> ⊢ ((↑k + 1) * ν i * (vec ν) fun x => (pw (vec ν) k) fun A => g (x ::ₘ i ::ₘ A)) = (↑k * ν i * (vec ν) fun x => (pw (vec ν) k) fun A => g (x ::ₘ i ::ₘ A)) + ν i * (vec ν) fun x => (pw (vec ν) k) fun A => g (x ::ₘ i ::ₘ A) -/ ring

theorem tilt_exp {D : Set (ι → ℝ)} (hD : Convex ℝ D) {η δ : ℝ} (h0 : 0 < η) (d0 : 0 < δ) (d : D) : ∃ t > 0, ∀ ν ∈ D, (∀ i, η ≤ ν i) →
    ∃ s ≥ 0, ν * s ∈ D ∧ ∀ A : Multiset ι, t * (A.map fun i => d.1 i / ν i - 1 - δ).sum ≤ (A.map s).prod := by
  have ev (c : ℝ) {e : ℝ} (h : 0 < e) : ∀ᶠ t in 𝓝[>] 0, t * c < e :=
    ((continuous_mul_const c).tendsto 0).eventually_lt_const (by simpa) |>.filter_mono nhdsWithin_le_nhds
  obtain ⟨t, ⟨h1, h2⟩, t0, t1⟩ := (((ev (‖d.1‖ / η + 1) one_half_pos).and (ev (2 * (‖d.1‖ / η + 1) ^ 2) d0)).and
    (Ioc_mem_nhdsGT one_pos)).exists
  --> t : ℝ;  h1 : t * (‖↑d‖ / η + 1) < 1 / 2;  h2 : t * (2 * (‖↑d‖ / η + 1) ^ 2) < δ;  t0 : 0 < t
  --> t1 : t ≤ 1
  refine ⟨t, t0, fun ν hν h => ?_⟩
  --> ν : ι → ℝ;  hν : ν ∈ D;  h : ∀ (i : ι), η ≤ ν i
  have n0 (i) := h0.trans_le (h i)
  --> n0 : ∀ (i : ι), 0 < ν i
  have e (i) : exp (t * (d.1 i / ν i - 1 - δ)) ≤ 1 + t * (d.1 i / ν i - 1) := by
    grw [← show |d.1 i / ν i - 1| ≤ ‖d.1‖ / η + 1 by
      grw [abs_sub, abs_div, abs_of_pos (n0 i), ← h, ← norm_le_pi_norm _ i]; simp] at h1 h2
    --> h2 : t * (2 * |↑d i / ν i - 1| ^ 2) < δ;  h1 : t * |↑d i / ν i - 1| < 1 / 2
    generalize d.1 i / ν i - 1 = x at *
    --> x : ℝ;  h2 : t * (2 * |x| ^ 2) < δ;  h1 : t * |x| < 1 / 2  ⊢ rexp (t * (x - δ)) ≤ 1 + t * x
    rw [sq_abs] at h2; grw [← neg_le_abs] at h1
    --> h2 : t * (2 * x ^ 2) < δ;  h1 : t * -x < 1 / 2
    grw [← h2, ← one_le_div (exp_pos _), div_eq_mul_inv, ← exp_neg, ← add_one_le_exp] <;> nlinarith [sq_nonneg (t * x)]
  refine ⟨_, fun i => (exp_nonneg _).trans (e i), ?_, fun A => ?_⟩
  --> ⊢ (ν * fun i => 1 + t * (↑d i / ν i - 1)) ∈ D
  · convert hD.add_smul_sub_mem hν d.2 ⟨t0.le, t1⟩ using 1
    --> ⊢ (ν * fun i => 1 + t * (↑d i / ν i - 1)) = ν + t • (↑d - ν)
    ext i; have := n0 i; simp; /-> i : ι;  this : 0 < ν i  ⊢ ν i * (1 + t * (↑d i / ν i - 1)) = ν i + t * (↑d i - ν i) -/ field_simp
  --> A : Multiset ι  ⊢ … ≤ (Multiset.map (fun i => 1 + t * (↑d i / ν i - 1)) A).prod
  · refine le_trans ?_ (Multiset.prod_map_le_prod_map₀ _ _ (fun _ _ => exp_nonneg _) fun i _ => e i)
    --> ⊢ … ≤ (Multiset.map (fun x => rexp (t * (↑d x / ν x - 1 - δ))) A).prod
    have := add_one_le_exp (A.map fun i => t * (d.1 i / ν i - 1 - δ)).sum
    --> this : (Multiset.map (fun i => t * (↑d i / ν i - 1 - δ)) A).sum + 1 ≤ rexp (Multiset.map (fun i => t * (↑d i / ν i - 1 - δ)) A).sum
    rw [exp_multiset_sum, Multiset.map_map, Multiset.sum_map_mul_left] at this
    --> this : t * (Multiset.map (fun i => ↑d i / ν i - 1 - δ) A).sum + 1 ≤ (Multiset.map (rexp ∘ fun i => t * (↑d i / ν i - 1 - δ)) A).prod
    exact (lt_add_one _).le.trans this

theorem maxp (Λ : Ms (ι × ι)) {D : Set (ι → ℝ)} (hD : Convex ℝ D) {η δ c : ℝ} (h0 : 0 < η) (d0 : 0 < δ) (c0 : 0 < c)
    (h : ∀ X ≥ 0, (∀ d ∈ D, d ⬝ᵥ X ≤ 1 + δ) → Λ (fun z => X z.1 * X z.2) < c) :
    ∃ C, ∀ k, ∀ Φ ≥ 0, ∀ a, (∀ ν ∈ D, 0 ≤ ν → pw (vec ν) (k + 2) Φ ≤ a) → ∀ ν ∈ D, (∀ i, η ≤ ν i) →
      pw (vec ν) k (fun A => Λ fun z => Φ (z.1 ::ₘ z.2 ::ₘ A)) ≤ (c + C / (k + 1)) * a := by
  obtain ⟨S, hS⟩ := ((isCompact_Icc (a := 0) (b := fun _ : ι => 1 / η)).inter_right (t := {X | c ≤ Λ fun z => X z.1 * X z.2})
    (isClosed_le (by fun_prop) (by fun_prop))).elim_finite_subcover (fun d : D => {X | 1 + δ < d.1 ⬝ᵥ X})
    (fun _ => isOpen_lt (by fun_prop) (by fun_prop)) fun X hX => by simpa using mt (h X hX.1.1) hX.2.out.not_gt
  --> S : Finset ↑D
  --> hS : (Icc 0 fun x => 1 / η) ∩ {X | c ≤ Λ fun z => X z.1 * X z.2} ⊆ ⋃ i ∈ S, {X | 1 + δ < ↑i ⬝ᵥ X}
  choose t t0 ht using tilt_exp hD h0 (half_pos d0)
  --> t : ↑D → ℝ;  t0 : ∀ (d : ↑D), t d > 0
  --> ht : ∀ (d : ↑D), ∀ ν ∈ D, (∀ (i : ι), η ≤ ν i) → ∃ s ≥ 0, ν * s ∈ D ∧ ∀ (A : Multiset ι), t d * (Multiset.map (fun i => ↑d i / ν i - 1 - δ / 2) A).sum ≤ (Multiset.map s A).prod
  obtain ⟨_, B, B0, hB⟩ := ms_bound Λ
  --> w✝ : Finset (ι × ι);  B : ℝ;  B0 : 0 < B
  --> hB : ∀ (g : ι × ι → ℝ) (d : ℝ), 0 ≤ d → (∀ x ∈ w✝, |g x| ≤ d) → |Λ g| ≤ B * d
  obtain ⟨B, B0, hB⟩ : ∃ B > 0, ∀ g, (∀ z, |g z| ≤ 1 / η * (1 / η + 1 / η)) → Λ g ≤ B :=
    ⟨B * (1 / η * (1 / η + 1 / η)), by positivity, fun g h => le_of_abs_le (hB g _ (by positivity) fun z _ => h z)⟩
  refine ⟨B + ∑ d ∈ S, B / (t d * (δ / 2)), fun k Φ P0 a H ν hν h1 => ?_⟩
  --> k : ℕ;  Φ : Multiset ι → ℝ;  P0 : Φ ≥ 0;  a : ℝ;  H : ∀ ν ∈ D, 0 ≤ ν → (pw (vec ν) (k + 2)) Φ ≤ a
  --> ν : ι → ℝ;  hν : ν ∈ D;  h1 : ∀ (i : ι), η ≤ ν i
  --> ⊢ … ≤ (c + (B + ∑ d ∈ S, B / (t d * (δ / 2))) / (↑k + 1)) * a
  choose s s0 s1 s2 using (ht · ν hν h1)
  --> s : ↑D → ι → ℝ;  s0 : ∀ (x : ↑D), s x ≥ 0;  s1 : ∀ (x : ↑D), ν * s x ∈ D
  --> s2 : ∀ (x : ↑D) (A : Multiset ι), t x * (Multiset.map (fun i => ↑x i / ν i - 1 - δ / 2) A).sum ≤ (Multiset.map (s x) A).prod
  have n0 (i) := h0.trans_le (h1 i)
  --> n0 : ∀ (i : ι), 0 < ν i
  have n1 : 0 ≤ ν := (n0 · |>.le)
  calc _ = pw (vec ν) (k + 2) fun A => Λ fun z => A.count z.1 * ((A.count z.2 - if z.2 = z.1 then 1 else 0) * Φ A) /
        ((k + 2) * ν z.1 * ((k + 1) * ν z.2)) := by
        simp only [ms_comm _ Λ]; refine ms_congr fun z => ?_
        --> z : ι × ι
        --> ⊢ ((pw (vec ν) k) fun x => Φ (z.1 ::ₘ z.2 ::ₘ x)) = (pw (vec ν) (k + 2)) fun x => ↑(Multiset.count z.1 x) * ((↑(Multiset.count z.2 x) - if z.2 = z.1 then 1 else 0) * Φ x) / …
        have := n0 z.1; have := n0 z.2
        --> this✝ : 0 < ν z.1;  this : 0 < ν z.2
        simp [pw_count, Multiset.count_cons]; field_simp; /-> ⊢ … * (↑k + 2) = ((pw (vec ν) k) fun x => Φ (z.1 ::ₘ z.2 ::ₘ x)) * (↑k + 1 + 1) -/ ring
    _ ≤ pw (vec ν) (k + 2) fun A => (c + (B + ∑ d ∈ S, B / (t d * (δ / 2)) * (A.map (s d)).prod) / (k + 1)) * Φ A :=
        pw_mono (vec_mono n1) fun A hA => ?_
    _ ≤ _ := by
        simp only [add_mul, div_mul_eq_mul_div _ (k + 1 : ℝ), S.sum_mul, mul_assoc, ms_add, ms_div, ms_mul, ms_sum]
        --> ⊢ c * (pw (vec ν) (k + 2)) Φ + (B * (pw (vec ν) (k + 2)) Φ + ∑ x ∈ S, B / (t x * (δ / 2)) * (pw (vec ν) (k + 2)) fun x_1 => (Multiset.map (s x) x_1).prod * Φ x_1) / (↑k + 1) ≤ c * a + (B * a + ∑ i ∈ S, B / (t i * (δ / 2)) * a) / (↑k + 1)
        have := H ν hν n1
        --> this : (pw (vec ν) (k + 2)) Φ ≤ a
        gcongr with d
        --> d : ↑D;  a✝ : d ∈ S  ⊢ 0 ≤ B / (t d * (δ / 2))
        · have := t0 d; /-> this : t d > 0 -/ positivity
        --> d : ↑D;  a✝ : d ∈ S  ⊢ ((pw (vec ν) (k + 2)) fun x => (Multiset.map (s d) x).prod * Φ x) ≤ a
        · exact (pw_map _ Φ (vec ν) (s d) (·) (by simp [vec, mul_assoc]) _).ge.trans (H _ (s1 d) (mul_nonneg n1 (s0 d))) |>.trans_eq'
            (by simp)
  --> A : Multiset ι;  hA : A.card = k + 2
  --> ⊢ (Λ fun z => ↑(Multiset.count z.1 A) * ((↑(Multiset.count z.2 A) - if z.2 = z.1 then 1 else 0) * Φ A) / ((↑k + 2) * ν z.1 * ((↑k + 1) * ν z.2))) ≤ (c + (B + ∑ d ∈ S, B / (t d * (δ / 2)) * (Multiset.map (s d) A).prod) / (↑k + 1)) * Φ A
  let X (i) := A.count i / (k + 2) / ν i
  have X0 (i) : 0 ≤ X i := by have := n0 i; /-> this : 0 < ν i -/ positivity
  have X1 (i) : |X i| ≤ 1 / η :=
    (abs_of_nonneg (X0 i)).trans_le (div_le_div₀ zero_le_one (div_le_one_of_le₀ (mod_cast hA ▸ A.count_le_card i) (by positivity)) h0 (h1 i))
  trans (Λ (fun z => X z.1 * X z.2) + Λ (fun z => X z.1 * (X z.2 - (if z.2 = z.1 then 1 else 0) / ν z.2)) / (k + 1)) * Φ A
  --> ⊢ … ≤ ((Λ fun z => X z.1 * X z.2) + (Λ fun z => X z.1 * (X z.2 - (if z.2 = z.1 then 1 else 0) / ν z.2)) / (↑k + 1)) * Φ A
  · rw [← ms_div, ← ms_add, ← ms_mul']
    --> ⊢ … ≤ Λ fun x => (X x.1 * X x.2 + X x.1 * (X x.2 - (if x.2 = x.1 then 1 else 0) / ν x.2) / (↑k + 1)) * Φ A
    exact (ms_congr fun z => by simp only [X]; have := n0 z.1; have := n0 z.2; field_simp; ring).le
  --> ⊢ ((Λ fun z => X z.1 * X z.2) + (Λ fun z => X z.1 * (X z.2 - (if z.2 = z.1 then 1 else 0) / ν z.2)) / (↑k + 1)) * Φ A ≤ …
  grw [hB (fun z => _ * (_ - _)) fun z => by grw [abs_mul, abs_sub, X1, X1, abs_div, abs_of_pos (n0 _), ← h1]; gcongr; /-> z : ι × ι  ⊢ |if z.2 = z.1 then 1 else 0| ≤ 1 -/ grind]
  swap; /-> ⊢ 0 ≤ Φ A -/ exact P0 A
  --> ⊢ ((Λ fun z => X z.1 * X z.2) + B / (↑k + 1)) * Φ A ≤ …
  refine mul_le_mul_of_nonneg_right ?_ (P0 A)
  --> ⊢ (Λ fun z => X z.1 * X z.2) + B / (↑k + 1) ≤ c + …
  rw [add_comm B, add_div, ← add_assoc, add_le_add_iff_right]
  --> ⊢ (Λ fun z => X z.1 * X z.2) ≤ c + (∑ d ∈ S, B / (t d * (δ / 2)) * (Multiset.map (s d) A).prod) / (↑k + 1)
  have p0 (d) (_ : d ∈ S) : 0 ≤ B / (t d * (δ / 2)) * (A.map (s d)).prod :=
    mul_nonneg (by have := t0 d; positivity) (Multiset.prod_map_nonneg fun i _ => s0 d i)
  rcases lt_or_ge (Λ fun z => X z.1 * X z.2) c with h | h
  --> h : (Λ fun z => X z.1 * X z.2) < c
  · grw [← S.sum_nonneg p0]; /-> ⊢ (Λ fun z => X z.1 * X z.2) ≤ c + 0 / (↑k + 1) -/ simp [h.le]
  --> h : c ≤ Λ fun z => X z.1 * X z.2
  obtain ⟨d, hd, h⟩ := mem_iUnion₂.1 (@hS X ⟨⟨X0, fun i => le_of_abs_le (X1 i)⟩, h⟩)
  --> d : ↑D;  hd : d ∈ S;  h : X ∈ {X | 1 + δ < ↑d ⬝ᵥ X}
  have := t0 d
  --> this : t d > 0
  have e : (k + 1) * (δ / 2) ≤ (A.map fun i => d.1 i / ν i - 1 - δ / 2).sum := by
    have : (A.map fun i => d.1 i / ν i).sum = (k + 2) * d.1 ⬝ᵥ X := by
      rw [Finset.sum_multiset_map_count, Finset.sum_subset (Finset.subset_univ _) (by simp +contextual), dotProduct, Finset.mul_sum]
      --> ⊢ ∑ x, Multiset.count x A • (↑d x / ν x) = ∑ i, (↑k + 2) * (↑d i * X i)
      congr! 1; simp [X]; /-> x✝ : ι;  a✝ : x✝ ∈ Finset.univ  ⊢ ↑(Multiset.count x✝ A) * (↑d x✝ / ν x✝) = (↑k + 2) * (↑d x✝ * (↑(Multiset.count x✝ A) / (↑k + 2) / ν x✝)) -/ field_simp
    simp [this, hA]; /-> ⊢ (↑k + 1) * (δ / 2) ≤ (↑k + 2) * ↑d ⬝ᵥ X - (1 + (1 + ↑k)) - (δ / 2 + (δ / 2 + ↑k * (δ / 2))) -/ nlinarith [h.out, k.cast_nonneg (α := ℝ)]
  grw [← S.single_le_sum p0 hd, ← s2, ← e, hB _ fun z => by grw [abs_mul, X1, X1]; simp [h0, h0.le], ← c0]
  --> ⊢ B ≤ 0 + B / (t d * (δ / 2)) * (t d * ((↑k + 1) * (δ / 2))) / (↑k + 1)
  field_simp; /-> ⊢ B ≤ 0 + B -/ simp

end
end L

end

section -- L.Outer



/-! Edges cost no more than pairs of independent fields, for the worst law that no response beats. -/
namespace L
open Real Set Filter Topology
open scoped Classical
noncomputable section

variable {Δ : Type} {K : Ker Δ} {p δ : ℝ} {Λ : Ms (Δ × Δ)} {𝓕 : Set (Ms Δ)}

def Resp (B : Δ → Δ → ℝ) (𝓕 : Set (Ms Δ)) : Prop :=
  Convex ℝ 𝓕 ∧ 0 ∈ 𝓕 ∧ ∀ ρ ∈ 𝓕, Monotone ρ ∧ ρ (fun x => ρ (B x)) ≤ 1

theorem ray {a b : ℝ} (h : ∀ t ≥ 0, t * a ≤ b) : a ≤ 0 := by
  by_contra! hc
  --> hc : 0 < a  ⊢ False
  linarith [le_abs_self b, div_mul_cancel₀ _ hc.ne' ▸ h ((|b| + 1) / a) (by positivity)]

namespace Ker

def Cone (K : Ker Δ) (p : ℝ) (Φ : Multiset Δ → ℝ) : Prop :=
  ∀ A (φ : Ms Δ), (∀ x, φ (K.b x · ^ p) ≤ 0) → φ (fun f => Φ (f ::ₘ A)) ≤ 0

theorem Cone.mono {Φ} (h : K.Cone p Φ) {μ ν : Ms Δ} (m0 : Monotone μ) (n0 : Monotone ν)
    (H : ∀ x, μ (K.b x · ^ p) ≤ ν (K.b x · ^ p)) (k) : pw μ k Φ ≤ pw ν k Φ := by
  induction k generalizing Φ with
  --> ⊢ (pw μ 0) Φ ≤ (pw ν 0) Φ
  | zero => rfl
  | succ k ih =>
    --> ih : ∀ {Φ : Multiset Δ → ℝ}, K.Cone p Φ → (pw μ k) Φ ≤ (pw ν k) Φ
    --> ⊢ (pw μ (k + 1)) Φ ≤ (pw ν (k + 1)) Φ
    grw [pw_succ, pw_succ, ms_mono m0 fun t => @ih (fun B => Φ (t ::ₘ B)) fun A => by
      --> t : Δ;  A : Multiset Δ
      --> ⊢ ∀ (φ : Ms Δ), (∀ (x : Δ), (φ fun x_1 => K.b x x_1 ^ p) ≤ 0) → (φ fun f => (fun B => Φ (t ::ₘ B)) (f ::ₘ A)) ≤ 0
      simpa only [Multiset.cons_swap t] using h (t ::ₘ A), ms_comm, ms_comm ν]
    --> ⊢ ((pw ν k) fun y => μ fun x => Φ (x ::ₘ y)) ≤ (pw ν k) fun y => ν fun x => Φ (x ::ₘ y)
    exact pw_mono n0 fun A _ => by simpa using h A (μ - ν) (by simpa)

theorem mass_le (hp : p ∈ Ioc 0 1) {ρ : Ms Δ} (h : Monotone ρ ∧ ρ (fun x => ρ (K.b x · ^ p)) ≤ 1) : ρ 1 ≤ K.R := by
  have := (ms_mono h.1 fun x => ms_mono h.1 fun y => ((K.st_pure p x).bd hp y).2.1).trans h.2
  --> this : (ρ fun x => ρ fun y => K.R⁻¹) ≤ 1
  simp only [ms_const, mul_assoc, inv_mul_le_iff₀ K.R0] at this
  --> this : ρ 1 * ρ 1 ≤ K.R * 1
  nlinarith [K.R1]

theorem Good.below (g : K.Good p δ Λ) (hp : p ∈ Ioc 0 1) (d0 : 0 < δ) (d1 : δ ≤ 1 / 4) {μ ρ : Ms Δ} (m0 : Monotone μ)
    (h : Monotone ρ ∧ ρ (fun x => ρ (K.b x · ^ p)) ≤ 1) {F : Finset Δ} (ho : K.o ∈ F)
    (hF : ∀ f, ∃ g ∈ F, ∀ x, |K.b x f ^ p - K.b x g ^ p| ≤ δ) (H : ∀ f ∈ F, (1 - 2 * δ) * μ (K.b · f ^ p) < ρ (K.b · f ^ p) + δ) :
    bi Λ (fun f => μ (K.b · f ^ p)) (fun f => μ (K.b · f ^ p)) ≤ 1 + 53 * K.R ^ 3 * δ := by
  have R1 := K.R1; have r1 := mass_le hp h
  --> R1 : 1 ≤ K.R;  r1 : ρ 1 ≤ K.R
  have : 0 ≤ μ 1 := ms_pos m0 (by simp)
  have m1 : μ 1 ≤ 3 * K.R := by have := H _ ho; simp [K.one, ms_const] at this; /-> this : (1 - 2 * δ) * μ 1 < ρ 1 + δ -/ nlinarith
  have e (f) : μ (K.b f · ^ p) ≤ ρ (K.b · f ^ p) + 11 * K.R ^ 2 * δ := by
    obtain ⟨g, hg, e⟩ := hF f
    --> g : Δ;  hg : g ∈ F;  e : ∀ (x : Δ), |K.b x f ^ p - K.b x g ^ p| ≤ δ
    have h1 := ms_mono m0 fun x => le_of_abs_le (e x)
    --> h1 : (μ fun x => K.b x f ^ p - K.b x g ^ p) ≤ μ fun x => δ
    have h2 := ms_mono h.1 fun x => neg_le_of_abs_le (e x)
    --> h2 : (ρ fun x => -δ) ≤ ρ fun x => K.b x f ^ p - K.b x g ^ p
    have h3 := ms_mono m0 fun x => ((K.st_pure p x).bd hp g).2.2
    --> h3 : (μ fun x => K.b x g ^ p) ≤ μ fun x => K.R
    simp only [ms_sub, ms_const, K.symm f] at h1 h2 h3 ⊢
    --> h1 : ((μ fun x => K.b x f ^ p) - μ fun x => K.b x g ^ p) ≤ δ * μ 1
    --> h2 : -δ * ρ 1 ≤ (ρ fun x => K.b x f ^ p) - ρ fun x => K.b x g ^ p
    --> h3 : (μ fun x => K.b x g ^ p) ≤ K.R * μ 1
    --> ⊢ (μ fun x => K.b x f ^ p) ≤ (ρ fun x => K.b x f ^ p) + 11 * K.R ^ 2 * δ
    linear_combination h1 + h2 + H g hg + δ * (2 * h3 + r1 + (1 + 2 * K.R) * m1 + (1 + 5 * K.R) * R1)
  simp only [bi_left]; simp only [bi_right]
  --> ⊢ (μ fun x => μ fun x_1 => bi Λ (fun f => K.b x f ^ p) fun f => K.b x_1 f ^ p) ≤ 1 + 53 * K.R ^ 3 * δ
  grw [ms_mono m0 fun x => ms_mono m0 fun y => (g x y).2]
  --> ⊢ (μ fun x => μ fun y => K.b x y ^ p + δ) ≤ 1 + 53 * K.R ^ 3 * δ
  simp only [ms_add, ms_const]
  --> ⊢ (μ fun x => μ fun x_1 => K.b x x_1 ^ p) + δ * μ 1 * μ 1 ≤ 1 + 53 * K.R ^ 3 * δ
  grw [ms_mono m0 e, ms_add, ms_comm, ms_mono h.1 e, ms_add, ms_comm, h.2, ms_const, ms_const, m1, r1]
  --> ⊢ 1 + 11 * K.R ^ 2 * δ * K.R + 11 * K.R ^ 2 * δ * (3 * K.R) + δ * (3 * K.R) * μ 1 ≤ 1 + 53 * K.R ^ 3 * δ
  linear_combination 9 * K.R ^ 2 * δ * R1 + 3 * K.R * δ * m1

theorem Good.key (g : K.Good p δ Λ) (hp : p ∈ Ioc 0 1) (d0 : 0 < δ) (d1 : δ ≤ 1 / 4) (h : Resp (K.b · · ^ p) 𝓕) {F : Finset Δ}
    (ho : K.o ∈ F) (hF : ∀ f, ∃ g ∈ F, ∀ x, |K.b x f ^ p - K.b x g ^ p| ≤ δ) {Λ' : Ms (F × F)} (e : ∀ g, Λ g = Λ' fun z => g (z.1, z.2))
    {η X : F → ℝ} (hη : ∀ ρ ∈ 𝓕, ρ (fun x => η ⬝ᵥ (K.b x · ^ p)) ≤ δ) (X0 : 0 ≤ η ⬝ᵥ X)
    (H : ∀ d, (∃ ν ≥ η, (∀ ρ ∈ 𝓕, ρ (fun x => ν ⬝ᵥ (K.b x · ^ p)) ≤ 1) ∧ ∀ x, d ⬝ᵥ (K.b x ·.1 ^ p) ≤ ν ⬝ᵥ (K.b x · ^ p)) → d ⬝ᵥ X ≤ 1 + δ) :
    Λ' (fun z => X z.1 * X z.2) ≤ 1 + 53 * K.R ^ 3 * δ := by
  have h1 : X ∈ closure {Z | ∃ μ : Ms Δ, Monotone μ ∧ Z = fun f => μ (K.b · f.1 ^ p)} := by
    refine bipolar ?_ fun d u hd => le_trans (ray (b := 1 + δ) fun t t0 => ?_) (by simpa using hd 0 ⟨0, monotone_const, rfl⟩)
    --> ⊢ Convex ℝ {Z | ∃ μ, Monotone ⇑μ ∧ Z = fun f => μ fun x => K.b x ↑f ^ p}
    · rintro _ ⟨μ, m0, rfl⟩ _ ⟨ν, n0, rfl⟩ a b ha hb -
      --> μ : Ms Δ;  m0 : Monotone ⇑μ;  ν : Ms Δ;  n0 : Monotone ⇑ν;  a b : ℝ;  ha : 0 ≤ a;  hb : 0 ≤ b
      --> ⊢ ((a • fun f => μ fun x => K.b x ↑f ^ p) + b • fun f => ν fun x => K.b x ↑f ^ p) ∈ …
      exact ⟨a • μ + b • ν, (m0.const_mul ha).add (n0.const_mul hb), rfl⟩
    --> d : ↥F → ℝ;  u : ℝ
    --> hd : ∀ Z ∈ {Z | ∃ μ, Monotone ⇑μ ∧ Z = fun f => μ fun x => K.b x ↑f ^ p}, d ⬝ᵥ Z ≤ u;  t : ℝ
    --> t0 : t ≥ 0  ⊢ t * d ⬝ᵥ X ≤ 1 + δ
    refine le_trans (by simpa) (H (η + t • d) ⟨η, le_rfl, fun ρ h => by linarith [hη ρ h], fun x => ?_⟩)
    --> x : Δ  ⊢ ((η + t • d) ⬝ᵥ fun x_1 => K.b x ↑x_1 ^ p) ≤ η ⬝ᵥ fun x_1 => K.b x ↑x_1 ^ p
    simpa using mul_nonpos_of_nonneg_of_nonpos t0 (ray (a := d ⬝ᵥ (K.b x · ^ p)) (b := u) fun t t0 => by
      --> t0✝ : t✝ ≥ 0  ⊢ (t * d ⬝ᵥ fun x_1 => K.b x ↑x_1 ^ p) ≤ u
      simpa using hd (t • fun f : F => K.b x f ^ p) ⟨t • .proj x, (Function.monotone_eval x).const_mul t0, rfl⟩)
  have h2 : (1 - 2 * δ) • X ∈ closure {Z | ∃ ρ ∈ 𝓕, ∀ f, Z f ≤ ρ (K.b · f.1 ^ p)} := by
    refine bipolar ?_ fun d u hd => ?_
    --> ⊢ Convex ℝ {Z | ∃ ρ ∈ 𝓕, ∀ (f : ↥F), Z f ≤ ρ fun x => K.b x ↑f ^ p}
    · rintro Y ⟨μ, m0, m1⟩ Z ⟨ν, n0, n1⟩ a b ha hb e
      --> Y : ↥F → ℝ;  μ : Ms Δ;  m0 : μ ∈ 𝓕;  m1 : ∀ (f : ↥F), Y f ≤ μ fun x => K.b x ↑f ^ p;  Z : ↥F → ℝ
      --> ν : Ms Δ;  n0 : ν ∈ 𝓕;  n1 : ∀ (f : ↥F), Z f ≤ ν fun x => K.b x ↑f ^ p;  a b : ℝ;  ha : 0 ≤ a
      --> hb : 0 ≤ b;  e : a + b = 1
      --> ⊢ a • Y + b • Z ∈ {Z | ∃ ρ ∈ 𝓕, ∀ (f : ↥F), Z f ≤ ρ fun x => K.b x ↑f ^ p}
      exact ⟨_, h.1 m0 n0 ha hb e, fun f => by simp; /-> f : ↥F  ⊢ a * Y f + b * Z f ≤ (a * μ fun x => K.b x ↑f ^ p) + b * ν fun x => K.b x ↑f ^ p -/ grw [m1, n1]⟩
    --> d : ↥F → ℝ;  u : ℝ;  hd : ∀ Z ∈ {Z | ∃ ρ ∈ 𝓕, ∀ (f : ↥F), Z f ≤ ρ fun x => K.b x ↑f ^ p}, d ⬝ᵥ Z ≤ u
    --> ⊢ d ⬝ᵥ (1 - 2 * δ) • X ≤ u
    have u0 : 0 ≤ u := by simpa using hd 0 ⟨0, h.2.1, by simp⟩
    have d2 (f) : -d f ≤ 0 := ray (b := u) fun t t0 => by
      --> f : ↥F;  t : ℝ;  t0 : t ≥ 0  ⊢ t * -d f ≤ u
      simpa [mul_comm] using hd (-Pi.single f t) ⟨0, h.2.1, by simp; /-> ⊢ ∀ (a : Δ) (b : a ∈ F), 0 ≤ Pi.single f t ⟨a, b⟩ -/ grind⟩
    by_contra! hc
    --> hc : u < d ⬝ᵥ (1 - 2 * δ) • X  ⊢ False
    generalize e : d ⬝ᵥ _ = v at hc
    --> v : ℝ;  e : d ⬝ᵥ (1 - 2 * δ) • X = v;  hc : u < v
    have v0 := u0.trans_lt hc
    --> v0 : 0 < v
    obtain ⟨t, t0, t1⟩ : ∃ t > 0, t * v = 1 - δ := ⟨_, div_pos (by linarith) v0, div_mul_cancel₀ _ v0.ne'⟩
    have := H _ ⟨η + t • d, fun f => by simpa [t0] using d2 f, fun ρ h => ?_, fun _ => le_rfl⟩
    --> this : (η + t • d) ⬝ᵥ X ≤ 1 + δ
    · simp at this e; subst e; /-> e : ∀ (g : Δ × Δ → ℝ), Λ g = Λ' fun z => g (↑z.1, ↑z.2);  this : η ⬝ᵥ X + t * d ⬝ᵥ X ≤ 1 + δ;  hc : u < (1 - 2 * δ) * d ⬝ᵥ X;  v0 : 0 < (1 - 2 * δ) * d ⬝ᵥ X;  t1 : t * ((1 - 2 * δ) * d ⬝ᵥ X) = 1 - δ -/ nlinarith
    --> ρ : Ms Δ;  h : ρ ∈ 𝓕  ⊢ (ρ fun x => (η + t • d) ⬝ᵥ fun x_1 => K.b x ↑x_1 ^ p) ≤ 1
    have := hd _ ⟨ρ, h, fun _ => le_rfl⟩
    --> this : (d ⬝ᵥ fun x => ρ fun x_1 => K.b x_1 ↑x ^ p) ≤ u
    rw [← vec_ap, ms_comm] at this
    --> this : (ρ fun y => (vec d) fun x => K.b y ↑x ^ p) ≤ u
    simp [vec_ap] at this ⊢; /-> this : (ρ fun y => d ⬝ᵥ fun x => K.b y ↑x ^ p) ≤ u  ⊢ ((ρ fun x => η ⬝ᵥ fun x_1 => K.b x ↑x_1 ^ p) + t * ρ fun x => d ⬝ᵥ fun x_1 => K.b x ↑x_1 ^ p) ≤ 1 -/ nlinarith [hη ρ h]
  obtain ⟨Z, ⟨ρ, hρ, hZ⟩, h2⟩ := ((mem_closure_iff_frequently.1 h2).and_eventually (eventually_all.2 fun f =>
    (((continuous_apply f).tendsto _).add_const δ).eventually_const_lt (lt_add_of_pos_right _ d0))).exists
  --> Z : ↥F → ℝ;  h2 : ∀ (i : ↥F), ((1 - 2 * δ) • X) i < Z i + δ;  ρ : Ms Δ;  hρ : ρ ∈ 𝓕
  --> hZ : ∀ (f : ↥F), Z f ≤ ρ fun x => K.b x ↑f ^ p
  refine le_of_tendsto_of_frequently (Continuous.tendsto (f := fun X : F → ℝ => Λ' fun z => X z.1 * X z.2) (by fun_prop) X)
    (((mem_closure_iff_frequently.1 h1).and_eventually (eventually_all.2 fun f =>
    (((continuous_apply f).tendsto X).const_mul _).eventually_lt_const (h2 f))).mono ?_)
  --> ⊢ ∀ (x : ↥F → ℝ), (x ∈ {Z | ∃ μ, Monotone ⇑μ ∧ Z = fun f => μ fun x => K.b x ↑f ^ p} ∧ ∀ (i : ↥F), (1 - 2 * δ) * x i < Z i + δ) → (Λ' fun z => x z.1 * x z.2) ≤ 1 + 53 * K.R ^ 3 * δ
  rintro _ ⟨⟨μ, m0, rfl⟩, h3⟩
  --> μ : Ms Δ;  m0 : Monotone ⇑μ
  --> h3 : ∀ (i : ↥F), (1 - 2 * δ) * (fun f => μ fun x => K.b x ↑f ^ p) i < Z i + δ
  --> ⊢ (Λ' fun z => (fun f => μ fun x => K.b x ↑f ^ p) z.1 * (fun f => μ fun x => K.b x ↑f ^ p) z.2) ≤ 1 + 53 * K.R ^ 3 * δ
  exact (e _).ge.trans (g.below hp d0 d1 m0 (h.2.2 ρ hρ) ho hF fun f hf => by grw [← hZ ⟨f, hf⟩]; /-> f : Δ;  hf : f ∈ F  ⊢ ((1 - 2 * δ) * μ fun x => K.b x f ^ p) < Z ⟨f, hf⟩ + δ -/ exact h3 ⟨f, hf⟩)

theorem Good.outer (g : K.Good p δ Λ) (t : K.Tom 1) (hp : p ∈ Ioc 0 1) (d0 : 0 < δ) (d1 : δ ≤ 1 / 4) (h : Resp (K.b · · ^ p) 𝓕) :
    ∃ k, ∃ c > 0, ∀ (Φ : ℕ → Multiset Δ → ℝ) M a b, (∀ j, K.Cone p (Φ j)) → (∀ j A, 0 ≤ Φ j A) →
    (∀ j A, Φ (j + 1) A ≤ Λ fun z => Φ j (z.1 ::ₘ z.2 ::ₘ A)) → 0 ≤ b →
    (∀ ν : Ms Δ, Monotone ν → (∀ ρ ∈ 𝓕, ρ (fun x => ν (K.b x · ^ p)) ≤ 1) → pw ν (k + 2 * M) (Φ 0) ≤ b) →
    (∀ A, A.card = k → a ≤ Φ M A) → a * c ≤ (1 + 55 * K.R ^ 3 * δ) ^ M * b := by
  have R0 := K.R0
  --> R0 : 0 < K.R
  obtain ⟨F, ho, hF, Λ', e⟩ : ∃ F : Finset Δ, K.o ∈ F ∧ (∀ f, ∃ g ∈ F, ∀ x, |K.b x f ^ p - K.b x g ^ p| ≤ δ) ∧
      ∃ Λ' : Ms (F × F), ∀ g, Λ g = Λ' fun z => g (z.1, z.2) := by
    obtain ⟨N, hN⟩ := t.net d0
    --> N : Finset Δ;  hN : ∀ (f : Δ), ∃ g ∈ N, ∀ p ∈ Ioc 0 1, ∀ (X : Δ → ℝ), K.St p X → |X f - X g| ≤ δ
    obtain ⟨s, e⟩ := ms_fin Λ
    --> s : Finset (Δ × Δ)
    --> e : ∀ (t : Finset (Δ × Δ)), s ⊆ t → ∀ (g : Δ × Δ → ℝ), Λ g = ∑ x ∈ t, Λ (Pi.single x 1) * g x
    let F := insert K.o N ∪ s.image (·.1) ∪ s.image (·.2)
    refine ⟨F, by simp [F], fun f => (hN f).imp fun g h => ⟨by simp [F, h.1], fun x => h.2 p hp _ (K.st_pure p x)⟩,
      vec fun z => Λ (Pi.single (z.1, z.2) 1), fun g => ?_⟩
    --> g : Δ × Δ → ℝ  ⊢ Λ g = (vec fun z => Λ (Pi.single (↑z.1, ↑z.2) 1)) fun z => g (↑z.1, ↑z.2)
    simp only [e (F ×ˢ F) (by grind) g, vec_ap, dotProduct, Fintype.sum_prod_type, Finset.sum_product, ← F.sum_coe_sort]
    --> ⊢ ∑ i, ∑ i_1, Λ (Pi.single (↑i, ↑i_1) 1) * g (↑i, ↑i_1) = ∑ x, ∑ x_1, Λ (Pi.single (↑x, ↑x_1) 1) * g (↑x, ↑x_1)
    congr!
  obtain ⟨η, h0, h1⟩ := exists_pos_mul_lt d0 (F.card * K.R * K.R)
  --> η : ℝ;  h0 : 0 < η;  h1 : ↑F.card * K.R * K.R * η < δ
  have hη (ρ) (hρ : ρ ∈ 𝓕) : ρ (fun x => (fun _ : F => η) ⬝ᵥ (K.b x · ^ p)) ≤ δ := by
    have h := h.2.2 ρ hρ
    --> h : Monotone ⇑ρ ∧ (ρ fun x => ρ ((fun x1 x2 => K.b x1 x2 ^ p) x)) ≤ 1
    refine (ms_mono h.1 fun x => Finset.sum_le_sum fun (f : F) _ => mul_le_mul_of_nonneg_left ((K.st_pure p x).bd hp f).2.2 h0.le).trans ?_
    --> ⊢ (ρ fun x => ∑ i, η * K.R) ≤ δ
    grw [ms_const, mass_le hp h]
    --> ⊢ (∑ i, η * K.R) * K.R ≤ δ
    simp; /-> ⊢ ↑F.card * (η * K.R) * K.R ≤ δ -/ linarith
  --> hη : ∀ ρ ∈ 𝓕, (ρ fun x => (fun x => η) ⬝ᵥ fun x_1 => K.b x ↑x_1 ^ p) ≤ δ
  let D := {d : F → ℝ | ∃ ν ≥ fun _ : F => η, (∀ ρ ∈ 𝓕, ρ (fun x => ν ⬝ᵥ (K.b x · ^ p)) ≤ 1) ∧ ∀ x, d ⬝ᵥ (K.b x · ^ p) ≤ ν ⬝ᵥ (K.b x · ^ p)}
  obtain ⟨C, hC⟩ := maxp Λ' (D := D) (c := 1 + 54 * K.R ^ 3 * δ) (fun _ ⟨μ, m0, m1, m2⟩ _ ⟨ν, n0, n1, n2⟩ a b ha hb e =>
    ⟨a • μ + b • ν, convex_Ici (fun _ : F => η) (mem_Ici.2 m0) (mem_Ici.2 n0) ha hb e, fun ρ h => by simp; grw [m1 ρ h, n1 ρ h]; linarith,
      fun x => by simp; grw [m2, n2]⟩) h0 d0 (by positivity) fun X X0 H =>
    (g.key hp d0 d1 h ho hF e hη (dotProduct_nonneg_of_nonneg (fun _ => h0.le) X0) H).trans_lt (by gcongr; /-> X : ↥F → ℝ;  X0 : X ≥ 0;  H : ∀ d ∈ D, d ⬝ᵥ X ≤ 1 + δ  ⊢ 53 < 54 -/ norm_num)
  --> C : ℝ
  --> hC : ∀ (k : ℕ), ∀ Φ ≥ 0, ∀ (a : ℝ), (∀ ν ∈ D, 0 ≤ ν → (pw (vec ν) (k + 2)) Φ ≤ a) → ∀ ν ∈ D, (∀ (i : ↥F), η ≤ ν i) → ((pw (vec ν) k) fun A => Λ' fun z => Φ (z.1 ::ₘ z.2 ::ₘ A)) ≤ (1 + 54 * K.R ^ 3 * δ + C / (↑k + 1)) * a
  obtain ⟨k, hk⟩ := exists_nat_gt (C / (K.R ^ 3 * δ))
  --> k : ℕ;  hk : C / (K.R ^ 3 * δ) < ↑k
  have := Finset.card_pos.2 ⟨_, ho⟩
  --> this : 0 < F.card
  refine ⟨k, (F.card * η) ^ k, by positivity, fun Φ M a b P1 P0 P2 b0 hb ha => ?_⟩
  --> Φ : ℕ → Multiset Δ → ℝ;  M : ℕ;  a b : ℝ;  P1 : ∀ (j : ℕ), K.Cone p (Φ j)
  --> P0 : ∀ (j : ℕ) (A : Multiset Δ), 0 ≤ Φ j A
  --> P2 : ∀ (j : ℕ) (A : Multiset Δ), Φ (j + 1) A ≤ Λ fun z => Φ j (z.1 ::ₘ z.2 ::ₘ A);  b0 : 0 ≤ b
  --> hb : ∀ (ν : Ms Δ), Monotone ⇑ν → (∀ ρ ∈ 𝓕, (ρ fun x => ν fun x_1 => K.b x x_1 ^ p) ≤ 1) → (pw ν (k + 2 * M)) (Φ 0) ≤ b
  --> ha : ∀ (A : Multiset Δ), A.card = k → a ≤ Φ M A
  --> ⊢ a * (↑F.card * η) ^ k ≤ (1 + 55 * K.R ^ 3 * δ) ^ M * b
  have m {ν : F → ℝ} (h : 0 ≤ ν) : Monotone (mb (vec ν) (.proj ·.1)) := fun _ _ e => vec_mono h (e ·)
  have e (ν : F → ℝ) (n g) : pw (vec ν) n (fun A => g (A.map (·.1))) = pw (mb (vec ν) (.proj ·.1)) n g := by
    rw [pw_map _ g (vec ν) 1 (·.1)] <;> simp
  have z : 0 ≤ fun _ : F => η := fun _ => h0.le
  --> z : 0 ≤ fun x => η
  have key (j) : ∀ i, i + j = M → ∀ d ∈ D, 0 ≤ d →
      pw (vec d) (k + 2 * i) (fun A => Φ j (A.map (·.1))) ≤ (1 + 55 * K.R ^ 3 * δ) ^ j * b := by
    induction j with
      (rintro i rfl d ⟨ν, n0, n1, n2⟩ d2; grw [e, (P1 _).mono (m d2) (m (z.trans n0)) (by simpa [vec_ap])])
    --> i : ℕ;  hb : ∀ (ν : Ms Δ), Monotone ⇑ν → … → (pw ν (k + 2 * (i + 0))) (Φ 0) ≤ b
    --> ha : ∀ (A : Multiset Δ), A.card = k → a ≤ Φ (i + 0) A;  d ν : ↥F → ℝ;  n0 : ν ≥ fun x => η
    --> n1 : ∀ ρ ∈ 𝓕, (ρ fun x => ν ⬝ᵥ fun x_1 => K.b x ↑x_1 ^ p) ≤ 1
    --> n2 : ∀ (x : Δ), (d ⬝ᵥ fun x_1 => K.b x ↑x_1 ^ p) ≤ ν ⬝ᵥ fun x_1 => K.b x ↑x_1 ^ p;  d2 : 0 ≤ d
    --> ⊢ (pw (mb (vec ν) fun x => ContinuousLinearMap.proj ↑x) (k + 2 * i)) (Φ 0) ≤ (1 + 55 * K.R ^ 3 * δ) ^ 0 * b
    | zero => simpa using hb _ (m (z.trans n0)) (by simpa [vec_ap])
    | succ j ih =>
      --> i : ℕ;  hb : ∀ (ν : Ms Δ), Monotone ⇑ν → … → (pw ν (k + 2 * (i + (j + 1)))) (Φ 0) ≤ b
      --> ha : ∀ (A : Multiset Δ), A.card = k → a ≤ Φ (i + (j + 1)) A
      --> ih : ∀ (i_1 : ℕ), i_1 + j = i + (j + 1) → ∀ d ∈ D, 0 ≤ d → ((pw (vec d) (k + 2 * i_1)) fun A => Φ j (Multiset.map (fun x => ↑x) A)) ≤ (1 + 55 * K.R ^ 3 * δ) ^ j * b
      --> d ν : ↥F → ℝ;  n0 : ν ≥ fun x => η;  n1 : ∀ ρ ∈ 𝓕, (ρ fun x => ν ⬝ᵥ fun x_1 => K.b x ↑x_1 ^ p) ≤ 1
      --> n2 : ∀ (x : Δ), (d ⬝ᵥ fun x_1 => K.b x ↑x_1 ^ p) ≤ ν ⬝ᵥ fun x_1 => K.b x ↑x_1 ^ p;  d2 : 0 ≤ d
      --> ⊢ (pw (mb (vec ν) fun x => ContinuousLinearMap.proj ↑x) (k + 2 * i)) (Φ (j + 1)) ≤ (1 + 55 * K.R ^ 3 * δ) ^ (j + 1) * b
      rw [← e, pow_succ' _ j, mul_assoc _ _ b]
      --> ⊢ ((pw (vec ν) (k + 2 * i)) fun A => Φ (j + 1) (Multiset.map (fun x => ↑x) A)) ≤ (1 + 55 * K.R ^ 3 * δ) * ((1 + 55 * K.R ^ 3 * δ) ^ j * b)
      refine (pw_mono (vec_mono (z.trans n0)) fun A _ => (P2 _ _).trans (by simp [‹∀ g, Λ g = _›])).trans
        ((hC (k + 2 * i) _ (fun _ => P0 j _) _ (ih (i + 1) (by omega)) ν ⟨ν, n0, n1, by simp⟩ n0).trans ?_)
      --> ⊢ (1 + 54 * K.R ^ 3 * δ + C / (↑(k + 2 * i) + 1)) * ((1 + 55 * K.R ^ 3 * δ) ^ j * b) ≤ …
      gcongr ?_ * _
      --> ⊢ 1 + 54 * K.R ^ 3 * δ + C / (↑(k + 2 * i) + 1) ≤ 1 + 55 * K.R ^ 3 * δ
      grw [(div_le_comm₀ (by positivity) (by positivity)).1 (hk.le.trans (by norm_cast; omega))]; /-> ⊢ 1 + 54 * K.R ^ 3 * δ + K.R ^ 3 * δ ≤ 1 + 55 * K.R ^ 3 * δ -/ linarith
  grw [← key M 0 (by simp) _ ⟨_, le_rfl, fun ρ h => by linarith [hη ρ h], fun _ => le_rfl⟩ z, ← pw_mono (vec_mono z) fun A h => ha (A.map (·.1)) (by simpa), pw_const]
  --> ⊢ a * (↑F.card * η) ^ k ≤ a * (vec fun x => η) 1 ^ (k + 2 * 0)
  simp [vec]

end Ker
end
end L

end

section -- L.Deg


/-! Degrees are typical with high probability. -/
namespace L
open Real Filter Topology Finset
open scoped Classical
noncomputable section

variable {V : Type} [Fintype V] (q : ℕ → ℝ) (D : ℕ)

def nd (d : ℕ) (E : Multiset V) : ℝ := ∑ v, if E.count v = d then 1 else 0

def typ (c : ℕ) (E : Multiset V) : ℝ := if ∀ d < D, q d * Fintype.card V + c ≤ nd d E then 1 else 0

theorem nd_lip (d) (v : V) (E) : |nd d (v ::ₘ E) - nd d E| ≤ 1 := by
  rw [nd, nd, ← sum_sub_distrib, Fintype.sum_eq_single v (by simp +contextual)]; /-> ⊢ |(if Multiset.count v (v ::ₘ E) = d then 1 else 0) - if Multiset.count v E = d then 1 else 0| ≤ 1 -/ split_ifs <;> simp

theorem typ_pos (c) (E : Multiset V) : 0 ≤ typ q D c E := by unfold typ; /-> ⊢ 0 ≤ if ∀ d < D, q d * ↑(Fintype.card V) + ↑c ≤ nd d E then 1 else 0 -/ positivity

theorem typ_cons (c) (v : V) (E) : typ q D (c + 1) (v ::ₘ E) ≤ typ q D c E ∧ typ q D (c + 1) E ≤ typ q D c (v ::ₘ E) := by
  unfold typ; push_cast
  --> ⊢ ((if ∀ d < D, q d * ↑(Fintype.card V) + (↑c + 1) ≤ nd d (v ::ₘ E) then 1 else 0) ≤ if ∀ d < D, q d * ↑(Fintype.card V) + ↑c ≤ nd d E then 1 else 0) ∧ (if ∀ d < D, q d * ↑(Fintype.card V) + (↑c + 1) ≤ nd d E then 1 else 0) ≤ if ∀ d < D, q d * ↑(Fintype.card V) + ↑c ≤ nd d (v ::ₘ E) then 1 else 0
  constructor <;> split_ifs with h h' <;> norm_num <;> exact h' fun d hd => by linarith [h d hd, abs_le.1 (nd_lip d v E)]

omit [Fintype V] in
theorem pw_one (U : Pr V) (k c) : pw U.ms k (fun _ => c) = c := by simp [pw_const, Pi.one_def]

theorem pw_var (U : Pr V) (k) {F : Multiset V → ℝ} (h : ∀ v E, |F (v ::ₘ E) - F E| ≤ 1) :
    pw U.ms k (F · ^ 2) ≤ pw U.ms k F ^ 2 + k := by
  induction k generalizing F with
  --> ⊢ ((pw U.ms 0) fun x => F x ^ 2) ≤ (pw U.ms 0) F ^ 2 + ↑0
  | zero => simp
  | succ k ih =>
    --> ih : ∀ {F : Multiset V → ℝ}, (∀ (v : V) (E : Multiset V), |F (v ::ₘ E) - F E| ≤ 1) → ((pw U.ms k) fun x => F x ^ 2) ≤ (pw U.ms k) F ^ 2 + ↑k
    --> ⊢ ((pw U.ms (k + 1)) fun x => F x ^ 2) ≤ (pw U.ms (k + 1)) F ^ 2 + ↑(k + 1)
    grw [pw_succ, pw_succ, U.mono (g := fun v => 2 * pw U.ms k F * pw U.ms k (fun E => F (v ::ₘ E)) - pw U.ms k F ^ 2 + k + 1) fun v => ?_]
    --> ⊢ (U.ms fun v => (2 * (pw U.ms k) F * (pw U.ms k) fun E => F (v ::ₘ E)) - (pw U.ms k) F ^ 2 + ↑k + 1) ≤ (U.ms fun t => (pw U.ms k) fun B => F (t ::ₘ B)) ^ 2 + ↑(k + 1)
    · simp; /-> ⊢ (2 * (pw U.ms k) F * U.ms fun x => (pw U.ms k) fun E => F (x ::ₘ E)) - (pw U.ms k) F ^ 2 + ↑k + 1 ≤ (U.ms fun x => (pw U.ms k) fun E => F (x ::ₘ E)) ^ 2 + (↑k + 1) -/ linarith [sq_nonneg (pw U.ms k F - U fun v => pw U.ms k fun E => F (v ::ₘ E))]
    --> v : V
    --> ⊢ ((pw U.ms k) fun B => F (v ::ₘ B) ^ 2) ≤ (2 * (pw U.ms k) F * (pw U.ms k) fun E => F (v ::ₘ E)) - (pw U.ms k) F ^ 2 + ↑k + 1
    have h1 := pw_mono (n := k) (fun _ _ => U.mono) fun E _ => le_of_abs_le (h v E)
    --> h1 : ((pw U.ms k) fun E => F (v ::ₘ E) - F E) ≤ (pw U.ms k) fun E => 1
    have h2 := pw_mono (n := k) (fun _ _ => U.mono) fun E _ => neg_le_of_abs_le (h v E)
    --> h2 : ((pw U.ms k) fun E => -1) ≤ (pw U.ms k) fun E => F (v ::ₘ E) - F E
    simp only [pw_one, ms_sub] at h1 h2
    --> h1 : ((pw U.ms k) fun x => F (v ::ₘ x)) - (pw U.ms k) F ≤ 1
    --> h2 : -1 ≤ ((pw U.ms k) fun x => F (v ::ₘ x)) - (pw U.ms k) F
    nlinarith [@ih (fun E => F (v ::ₘ E)) fun u E => E.cons_swap u v ▸ h u _]

theorem pw_bin [Nonempty V] (v : V) (k d) {p : ℝ} (hp : p = 1 / Fintype.card V) :
    pw (Pr.unif V).ms k (fun E => if E.count v = d then 1 else 0) = k.choose d * p ^ d * (1 - p) ^ (k - d) := by
  have e (g : ℕ → ℝ) : Pr.unif V (fun u => g (if v = u then 1 else 0)) = g 0 + p * (g 1 - g 0) := by
    rw [ms_congr (g := fun u => g 0 + (if v = u then 1 else 0) * (g 1 - g 0)) (by grind), ms_add, ms_mul']; /-> ⊢ ((Pr.unif V).ms fun u => g 0) + ((Pr.unif V).ms fun u => if v = u then 1 else 0) * (g 1 - g 0) = g 0 + p * (g 1 - g 0) -/ simp [Pr.unif_ap, hp]
  induction k generalizing d with
  --> ⊢ ((pw (Pr.unif V).ms 0) …) = ↑(Nat.choose 0 d) * p ^ d * (1 - p) ^ (0 - d)
  | zero => cases d <;> simp
  | succ k ih =>
    --> ih : ∀ (d : ℕ), ((pw (Pr.unif V).ms k) fun E => if Multiset.count v E = d then 1 else 0) = ↑(k.choose d) * p ^ d * (1 - p) ^ (k - d)
    --> ⊢ ((pw (Pr.unif V).ms (k + 1)) …) = ↑((k + 1).choose d) * p ^ d * (1 - p) ^ (k + 1 - d)
    simp only [pw_succ, Multiset.count_cons]
    --> ⊢ ((Pr.unif V).ms fun t => (pw (Pr.unif V).ms k) fun B => if (Multiset.count v B + if v = t then 1 else 0) = d then 1 else 0) = …
    rw [e fun i => pw _ k fun E => if E.count v + i = d then 1 else 0]
    --> ⊢ ((pw (Pr.unif V).ms k) fun E => if Multiset.count v E + 0 = d then 1 else 0) + p * (((pw (Pr.unif V).ms k) fun E => if Multiset.count v E + 1 = d then 1 else 0) - (pw (Pr.unif V).ms k) fun E => if Multiset.count v E + 0 = d then 1 else 0) = …
    rcases d with _ | d <;> simp [ih, -Multiset.count_eq_zero, Nat.choose_succ_succ']
    --> ⊢ (1 - p) ^ k + -(p * (1 - p) ^ k) = (1 - p) ^ (k + 1)
    · ring
    --> ⊢ ↑(k.choose (d + 1)) * p ^ (d + 1) * (1 - p) ^ (k - (d + 1)) + p * (↑(k.choose d) * p ^ d * (1 - p) ^ (k - d) - ↑(k.choose (d + 1)) * p ^ (d + 1) * (1 - p) ^ (k - (d + 1))) = (↑(k.choose d) + ↑(k.choose (d + 1))) * p ^ (d + 1) * (1 - p) ^ (k - d)
    rcases le_or_gt (d + 1) k with h | h
    --> h : d + 1 ≤ k
    · rw [show k - d = k - (d + 1) + 1 by omega]; /-> ⊢ … + p * (↑(k.choose d) * p ^ d * (1 - p) ^ (k - (d + 1) + 1) - …) = … * (1 - p) ^ (k - (d + 1) + 1) -/ ring
    --> h : k < d + 1
    · rw [Nat.choose_eq_zero_of_lt h]; /-> ⊢ ↑0 * p ^ (d + 1) * (1 - p) ^ (k - (d + 1)) + p * (… - ↑0 * p ^ (d + 1) * (1 - p) ^ (k - (d + 1))) = (↑(k.choose d) + ↑0) * p ^ (d + 1) * (1 - p) ^ (k - d) -/ ring

theorem typ_lim (hq : ∀ d, q d < exp (-5) * 5 ^ d / d.factorial) (c) {ε : ℝ} (e0 : 0 < ε) :
    ∀ᶠ N in atTop, ∀ [NeZero N], 1 - ε ≤ pw (Pr.unif (Fin N)).ms (5 * N) (typ q D c) := by
  let g (d N : ℕ) : ℝ := (5 * N).choose d * (5 / (5 * N : ℕ)) ^ d * (1 - 5 / (5 * N : ℕ)) ^ (5 * N - d) - q d - c / N
  have z := tendsto_const_div_atTop_nhds_zero_nat (𝕜 := ℝ)
  --> z : ∀ (C : ℝ), Tendsto (fun n => C / ↑n) atTop (𝓝 0)
  have h (d) : Tendsto (g d) _ _ := (((ProbabilityTheory.tendsto_choose_mul_pow_of_tendsto_mul_atTop (p := (5 / ·)) (r := 5) d
    (tendsto_const_nhds.congr' ((eventually_ne_atTop 0).mono fun n h => by field_simp))).comp
    (tendsto_id.const_mul_atTop' (by simp))).sub_const _).sub (z _)
  --> h : ∀ (d : ℕ), Tendsto (g d) atTop (𝓝 (rexp (-5) * 5 ^ d / ↑d.factorial - q d - 0))
  have g0 (d) := sub_pos.2 (sub_pos.2 (hq d))
  --> g0 : ∀ (d : ℕ), 0 < rexp (-5) * 5 ^ d / ↑d.factorial - q d - 0
  filter_upwards [(eventually_all_finset (range D)).2 fun d _ => (h d).eventually_const_lt (g0 d),
    (tendsto_finsetSum (range D) fun d _ => (z 5).div ((h d).pow 2) (pow_pos (g0 d) 2).ne').eventually_lt_const (u := ε) (by simpa)]
    with N h1 h2 _
  --> N : ℕ;  h1 : ∀ i ∈ range D, 0 < g i N
  --> h2 : ∑ c ∈ range D, ((fun n => 5 / ↑n) / fun x => g c x ^ 2) N < ε
  have N0 := NeZero.pos N
  --> N0 : 0 < N
  have e (d) : pw (Pr.unif (Fin N)).ms (5 * N) (nd d) = q d * N + c + N * g d N := by
    refine (ms_sum ..).trans ?_
    --> ⊢ (∑ i, (pw (Pr.unif (Fin N)).ms (5 * N)) fun x => if Multiset.count i x = d then 1 else 0) = q d * ↑N + ↑c + ↑N * g d N
    rw [sum_congr rfl fun v _ => pw_bin (p := 5 / (5 * N : ℕ)) v _ d (by simp; field_simp)]; simp [g, mul_sub, mul_div_cancel₀, N0.ne']; /-> ⊢ ↑N * (↑((5 * N).choose d) * (5 / (5 * ↑N)) ^ d * (1 - 5 / (5 * ↑N)) ^ (5 * N - d)) = q d * ↑N + (↑N * (↑((5 * N).choose d) * (5 / (5 * ↑N)) ^ d * (1 - 5 / (5 * ↑N)) ^ (5 * N - d)) - ↑N * q d) -/ ring
  grw [← pw_mono (f := fun E => 1 - ∑ d ∈ range D, (q d * N + c + N * g d N - nd d E) ^ 2 / (N * g d N) ^ 2) (fun _ _ => Pr.mono _) fun E _ => ?_, ← h2]
  --> ⊢ 1 - ∑ c ∈ range D, ((fun n => 5 / ↑n) / fun x => g c x ^ 2) N ≤ (pw (Pr.unif (Fin N)).ms (5 * N)) fun E => 1 - ∑ d ∈ range D, (q d * ↑N + ↑c + ↑N * g d N - nd d E) ^ 2 / (↑N * g d N) ^ 2
  · simp only [sub_sq (_ + _ : ℝ), ms_sub, ms_sum, ms_div, ms_add, ms_mul, pw_one, e]
    --> ⊢ … ≤ 1 - ∑ x ∈ range D, ((q x * ↑N + ↑c + ↑N * g x N) ^ 2 - 2 * (q x * ↑N + ↑c + ↑N * g x N) * (q x * ↑N + ↑c + ↑N * g x N) + (pw (Pr.unif (Fin N)).ms (5 * N)) fun x_1 => nd x x_1 ^ 2) / (↑N * g x N) ^ 2
    gcongr with d hd
    --> d : ℕ;  hd : d ∈ range D
    --> ⊢ ((q d * ↑N + ↑c + ↑N * g d N) ^ 2 - 2 * (q d * ↑N + ↑c + ↑N * g d N) * (q d * ↑N + ↑c + ↑N * g d N) + (pw (Pr.unif (Fin N)).ms (5 * N)) fun x => nd d x ^ 2) / (↑N * g d N) ^ 2 ≤ ((fun n => 5 / ↑n) / fun x => g d x ^ 2) N
    have := h1 d hd
    --> this : 0 < g d N
    grw [pw_var _ _ (nd_lip d), e]; simp; field_simp; /-> ⊢ (q d * ↑N + ↑c + ↑N * g d N) ^ 2 * (1 - 2) + ((q d * ↑N + ↑c + ↑N * g d N) ^ 2 + ↑N * 5) ≤ ↑N * 5 -/ linarith
  --> E : Multiset (Fin N);  x✝ : E.card = 5 * N
  --> ⊢ 1 - ∑ d ∈ range D, (q d * ↑N + ↑c + ↑N * g d N - nd d E) ^ 2 / (↑N * g d N) ^ 2 ≤ typ q D c E
  unfold typ; split_ifs with h
  --> h : ∀ d < D, q d * ↑(Fintype.card (Fin N)) + ↑c ≤ nd d E
  --> ⊢ 1 - ∑ d ∈ range D, (q d * ↑N + ↑c + ↑N * g d N - nd d E) ^ 2 / (↑N * g d N) ^ 2 ≤ 1
  · simp; /-> ⊢ 0 ≤ ∑ d ∈ range D, (q d * ↑N + ↑c + ↑N * g d N - nd d E) ^ 2 / (↑N * g d N) ^ 2 -/ positivity
  --> h : ¬∀ d < D, q d * ↑(Fintype.card (Fin N)) + ↑c ≤ nd d E
  --> ⊢ 1 - ∑ d ∈ range D, (q d * ↑N + ↑c + ↑N * g d N - nd d E) ^ 2 / (↑N * g d N) ^ 2 ≤ 0
  simp at h; obtain ⟨d, hd, h⟩ := h
  --> d : ℕ;  hd : d < D;  h : nd d E < q d * ↑N + ↑c
  rw [← mem_range] at hd
  --> hd : d ∈ range D
  have := h1 d hd
  --> this : 0 < g d N
  grw [← single_le_sum (fun _ _ => by positivity) hd, sub_nonpos, one_le_div (by positivity)]; gcongr ?_ ^ 2; /-> ⊢ ↑N * g d N ≤ q d * ↑N + ↑c + ↑N * g d N - nd d E -/ linarith

def ends (G : Multiset (V × V)) : Multiset V := G.map (·.1) + G.map (·.2)

omit [Fintype V] in
@[simp] theorem ends_cons (e : V × V) (G) : ends (e ::ₘ G) = e.1 ::ₘ e.2 ::ₘ ends G := by simp [ends, Multiset.cons_swap]

theorem unif_prod {W : Type} [Fintype W] [Nonempty V] [Nonempty W] (g) : Pr.unif (V × W) g = Pr.unif V fun u => Pr.unif W fun v => g (u, v) :=
  expect_product univ univ g

theorem pw_ends [Nonempty V] (M) (g : Multiset V → ℝ) : pw (Pr.unif _).ms M (g <| ends ·) = pw (Pr.unif V).ms (2 * M) g := by
  induction M generalizing g with
  --> ⊢ ((pw (Pr.unif (V × V)).ms 0) fun x => g (ends x)) = (pw (Pr.unif V).ms (2 * 0)) g
  | zero => rfl
  --> ih : ∀ (g : Multiset V → ℝ), ((pw (Pr.unif (V × V)).ms M) fun x => g (ends x)) = (pw (Pr.unif V).ms (2 * M)) g
  --> ⊢ ((pw (Pr.unif (V × V)).ms (M + 1)) fun x => g (ends x)) = (pw (Pr.unif V).ms (2 * (M + 1))) g
  | succ M ih => simp [Nat.mul_succ, pw_succ, ← ih, unif_prod]

theorem pw_unif [Nonempty V] (M) (g : Multiset V → ℝ) : pw (Pr.unif V).ms M g = Pr.unif (Fin M → V) fun G => g (List.ofFn G) := by
  induction M generalizing g with
  --> ⊢ (pw (Pr.unif V).ms 0) g = (Pr.unif (Fin 0 → V)).ms fun G => g ↑(List.ofFn G)
  | zero => simp
  | succ M ih =>
    --> ih : ∀ (g : Multiset V → ℝ), (pw (Pr.unif V).ms M) g = (Pr.unif (Fin M → V)).ms fun G => g ↑(List.ofFn G)
    --> ⊢ (pw (Pr.unif V).ms (M + 1)) g = (Pr.unif (Fin (M + 1) → V)).ms fun G => g ↑(List.ofFn G)
    simp only [pw_succ, ih]
    --> ⊢ ((Pr.unif V).ms fun t => (Pr.unif (Fin M → V)).ms fun G => g (t ::ₘ ↑(List.ofFn G))) = …
    exact (unif_prod fun x : V × (Fin M → V) => g (x.1 ::ₘ List.ofFn x.2)).symm.trans (Fintype.expect_equiv (Fin.consEquiv fun _ => V) _ _ (by simp))

end
end L

end

section -- L.Avg




/-! Averaging over the graph and the positions of the labels. -/
namespace L
open Real Set
open scoped Classical
noncomputable section

variable {Δ V α β : Type} [Fintype V] [Nonempty V] (q : ℕ → ℝ) (D : ℕ) {K : Ker Δ} {p C : ℝ} {Λ : Ms (Δ × Δ)} {Y : Sy V (Option Δ)}

def put (A : Multiset α) : Pr (Multiset (V × α)) := av (fun l => (Pr.unif V).map (·, l)) A 0

theorem put_cons (l : α) (A g) : put (l ::ₘ A) g = Pr.unif V fun v => put A fun B => g ((v, l) ::ₘ B) := av_cons ..

def phi (Y : Sy V α) (c : ℕ) (A : Multiset α) (G : Multiset (V × V)) : ℝ := put A fun B => typ q D c (B.map (·.1) + ends G) * Y G B

theorem put_pw (ν : Ms α) (k) (w : Multiset V → ℝ) (g : Multiset (V × α) → ℝ) : pw ν k (put · fun B => w (B.map (·.1)) * g B) =
    pw (Pr.unif V).ms k fun E => w E * mv (fun v => mb ν fun f => .proj (v, f)) E g := by
  induction k generalizing w g with
  --> ⊢ ((pw ν 0) …) = (pw (Pr.unif V).ms 0) …
  | zero => rfl
  --> ih : ∀ (w : Multiset V → ℝ) (g : Multiset (V × α) → ℝ), ((pw ν k) fun x => (put x).ms fun B => w (Multiset.map (fun x => x.1) B) * g B) = (pw (Pr.unif V).ms k) fun E => w E * (mv (fun v => mb ν fun f => ContinuousLinearMap.proj (v, f)) E) g
  --> ⊢ ((pw ν (k + 1)) …) = (pw (Pr.unif V).ms (k + 1)) …
  | succ k ih => simp only [pw_succ, put_cons, mv_cons, mb_ap, ContinuousLinearMap.proj_apply, ← ms_mul ν, ms_comm (pw _ k) ν, ← ih, ms_comm (pw _ k) (Pr.unif V).ms,
      ms_comm ν (Pr.unif V).ms, Multiset.map_cons]

namespace Ker

theorem Ok.add {G} (h : K.Ok p some (Y G)) (A B c) : phi q D Y (c + B.card) (A + B) G ≤ K.R ^ B.card * phi q D Y c A G ∧
    phi q D Y (c + B.card) A G ≤ K.R ^ B.card * phi q D Y c (A + B) G := by
  have := K.R0
  --> this : 0 < K.R
  have e (A l c) : phi q D Y (c + 1) (l ::ₘ A) G ≤ K.R * phi q D Y c A G ∧ phi q D Y (c + 1) A G ≤ K.R * phi q D Y c (l ::ₘ A) G := by
    simp only [phi, put_cons, ← ms_mul, mul_left_comm K.R, Multiset.map_cons, Multiset.cons_add]
    exact ⟨Pr.le _ fun v => Pr.mono _ fun B => mul_le_mul (typ_cons ..).1 (h.le ..) (h.pos _).le (typ_pos ..),
      Pr.ge _ fun v => Pr.mono _ fun B => mul_le_mul (typ_cons ..).2 (h.ge ..) (h.pos _).le (typ_pos ..)⟩
  induction B using Multiset.induction_on generalizing c with
  --> ⊢ phi q D Y (c + Multiset.card 0) (A + 0) G ≤ K.R ^ Multiset.card 0 * phi q D Y c A G ∧ phi q D Y (c + Multiset.card 0) A G ≤ K.R ^ Multiset.card 0 * phi q D Y c (A + 0) G
  | empty => simp
  | cons l B ih =>
    --> l : Option Δ
    --> ih : ∀ (c : ℕ), phi q D Y (c + B.card) (A + B) G ≤ K.R ^ B.card * phi q D Y c A G ∧ phi q D Y (c + B.card) A G ≤ K.R ^ B.card * phi q D Y c (A + B) G
    --> ⊢ phi q D Y (c + (l ::ₘ B).card) (A + l ::ₘ B) G ≤ K.R ^ (l ::ₘ B).card * phi q D Y c A G ∧ phi q D Y (c + (l ::ₘ B).card) A G ≤ K.R ^ (l ::ₘ B).card * phi q D Y c (A + l ::ₘ B) G
    simp only [Multiset.card_cons, Multiset.add_cons, ← add_assoc, pow_succ]; constructor
    --> ⊢ phi q D Y (c + B.card + 1) (l ::ₘ (A + B)) G ≤ K.R ^ B.card * K.R * phi q D Y c A G
    · grw [(e ..).1, (ih c).1]; /-> ⊢ K.R * (K.R ^ B.card * phi q D Y c A G) ≤ K.R ^ B.card * K.R * phi q D Y c A G -/ linarith
    --> ⊢ phi q D Y (c + B.card + 1) A G ≤ K.R ^ B.card * K.R * phi q D Y c (l ::ₘ (A + B)) G
    · grw [add_right_comm, (ih _).2, (e _ l _).2, mul_assoc]

theorem Sys.edge (h : K.Sys p (K.psi ∅ 0 0 Λ) C some none Y) (c A G) {δ : ℝ} (hA : |C| * K.R ≤ δ * (A.count none + 1)) :
    Pr.unif _ (fun e => phi q D Y c A (e ::ₘ G)) ≤ (Λ + δ • (Pr.dir (K.o, K.o)).ms) fun z => phi q D Y c (some z.1 ::ₘ some z.2 ::ₘ A) G := by
  obtain ⟨ok, h⟩ := h G
  --> ok : K.Ok p some (Y G)
  --> h : ∀ (u : V), Few none (fun v B => Y ((u, v) ::ₘ G) B - K.psi ∅ 0 0 Λ (tab some (Y G) u v B) (Y G B)) fun x => C * Y G x
  simp only [unif_prod, phi, put_cons, ms_comm (Λ + _)]
  --> ⊢ ((Pr.unif V).ms fun u => (Pr.unif V).ms fun v => (put A).ms fun B => typ q D c (Multiset.map (fun x => x.1) B + ends ((u, v) ::ₘ G)) * Y ((u, v) ::ₘ G) B) ≤ (Pr.unif V).ms fun y => (Pr.unif V).ms fun y_1 => (put A).ms fun y_2 => (Λ + δ • (Pr.dir (K.o, K.o)).ms) fun x => typ q D c (Multiset.map (fun x => x.1) ((y, some x.1) ::ₘ (y_1, some x.2) ::ₘ y_2) + ends G) * Y G ((y, some x.1) ::ₘ (y_1, some x.2) ::ₘ y_2)
  refine Pr.mono _ fun u => ?_
  --> u : V
  --> ⊢ ((Pr.unif V).ms …) ≤ (Pr.unif V).ms fun y => (put A).ms fun y_1 => (Λ + δ • (Pr.dir (K.o, K.o)).ms) fun x => typ q D c (Multiset.map (fun x => x.1) ((u, some x.1) ::ₘ (y, some x.2) ::ₘ y_1) + ends G) * Y G ((u, some x.1) ::ₘ (y, some x.2) ::ₘ y_1)
  let w (B : Multiset (V × Option Δ)) := typ q D c (u ::ₘ (B.map (·.1) + ends G))
  let e (x : V × Option Δ) (B) := if x.2 = none then w (x ::ₘ B) * (Y ((u, x.1) ::ₘ G) B - Λ (tab some (Y G) u x.1 B)) else 0
  have h1 : put (none ::ₘ A) (pick e) ≤ |C| * K.R * Pr.unif V fun v => put A fun B => w ((v, none) ::ₘ B) * Y G B := by
    simp only [put_cons, ← ms_mul]
    --> ⊢ ((Pr.unif V).ms fun v => (put A).ms fun B => pick e ((v, none) ::ₘ B)) ≤ (Pr.unif V).ms fun x => (put A).ms fun x_1 => |C| * K.R * (w ((x, none) ::ₘ x_1) * Y G x_1)
    refine Pr.mono _ fun v => Pr.mono _ fun B => ?_
    --> v : V;  B : Multiset (V × Option Δ)
    --> ⊢ pick e ((v, none) ::ₘ B) ≤ |C| * K.R * (w ((v, none) ::ₘ B) * Y G B)
    have := ok.pos ((v, none) ::ₘ B); have : 0 ≤ w ((v, none) ::ₘ B) := typ_pos ..
    grw [mul_left_comm, mul_assoc, ← ok.le (v, none), ← le_abs_self C, ← show _ ≤ C * _ from h u _, pick, pick, ← Multiset.sum_map_mul_left]
    --> ⊢ (Multiset.map (fun x => e x (((v, none) ::ₘ B).erase x)) ((v, none) ::ₘ B)).sum ≤ (Multiset.map (fun i => w ((v, none) ::ₘ B) * if i.2 = none then max ((fun v B => Y ((u, v) ::ₘ G) B - K.psi ∅ 0 0 Λ (tab some (Y G) u v B) (Y G B)) i.1 (((v, none) ::ₘ B).erase i)) 0 else 0) ((v, none) ::ₘ B)).sum
    exact Multiset.sum_map_le_sum_map _ _ fun x hx => by simp [e, psi, hx]; split_ifs; /-> x : V × Option Δ;  hx : x ∈ (v, none) ::ₘ B;  h✝ : x.2 = none  ⊢ w ((v, none) ::ₘ B) * (Y ((u, x.1) ::ₘ G) (((v, none) ::ₘ B).erase x) - Λ (tab some (Y G) u x.1 (((v, none) ::ₘ B).erase x))) ≤ w ((v, none) ::ₘ B) * max (Y ((u, x.1) ::ₘ G) (((v, none) ::ₘ B).erase x) - Λ (tab some (Y G) u x.1 (((v, none) ::ₘ B).erase x))) 0 -/ exacts [by grw [← le_max_left], le_rfl]
  have h2 : put (none ::ₘ A) (pick e) = (A.count none + 1) * Pr.unif V fun v => put A (e (v, none)) := by
    rw [put, av_pick, pick, Multiset.sum_map_eq_nsmul_single none (by simp +contextual [e])]; /-> ⊢ (Multiset.count none (none ::ₘ A) • ((Pr.unif V).map fun x => (x, none)).ms fun t => (av (fun l => (Pr.unif V).map fun x => (x, l)) ((none ::ₘ A).erase none) 0).ms (e t)) = … -/ simp [put]
  have h3 : 0 ≤ Pr.unif V fun v => put A fun B => w ((v, none) ::ₘ B) * Y G B :=
    Pr.ge _ fun _ => Pr.ge _ fun _ => mul_nonneg (typ_pos ..) (ok.pos _).le
  grw [h2, hA, mul_comm δ, mul_assoc, mul_le_mul_iff_right₀ (by positivity)] at h1
  --> h1 : ((Pr.unif V).ms fun v => (put A).ms (e (v, none))) ≤ δ * …
  unfold e w tab at h1
  --> h1 : ((Pr.unif V).ms fun v => (put A).ms fun B => if (v, none).2 = none then typ q D c (u ::ₘ (Multiset.map (fun x => x.1) ((v, none) ::ₘ B) + ends G)) * (Y ((u, (v, none).1) ::ₘ G) B - Λ fun z => Y G ((u, some z.1) ::ₘ ((v, none).1, some z.2) ::ₘ B)) else 0) ≤ δ * (Pr.unif V).ms fun v => (put A).ms fun B => typ q D c (u ::ₘ (Multiset.map (fun x => x.1) ((v, none) ::ₘ B) + ends G)) * Y G B
  simpa [mul_sub, mul_add, ok.one, mul_left_comm _ δ, add_comm (δ * _)] using h1

theorem Nice.avg {Z 𝓕} (h : K.Nice p Z) (t : K.Tom 1) (hp : p ∈ Ioc 0 1) (hF : Resp (K.b · · ^ p) 𝓕) {ε : ℝ} (e0 : 0 < ε) :
    ∃ c k C, ∀ N [NeZero N] M, ∀ b ≥ 0, (∀ ν : Ms Δ, Monotone ν → (∀ ρ ∈ 𝓕, ρ (fun x => ν (K.b x · ^ p)) ≤ 1) →
      ∀ E, E.card = k + 2 * M → typ q D 0 E * mv (fun v => mb ν fun f => .proj (v, f)) E (Z N 0) ≤ b) →
    pw (Pr.unif _).ms M (fun G => typ q D c (ends G) * Z N G 0) ≤ C * (exp (M * ε) * b) := by
  have R0 := K.R0
  --> R0 : 0 < K.R
  obtain ⟨δ, d0, d1⟩ := exists_pos_mul_lt (lt_min e0 one_pos) (110 * K.R ^ 3)
  --> δ : ℝ;  d0 : 0 < δ;  d1 : 110 * K.R ^ 3 * δ < min ε 1
  rw [lt_min_iff] at d1
  --> d1 : 110 * K.R ^ 3 * δ < ε ∧ 110 * K.R ^ 3 * δ < 1
  obtain ⟨Λ, g, C, h⟩ := h δ d0
  --> Λ : Ms (Δ × Δ);  g : K.Good p δ Λ;  C : ℝ
  --> h : ∀ (n : ℕ), ∃ Y, K.Sys p (K.psi ∅ 0 0 Λ) C some none Y ∧ ∀ (G : Multiset (Fin n × Fin n)) (A : Multiset (Fin n × Δ)), Y G (Multiset.map (Prod.map id some) A) = Z n G A
  obtain ⟨k, c, c0, H⟩ := Good.outer (δ := 2 * δ) (Λ := Λ + δ • (Pr.dir (K.o, K.o)).ms) (fun x y => by
    --> x y : Δ
    --> ⊢ (K.b x y ^ p ≤ bi (Λ + δ • (Pr.dir (K.o, K.o)).ms) (fun x_1 => K.b x x_1 ^ p) fun x => K.b y x ^ p) ∧ (bi (Λ + δ • (Pr.dir (K.o, K.o)).ms) (fun x_1 => K.b x x_1 ^ p) fun x => K.b y x ^ p) ≤ K.b x y ^ p + 2 * δ
    have := g x y; simp [bi, K.one] at this ⊢; constructor <;> linarith) t hp (by positivity) (by nlinarith [one_le_pow₀ (n := 3) K.R1]) hF
  --> k : ℕ;  c : ℝ;  c0 : c > 0
  obtain ⟨n, hn⟩ := exists_nat_ge (|C| * K.R / δ)
  --> n : ℕ;  hn : |C| * K.R / δ ≤ ↑n
  refine ⟨n + (k + n), k, K.R ^ (k + n) * K.R ^ n / c, fun N _ M b b0 hb => ?_⟩
  --> N : ℕ;  x✝ : NeZero N;  M : ℕ;  b : ℝ;  b0 : b ≥ 0
  --> hb : ∀ (ν : Ms Δ), Monotone ⇑ν → (∀ ρ ∈ 𝓕, (ρ fun x => ν fun x_1 => K.b x x_1 ^ p) ≤ 1) → ∀ (E : Multiset (Fin N)), E.card = k + 2 * M → typ q D 0 E * (mv (fun v => mb ν fun f => ContinuousLinearMap.proj (v, f)) E) (Z N 0) ≤ b
  --> ⊢ ((pw (Pr.unif (Fin N × Fin N)).ms M) fun G => typ q D (n + (k + n)) (ends G) * Z N G 0) ≤ K.R ^ (k + n) * K.R ^ n / c * (rexp (↑M * ε) * b)
  obtain ⟨Y, h, e⟩ := h N
  --> Y : Sy (Fin N) (Option Δ);  h : K.Sys p (K.psi ∅ 0 0 Λ) C some none Y
  --> e : ∀ (G : Multiset (Fin N × Fin N)) (A : Multiset (Fin N × Δ)), Y G (Multiset.map (Prod.map id some) A) = Z N G A
  have m {α} (U : Pr α) : Monotone U.ms := fun _ _ => U.mono
  have := H (fun j A => pw (Pr.unif _).ms j (phi q D Y n (A.map some + .replicate n none))) M
    (pw (Pr.unif _).ms M (fun G => typ q D (n + (k + n)) (ends G) * Z N G 0) / K.R ^ (k + n)) (K.R ^ n * b) (fun j A φ hφ => ?_)
    (fun j A => (ms_zero _).ge.trans (pw_mono (m _) fun G _ => Pr.ge _ fun _ => mul_nonneg (typ_pos ..) ((h G).1.pos _).le))
    (fun j A => ?_) (by positivity) (fun ν n0 n1 => ?_) fun A hA => ?_
  --> this : ((pw (Pr.unif (Fin N × Fin N)).ms M) fun G => typ q D (n + (k + n)) (ends G) * Z N G 0) / K.R ^ (k + n) * c ≤ (1 + 55 * K.R ^ 3 * (2 * δ)) ^ M * (K.R ^ n * b)
  · grw [exp_nat_mul, ← show 1 + 55 * K.R ^ 3 * (2 * δ) ≤ exp ε by linarith [add_one_le_exp ε]]
    --> ⊢ … ≤ K.R ^ (k + n) * K.R ^ n / c * ((1 + 55 * K.R ^ 3 * (2 * δ)) ^ M * b)
    field_simp at this ⊢; /-> this : … * c ≤ K.R ^ (k + n) * (1 + 55 * K.R ^ 3 * 2 * δ) ^ M * K.R ^ n * b  ⊢ … * c ≤ K.R ^ (k + n) * (1 + 55 * K.R ^ 3 * 2 * δ) ^ M * K.R ^ n * b -/ linarith
  --> j : ℕ;  A : Multiset Δ;  φ : Ms Δ;  hφ : ∀ (x : Δ), (φ fun x_1 => K.b x x_1 ^ p) ≤ 0
  --> ⊢ (φ fun f => (fun A => (pw (Pr.unif (Fin N × Fin N)).ms j) (phi q D Y n (Multiset.map some A + Multiset.replicate n none))) (f ::ₘ A)) ≤ 0
  · rw [ms_comm]
    --> ⊢ ((pw (Pr.unif (Fin N × Fin N)).ms j) fun y => φ fun x => phi q D Y n (Multiset.map some (x ::ₘ A) + Multiset.replicate n none) y) ≤ 0
    refine (pw_mono (m _) fun G _ => ?_).trans (ms_zero _).le
    --> G : Multiset (Fin N × Fin N);  x✝ : G.card = j
    --> ⊢ (φ fun x => phi q D Y n (Multiset.map some (x ::ₘ A) + Multiset.replicate n none) G) ≤ 0
    simp only [Multiset.map_cons, Multiset.cons_add, phi, put_cons, ms_comm φ, ms_mul]
    --> ⊢ ((Pr.unif (Fin N)).ms fun y => (put (Multiset.map some A + Multiset.replicate n none)).ms fun y_1 => typ q D n (y ::ₘ (Multiset.map (fun x => x.1) y_1 + ends G)) * φ fun x => Y G ((y, some x) ::ₘ y_1)) ≤ 0
    exact Pr.le _ fun v => Pr.le _ fun B => mul_nonpos_of_nonneg_of_nonpos (typ_pos ..)
      (by simpa [div_le_iff₀ ((h G).1.pos B)] using ((h G).1.st v B).le φ hφ)
  --> j : ℕ;  A : Multiset Δ
  --> ⊢ (pw (Pr.unif (Fin N × Fin N)).ms (j + 1)) (phi q D Y n (Multiset.map some A + Multiset.replicate n none)) ≤ (Λ + δ • (Pr.dir (K.o, K.o)).ms) fun z => (pw (Pr.unif (Fin N × Fin N)).ms j) (phi q D Y n (Multiset.map some (z.1 ::ₘ z.2 ::ₘ A) + Multiset.replicate n none))
  · rw [pw_succ, ms_comm, ms_comm (Λ + _)]
    --> ⊢ ((pw (Pr.unif (Fin N × Fin N)).ms j) fun y => (Pr.unif (Fin N × Fin N)).ms fun x => phi q D Y n … (x ::ₘ y)) ≤ (pw (Pr.unif (Fin N × Fin N)).ms j) fun y => (Λ + δ • (Pr.dir (K.o, K.o)).ms) fun x => phi q D Y n (Multiset.map some (x.1 ::ₘ x.2 ::ₘ A) + Multiset.replicate n none) y
    simp only [Multiset.map_cons, Multiset.cons_add]
    --> ⊢ … ≤ (pw (Pr.unif (Fin N × Fin N)).ms j) fun y => (Λ + δ • (Pr.dir (K.o, K.o)).ms) fun x => phi q D Y n (some x.1 ::ₘ some x.2 ::ₘ (Multiset.map some A + Multiset.replicate n none)) y
    exact pw_mono (m _) fun G _ => h.edge q D _ _ G (by grw [← div_le_iff₀' d0, hn]; /-> G : Multiset (Fin N × Fin N);  x✝ : G.card = j  ⊢ ↑n ≤ ↑(Multiset.count none (Multiset.map some A + Multiset.replicate n none)) + 1 -/ simp)
  --> ν : Ms Δ;  n0 : Monotone ⇑ν;  n1 : ∀ ρ ∈ 𝓕, (ρ fun x => ν fun x_1 => K.b x x_1 ^ p) ≤ 1
  --> ⊢ ((pw ν (k + 2 * M)) fun A => (pw (Pr.unif (Fin N × Fin N)).ms 0) (phi q D Y n (Multiset.map some A + Multiset.replicate n none))) ≤ K.R ^ n * b
  · grw [pw_mono (g := fun A => K.R ^ n * put A fun B => typ q D 0 (B.map (·.1)) * Z N 0 B) n0 fun A _ => ?_, ms_mul, put_pw,
      pw_mono (m _) (hb ν n0 n1), pw_one]
    --> A : Multiset Δ;  x✝ : A.card = k + 2 * M
    --> ⊢ … ≤ K.R ^ n * (put A).ms fun B => typ q D 0 (Multiset.map (fun x => x.1) B) * Z N 0 B
    have := ((h 0).1.add q D (A.map some) (.replicate n none) 0).1
    --> this : phi q D Y (0 + (Multiset.replicate n none).card) (Multiset.map some A + Multiset.replicate n none) 0 ≤ K.R ^ (Multiset.replicate n none).card * phi q D Y 0 (Multiset.map some A) 0
    rw [phi.eq_1 q D Y 0, put, av_map _ (fun l => (Pr.unif _).map (·, l)) _ (Prod.map id some) fun _ => rfl] at this
    --> this : … ≤ … * (av (fun l => (Pr.unif (Fin N)).map fun x => (x, l)) A 0).ms fun B => typ q D 0 (Multiset.map (fun x => x.1) (Multiset.map (Prod.map id some) B) + ends 0) * Y 0 (Multiset.map (Prod.map id some) B)
    simpa [e, ends, put] using this
  --> A : Multiset Δ;  hA : A.card = k
  --> ⊢ … / K.R ^ (k + n) ≤ (pw (Pr.unif (Fin N × Fin N)).ms M) (phi q D Y n (Multiset.map some A + Multiset.replicate n none))
  · rw [div_le_iff₀' (by positivity), ← ms_mul]
    --> ⊢ … ≤ (pw (Pr.unif (Fin N × Fin N)).ms M) fun x => K.R ^ (k + n) * phi q D Y n … x
    exact pw_mono (m _) fun G _ => by simpa [hA, phi, put, ← e] using ((h G).1.add q D 0 (A.map some + .replicate n none) n).2

end Ker
end
end L

end

section -- L.Graph



/-! The lower bound follows from a game at one vertex. -/
namespace L
open Real Filter Topology Finset Problem
open scoped Classical
noncomputable section

variable {Δ V α β : Type} [Fintype V] {q : ℕ → ℝ} {D : ℕ} {m : ℝ}

def fib (v : V) (A : Multiset (V × α)) : Multiset α := (A.filter (v = ·.1)).map (·.2)

theorem mv_map {γ} (k : β → Ms γ) (h : α → β) (A : Multiset α) (g) : mv k (A.map h) g = mv (k <| h ·) A g := by
  induction A using Multiset.induction_on generalizing g <;> simp [*]

theorem mv_pos {k : α → Ms β} (h : ∀ x, Monotone (k x)) {g : Multiset β → ℝ} (g0 : ∀ B, 0 ≤ g B) (A) : 0 ≤ mv k A g :=
  (ms_zero _).ge.trans (mv_mono h fun B _ => g0 B)

theorem Pr.mon (μ : Pr α) : Monotone μ.ms := fun _ _ => μ.mono

theorem mv_prod (w : α → V) (k : α → Ms β) (A) (z : V → Multiset β → ℝ) :
    mv (fun x => mb (k x) fun t => .proj (w x, t)) A (fun B => ∏ v, z v (fib v B)) = ∏ v, mv k (A.filter (v = w ·)) (z v) := by
  induction A using Multiset.induction_on generalizing z with
  --> ⊢ ((mv … 0) fun B => ∏ v, z v (fib v B)) = ∏ v, (mv k (Multiset.filter (fun x => v = w x) 0)) (z v)
  | empty => rfl
  | cons x A ih =>
    --> x : α
    --> ih : ∀ (z : V → Multiset β → ℝ), ((mv (fun x => mb (k x) fun t => ContinuousLinearMap.proj (w x, t)) A) fun B => ∏ v, z v (fib v B)) = ∏ v, (mv k (Multiset.filter (fun x => v = w x) A)) (z v)
    --> ⊢ ((mv … (x ::ₘ A)) fun B => ∏ v, z v (fib v B)) = ∏ v, (mv k (Multiset.filter (fun x => v = w x) (x ::ₘ A))) (z v)
    have e (v) (t : β) (B) : fib v ((w x, t) ::ₘ B) = if v = w x then t ::ₘ fib v B else fib v B := by split_ifs <;> simp [fib, *]
    simp only [mv_cons, mb_ap, ContinuousLinearMap.proj_apply, e, fun t => ih fun v B => z v (if v = w x then t ::ₘ B else B)]
    --> ⊢ ((k x) fun x_1 => ∏ v, (mv k (Multiset.filter (fun x => v = w x) A)) fun B => z v (if v = w x then x_1 ::ₘ B else B)) = …
    simp only [Fintype.prod_eq_mul_prod_subtype_ne _ (w x)]
    --> ⊢ ((k x) fun x_1 => ((mv k (Multiset.filter (fun x_2 => w x = w x_2) A)) fun B => z (w x) (if True then x_1 ::ₘ B else B)) * ∏ i, (mv k (Multiset.filter (fun x_2 => ↑i = w x_2) A)) fun B => z (↑i) (if ↑i = w x then x_1 ::ₘ B else B)) = (mv k (Multiset.filter (fun x_1 => w x = w x_1) (x ::ₘ A))) (z (w x)) * ∏ i, (mv k (Multiset.filter (fun x_1 => ↑i = w x_1) (x ::ₘ A))) (z ↑i)
    simp [show ∀ v : {v // v ≠ w x}, v ≠ w x from (·.2)]

def zv (z : Multiset Δ → ℝ) (m : ℝ) (ν : Ms (Pr Δ)) (d : ℕ) : ℝ := pw ν d (mv Pr.ms · z ^ m)

theorem zv_prod {Z : Multiset (V × Δ) → ℝ} {z} (Z0 : ∀ A, 0 ≤ Z A) (z0 : ∀ A, 0 ≤ z A) (h : ∀ A, Z A ≤ ∏ v, z (fib v A)) (m0 : 0 < m)
    {ν : Ms (Pr Δ)} (n0 : Monotone ν) {a b : ℝ} {e : ℕ → ℝ} (H : ∀ d, 0 ≤ e d ∧ zv z m ν d ≤ exp (a + b * d - e d)) (E) :
    typ q D 0 E * mv (fun v => mb ν fun f => .proj (v, f)) E (lift id · Z ^ m) ≤
      exp (Fintype.card V * (a - ∑ d ∈ range D, q d * e d) + b * E.card) := by
  unfold typ; split_ifs with t
  swap; /-> t : ¬∀ d < D, q d * ↑(Fintype.card V) + ↑0 ≤ nd d E  ⊢ (0 * (mv (fun v => mb ν fun f => ContinuousLinearMap.proj (v, f)) E) fun x => (lift id x).ms Z ^ m) ≤ rexp (↑(Fintype.card V) * (a - ∑ d ∈ range D, q d * e d) + b * ↑E.card) -/ simp [exp_nonneg]
  --> t : ∀ d < D, q d * ↑(Fintype.card V) + ↑0 ≤ nd d E
  --> ⊢ (1 * (mv (fun v => mb ν fun f => ContinuousLinearMap.proj (v, f)) E) fun x => (lift id x).ms Z ^ m) ≤ rexp (↑(Fintype.card V) * (a - ∑ d ∈ range D, q d * e d) + b * ↑E.card)
  have z1 := mv_pos Pr.mon z0
  --> z1 : ∀ (A : Multiset (Pr Δ)), 0 ≤ (mv Pr.ms A) z
  grw [one_mul, mv_mono (g := fun A => ∏ v, mv Pr.ms (fib v A) z ^ m) (fun _ _ _ h => n0 fun _ => h _) fun A _ => ?_,
    mv_prod (·) (fun _ => ν) E fun _ => (mv Pr.ms · z ^ m)]
  swap
  --> A : Multiset (V × Pr Δ);  x✝ : A.card = E.card
  --> ⊢ (lift id A).ms Z ^ m ≤ ∏ v, (mv Pr.ms (fib v A)) z ^ m
  · rw [finsetProd_rpow _ _ fun _ _ => z1 _]
    --> ⊢ (lift id A).ms Z ^ m ≤ (∏ i, (mv Pr.ms (fib i A)) z) ^ m
    refine rpow_le_rpow (Pr.ge _ Z0) ((Pr.mono _ h).trans_eq ((av_eq ..).trans ((mv_prod (α := V × Pr Δ) (·.1) (·.2.ms) A fun _ => z).trans ?_))) m0.le
    --> ⊢ ∏ v, (mv (fun x => x.2.ms) (Multiset.filter (fun x => v = x.1) A)) z = ∏ i, (mv Pr.ms (fib i A)) z
    simp only [fib, mv_map]
  --> ⊢ (∏ v, (mv (fun x => ν) (Multiset.filter (fun x => v = x) E)) fun x => (mv Pr.ms x) z ^ m) ≤ …
  simp only [← mv_map (fun _ => ν) fun _ : V => (), Multiset.map_const', ← Multiset.count_eq_card_filter_eq]
  --> ⊢ (∏ x, (mv (fun x => ν) (Multiset.replicate (Multiset.count x E) ())) fun x => (mv Pr.ms x) z ^ m) ≤ …
  refine (prod_le_prod (fun _ _ => mv_pos (fun _ => n0) (fun _ => rpow_nonneg (z1 _) _) _) fun v _ => (H _).2).trans ?_
  --> ⊢ ∏ i, rexp (a + b * ↑(Multiset.count i E) - e (Multiset.count i E)) ≤ …
  rw [← exp_sum, exp_le_exp, sum_sub_distrib, sum_add_distrib, ← mul_sum, ← Nat.cast_sum, Multiset.sum_count_eq_card (by simp)]
  --> ⊢ ∑ x, a + b * ↑E.card - ∑ x, e (Multiset.count x E) ≤ … + b * ↑E.card
  suffices Fintype.card V * ∑ d ∈ range D, q d * e d ≤ ∑ v, e (E.count v) by simp; /-> this : ↑(Fintype.card V) * ∑ d ∈ range D, q d * e d ≤ ∑ v, e (Multiset.count v E)  ⊢ ↑(Fintype.card V) * a + b * ↑E.card ≤ … + ∑ x, e (Multiset.count x E) -/ linarith
  trans ∑ d ∈ range D, nd d E * e d
  --> ⊢ ↑(Fintype.card V) * ∑ d ∈ range D, q d * e d ≤ ∑ d ∈ range D, nd d E * e d
  · rw [mul_sum]; /-> ⊢ ∑ i ∈ range D, ↑(Fintype.card V) * (q i * e i) ≤ ∑ d ∈ range D, nd d E * e d -/ exact sum_le_sum fun d hd => by have := (H d).1; /-> d : ℕ;  hd : d ∈ range D;  this : 0 ≤ e d  ⊢ ↑(Fintype.card V) * (q d * e d) ≤ nd d E * e d -/ linear_combination e d * t d (mem_range.1 hd)
  --> ⊢ ∑ d ∈ range D, nd d E * e d ≤ ∑ v, e (Multiset.count v E)
  simp only [nd, sum_mul]; rw [sum_comm]; gcongr with v
  --> v : V;  a✝ : v ∈ univ
  --> ⊢ ∑ x ∈ range D, (if Multiset.count v E = x then 1 else 0) * e x ≤ e (Multiset.count v E)
  simp; /-> ⊢ (if Multiset.count v E < D then e (Multiset.count v E) else 0) ≤ e (Multiset.count v E) -/ split_ifs <;> simp [H]

def Win (q : ℕ → ℝ) (D : ℕ) (m : ℝ) (B : Δ → Δ → ℝ) (z : ℝ → Multiset Δ → ℝ) (W : ℝ) : Prop :=
  ∃ 𝓕 C, Resp (fun f g : Pr Δ => f (g <| B ·) ^ m) 𝓕 ∧ ∀ ν : Ms (Pr Δ), Monotone ν →
    (∀ ρ ∈ 𝓕, ρ (fun f => ν fun g => f (g <| B ·) ^ m) ≤ 1) → ∃ (h a b : ℝ) (e : ℕ → ℝ), b ≤ C ∧
    (∀ d, 0 ≤ e d ∧ zv (z h) m ν d ≤ exp (a + b * d - e d)) ∧ a + 5 * b - ∑ d ∈ range D, q d * e d ≤ W

def sg (s : Prop) : ℝ := if s then 1 else -1

theorem lower_of {c} {L : ℝ} (hq : ∀ d, q d < exp (-5) * 5 ^ d / d.factorial) (L0 : 0 < L) {t y} (ht : L < t) (y0 : 0 < y)
    (Z : ∀ N, Multiset (Fin N × Fin N) → ℝ) (hZ : ∀ n (G : Edges n) S, #S = n → exp (-y * width G S) ≤ Z (2 * n) (List.ofFn G))
    (H : ∀ ε > 0, ∀ᶠ n : ℕ in atTop, ∀ [NeZero (2 * n)], exp (y * t * (2 * n)) *
      pw (Pr.unif _).ms (5 * n) (fun G => typ q D c (ends G) * Z (2 * n) G) ≤ ε) : Lower L := by
  have t0 := L0.trans ht
  --> t0 : 0 < t
  obtain ⟨ε, e0, e1⟩ := exists_pos_mul_lt (sub_pos.2 ht) (2 * t)
  --> ε : ℝ;  e0 : 0 < ε;  e1 : 2 * t * ε < t - L
  have hS (n) (G : Edges n) : ∃ S, #S = n ∧ width G S = least G := Nat.sInf_mem (s := width G '' {S | #S = n})
    (.image _ ((exists_subset_card_eq (s := univ) (by simp; omega)).imp fun _ h => h.2))
  refine le_limsup_of_frequently_le (Eventually.frequently ?_) (isBoundedUnder_of ⟨3, fun n =>
    div_le_of_le_mul₀ (by positivity) (by simp) (expect_le ⟨fun e => have := e.2; (⟨0, by omega⟩, ⟨0, by omega⟩), mem_univ _⟩ fun G _ => ?_)⟩)
  swap
  --> n : ℕ;  G : Edges n;  x✝ : G ∈ univ  ⊢ ↑(least G) ≤ 3 * (2 * ↑n)
  · obtain ⟨S, -, e⟩ := hS n G
    --> S : Finset (Fin (2 * n));  e : width G S = least G
    norm_cast; grw [← e, width, card_le_univ]; simp; /-> ⊢ 5 * n ≤ 3 * (2 * n) -/ omega
  --> ⊢ ∀ᶠ (x : ℕ) in atTop, L ≤ meanLeast x / (2 * ↑x)
  filter_upwards [H ε e0, (tendsto_id.const_mul_atTop' two_pos).eventually (typ_lim q D hq c e0), eventually_gt_atTop 0] with n h1 h2 n0
  --> n : ℕ
  --> h1 : ∀ [inst : NeZero (2 * n)], (rexp (y * t * (2 * ↑n)) * (pw (Pr.unif (Fin (2 * n) × Fin (2 * n))).ms (5 * n)) fun G => typ q D c (ends G) * Z (2 * n) G) ≤ ε
  --> h2 : ∀ [inst : NeZero (2 * id n)], 1 - ε ≤ (pw (Pr.unif (Fin (2 * id n))).ms (5 * (2 * id n))) (typ q D c)
  --> n0 : 0 < n  ⊢ L ≤ meanLeast n / (2 * ↑n)
  have : NeZero (2 * n) := ⟨by omega⟩
  have h3 := (Pr.unif (Edges n)).mono (g := (least ·)) (f := fun G => t * (2 * n) * (typ q D c (ends (.ofList (.ofFn G))) -
      exp (y * t * (2 * n)) * (typ q D c (ends (.ofList (.ofFn G))) * Z (2 * n) (List.ofFn G)))) fun G => by
    --> G : Edges n
    --> ⊢ t * (2 * ↑n) * (typ q D c (ends ↑(List.ofFn G)) - rexp (y * t * (2 * ↑n)) * (typ q D c (ends ↑(List.ofFn G)) * Z (2 * n) ↑(List.ofFn G))) ≤ ↑(least G)
    obtain ⟨S, h, e⟩ := hS n G
    --> S : Finset (Fin (2 * n));  h : #S = n;  e : width G S = least G
    unfold typ; split_ifs
    swap; /-> h✝ : ¬∀ d < D, q d * ↑(Fintype.card (Fin (2 * n))) + ↑c ≤ nd d (ends ↑(List.ofFn G))  ⊢ t * (2 * ↑n) * (0 - rexp (y * t * (2 * ↑n)) * (0 * Z (2 * n) ↑(List.ofFn G))) ≤ ↑(least G) -/ simp
    --> h✝ : ∀ d < D, q d * ↑(Fintype.card (Fin (2 * n))) + ↑c ≤ nd d (ends ↑(List.ofFn G))
    --> ⊢ t * (2 * ↑n) * (1 - rexp (y * t * (2 * ↑n)) * (1 * Z (2 * n) ↑(List.ofFn G))) ≤ ↑(least G)
    grw [one_mul, ← hZ n G S h, e, ← exp_add]
    --> ⊢ t * (2 * ↑n) * (1 - rexp (y * t * (2 * ↑n) + -y * ↑(least G))) ≤ ↑(least G)
    rcases le_total (t * (2 * n)) (least G) with h | h
    --> h : t * (2 * ↑n) ≤ ↑(least G)
    · grw [← exp_nonneg]; /-> ⊢ t * (2 * ↑n) * (1 - 0) ≤ ↑(least G) -/ simpa
    --> h : ↑(least G) ≤ t * (2 * ↑n)
    · grw [← one_le_exp (by nlinarith)]; /-> ⊢ t * (2 * ↑n) * (1 - 1) ≤ ↑(least G) -/ simp
  --> h3 : ((Pr.unif (Edges n)).ms fun G => t * (2 * ↑n) * (typ q D c (ends ↑(List.ofFn G)) - rexp (y * t * (2 * ↑n)) * (typ q D c (ends ↑(List.ofFn G)) * Z (2 * n) ↑(List.ofFn G)))) ≤ (Pr.unif (Edges n)).ms fun x => ↑(least x)
  rw [← pw_unif _ fun G => t * (2 * n) * (typ q D c (ends G) - _ * (typ q D c (ends G) * Z _ G))] at h3
  --> h3 : ((pw (Pr.unif (Fin (2 * n) × Fin (2 * n))).ms (5 * n)) fun G => t * (2 * ↑n) * (typ q D c (ends G) - rexp (y * t * (2 * ↑n)) * (typ q D c (ends G) * Z (2 * n) G))) ≤ …
  dsimp only [id] at h2
  --> h2 : ∀ [inst : NeZero (2 * n)], 1 - ε ≤ (pw (Pr.unif (Fin (2 * n))).ms (5 * (2 * n))) (typ q D c)
  grw [ms_mul, ms_sub, ms_mul, h1, pw_ends, mul_left_comm 2, ← h2] at h3
  --> h3 : t * (2 * ↑n) * (1 - ε - ε) ≤ (Pr.unif (Edges n)).ms fun x => ↑(least x)
  rw [le_div_iff₀ (by positivity)]
  --> ⊢ L * (2 * ↑n) ≤ meanLeast n
  exact le_trans (by linear_combination 2 * n * e1) h3

theorem Win.lower {K : Ker Δ} {sp : Prop → Δ} {p y W L : ℝ}
    (h : Win q D m (K.b · · ^ p) (fun h A => (∑ s, exp (y * h / 2 * sg s) * (A.map (K.b (sp s))).prod) ^ p) W) (t : K.Tom 1)
    (hs : ∀ s t, exp (-y * if s ↔ t then 0 else 1) ≤ K.b (sp s) (sp t)) (p0 : 0 < p) (p1 : p < 1) (m0 : 0 < m) (m1 : m < 1) (y0 : 0 < y)
    (hq : ∀ d, q d < exp (-5) * 5 ^ d / d.factorial) (L0 : 0 < L) (hL : y * p * m * L < -W) : Lower L := by
  obtain ⟨𝓕, B, hF, h⟩ := h
  --> 𝓕 : Set (Ms (Pr Δ));  B : ℝ
  --> hF : Resp (fun f g => (f.ms fun x => g.ms ((fun x1 x2 => K.b x1 x2 ^ p) x)) ^ m) 𝓕
  --> h : ∀ (ν : Ms (Pr Δ)), Monotone ⇑ν → (∀ ρ ∈ 𝓕, (ρ fun f => ν fun g => (f.ms fun x => g.ms ((fun x1 x2 => K.b x1 x2 ^ p) x)) ^ m) ≤ 1) → ∃ h a b e, b ≤ B ∧ (∀ (d : ℕ), 0 ≤ e d ∧ zv (… h) m ν d ≤ rexp (a + b * ↑d - e d)) ∧ a + 5 * b - ∑ d ∈ range D, q d * e d ≤ W
  obtain ⟨ε, e0, e1⟩ := exists_pos_mul_lt (sub_pos.2 hL) (y * p * m + 3)
  --> ε : ℝ;  e0 : 0 < ε;  e1 : (y * p * m + 3) * ε < -W - y * p * m * L
  let Ω (N) := {S : Finset (Fin N) // #S = N / 2}
  have i (N) : Nonempty (Ω N) := nonempty_subtype.2 ((exists_subset_card_eq (s := univ) (by simp; omega)).imp fun _ h => h.2)
  let w {N} (G : Multiset (Fin N × Fin N)) (A : Multiset (Fin N × Δ)) (S : Finset (Fin N)) :=
    (A.map fun x => K.b (sp (x.1 ∈ S)) x.2).prod * (G.map fun x => K.b (sp (x.1 ∈ S)) (sp (x.2 ∈ S))).prod
  have w0 {N} (G A S) : 0 ≤ @w N G A S := by apply mul_nonneg <;> exact Multiset.prod_map_nonneg fun _ _ => (K.pos _ _).le
  let Z (N G A) := ∑ S : Ω N, w G A S.1
  have h1 : K.Nice 1 Z := by
    simpa [← mul_assoc, Pr.unif_ap, ← sum_mul] using t.nice (fun N => .unif (Ω N)) (fun _ S v => sp (v ∈ S.1))
      fun N => Nat.cast_pos.2 (Fintype.card_pos (α := Ω N))
  have h2 := (h1.flat p0 p1).up ⟨p0, p1.le⟩
  --> h2 : (K.up ⋯).Nice 1 fun n G A => (lift id A).ms fun x3 => Z n G x3 ^ p
  obtain ⟨c, k, C, H⟩ := (h2.flat m0 m1).avg q D h2.tom ⟨m0, m1.le⟩ hF e0
  --> c k : ℕ;  C : ℝ
  refine lower_of (D := D) (c := c) (t := L + ε) (y := y * p * m) hq L0 (by simpa) (by positivity) (fun N G => (Z N G 0 ^ p) ^ m)
    (fun n G S hS => ?_) fun δ d0 => ?_
  --> n : ℕ;  G : Edges n;  S : Finset (Fin (2 * n));  hS : #S = n
  --> ⊢ rexp (-(y * p * m) * ↑(width G S)) ≤ (Z (2 * n) (↑(List.ofFn G)) 0 ^ p) ^ m
  · grw [← show exp (-y * width G S) ≤ Z (2 * n) (List.ofFn G) 0 from le_trans ?_ (single_le_sum (fun (S : Ω _) _ => w0 _ _ S.1) (mem_univ ⟨S, by simpa⟩))]
    --> ⊢ rexp (-(y * p * m) * ↑(width G S)) ≤ (rexp (-y * ↑(width G S)) ^ p) ^ m
    · simp [← exp_mul]; /-> ⊢ y * ↑(width G S) * p * m ≤ y * p * m * ↑(width G S) -/ linarith
    --> ⊢ rexp (-y * ↑(width G S)) ≤ w (↑(List.ofFn G)) 0 ↑⟨S, ⋯⟩
    simp only [w, width, natCast_card_filter, ite_not, mul_sum, exp_sum, ← Fin.univ_val_map, Multiset.map_map]
    --> ⊢ ∏ x, rexp (-y * if (G x).1 ∈ S ↔ (G x).2 ∈ S then 0 else 1) ≤ (Multiset.map (fun x => K.b (sp (x.1 ∈ S)) x.2) 0).prod * (Multiset.map ((fun x => K.b (sp (x.1 ∈ S)) (sp (x.2 ∈ S))) ∘ G) univ.val).prod
    exact (prod_le_prod (fun _ _ => exp_nonneg _) fun e _ => (hs ((G e).1 ∈ S) ((G e).2 ∈ S)).trans_eq' (by congr)).trans (one_mul _).ge
  --> δ : ℝ;  d0 : δ > 0
  --> ⊢ ∀ᶠ (n : ℕ) in atTop, ∀ [inst : NeZero (2 * n)], (rexp (y * p * m * (L + ε) * (2 * ↑n)) * (pw (Pr.unif (Fin (2 * n) × Fin (2 * n))).ms (5 * n)) fun G => typ q D c (ends G) * (Z (2 * n) G 0 ^ p) ^ m) ≤ δ
  have := (tendsto_pow_atTop_nhds_zero_of_lt_one (exp_nonneg (2 * (y * p * m * (L + ε) + W) + 5 * ε))
    (by simp; linarith)).const_mul (C * exp (k * B))
  --> this : Tendsto (fun x => C * rexp (↑k * B) * rexp (2 * (y * p * m * (L + ε) + W) + 5 * ε) ^ x) atTop (𝓝 (C * rexp (↑k * B) * 0))
  filter_upwards [this.eventually_lt_const (u := δ) (by simpa)] with n hn _
  --> n : ℕ;  hn : C * rexp (↑k * B) * rexp (2 * (y * p * m * (L + ε) + W) + 5 * ε) ^ n < δ
  refine (mul_le_mul_of_nonneg_left (H _ _ _ (exp_nonneg (k * B + 2 * n * W)) fun ν n0 n1 E hE => ?_) (exp_nonneg _)).trans (hn.le.trans_eq' ?_)
  swap; simp only [← exp_nat_mul, mul_assoc C, mul_left_comm _ C, ← exp_add]; push_cast; /-> ⊢ C * rexp (↑k * B + ↑n * (2 * (y * p * m * (L + ε) + W) + 5 * ε)) = C * rexp (y * p * m * (L + ε) * (2 * ↑n) + (5 * ↑n * ε + (↑k * B + 2 * ↑n * W))) -/ ring_nf
  --> ν : Ms (Pr Δ);  n0 : Monotone ⇑ν;  n1 : ∀ ρ ∈ 𝓕, (ρ fun x => ν fun x_1 => (K.up ⋯).b x x_1 ^ m) ≤ 1
  --> E : Multiset (Fin (2 * n));  hE : E.card = k + 2 * (5 * n)
  --> ⊢ (typ q D 0 E * (mv (fun v => mb ν fun f => ContinuousLinearMap.proj (v, f)) E) fun x3 => ((lift id x3).ms fun x3 => Z (2 * n) 0 x3 ^ p) ^ m) ≤ rexp (↑k * B + 2 * ↑n * W)
  obtain ⟨h, a, b, e, h1, h2, h3⟩ := h ν n0 n1
  --> h a b : ℝ;  e : ℕ → ℝ;  h1 : b ≤ B
  --> h2 : ∀ (d : ℕ), 0 ≤ e d ∧ zv ((fun h A => (∑ s, rexp (y * h / 2 * sg s) * (Multiset.map (K.b (sp s)) A).prod) ^ p) h) m ν d ≤ rexp (a + b * ↑d - e d)
  --> h3 : a + 5 * b - ∑ d ∈ range D, q d * e d ≤ W
  have z0 (A : Multiset Δ) (s) : 0 ≤ exp (y * h / 2 * sg s) * (A.map (K.b (sp s))).prod :=
    mul_nonneg (exp_nonneg _) (Multiset.prod_map_nonneg fun _ _ => (K.pos _ _).le)
  have Z0 (A) : 0 ≤ Z (2 * n) 0 A := sum_nonneg fun _ _ => w0 ..
  have z1 (A) := univ.sum_nonneg' (z0 A)
  --> z1 : ∀ (A : Multiset Δ), 0 ≤ ∑ i, rexp (y * h / 2 * sg i) * (Multiset.map (K.b (sp i)) A).prod
  refine (zv_prod (fun A => rpow_nonneg (Z0 A) p) (fun A => rpow_nonneg (z1 A) p) (fun A => ?_) m0 n0 h2 E).trans
    (by simp [hE]; /-> ⊢ 2 * ↑n * (a - ∑ d ∈ range D, q d * e d) + b * (↑k + 2 * (5 * ↑n)) ≤ ↑k * B + 2 * ↑n * W -/ linear_combination 2 * n * h3 + (k : ℝ) * h1)
  --> A : Multiset (Fin (2 * n) × Δ)
  --> ⊢ Z (2 * n) 0 A ^ p ≤ ∏ v, (∑ i, rexp (y * h / 2 * sg i) * (Multiset.map (K.b (sp i)) (fib v A)).prod) ^ p
  rw [finsetProd_rpow _ _ fun _ _ => z1 _, Fintype.prod_sum]
  --> ⊢ Z (2 * n) 0 A ^ p ≤ (∑ x, ∏ i, rexp (y * h / 2 * sg (x i)) * (Multiset.map (K.b (sp (x i))) (fib i A)).prod) ^ p
  refine rpow_le_rpow (Z0 A) (le_trans ?_ (sum_le_univ_sum_of_nonneg (s := univ.map ⟨fun (S : Ω _) v => v ∈ S.1, fun _ _ e => by
    --> h2 : ∀ (d : ℕ), 0 ≤ e✝ d ∧ … ≤ rexp (a + b * ↑d - e✝ d)
    --> h3 : a + 5 * b - ∑ d ∈ range D, q d * e✝ d ≤ W;  x✝¹ x✝ : Ω (2 * n)
    --> e : (fun S v => v ∈ ↑S) x✝¹ = (fun S v => v ∈ ↑S) x✝  ⊢ x✝¹ = x✝
    ext v; exact (congrFun e v).to_iff⟩) fun _ => prod_nonneg fun _ _ => z0 ..)) p0.le
  --> ⊢ Z (2 * n) 0 A ≤ ∑ x ∈ Finset.map { toFun := fun S v => v ∈ ↑S, inj' := ⋯ } univ, …
  rw [sum_map]; refine sum_le_sum fun S _ => Eq.le ?_
  --> S : Ω (2 * n);  x✝ : S ∈ univ
  --> ⊢ w 0 A ↑S = ∏ i, rexp (y * h / 2 * sg (… S i)) * (Multiset.map (K.b (sp ({ toFun := fun S v => v ∈ ↑S, inj' := ⋯ } S i))) (fib i A)).prod
  have : ∑ v, sg (v ∈ S.1) = 0 := by
    simp [show ∀ v, sg (v ∈ S.1) = (if v ∈ S.1 then 2 else 0) - 1 by clear * -; grind [sg], S.2, mul_comm]
  show _ = ∏ v, exp (_ * sg (v ∈ S.1)) * ((fib v A).map (K.b (sp (v ∈ S.1)))).prod
  --> ⊢ w 0 A ↑S = ∏ v, rexp (y * h / 2 * sg (v ∈ ↑S)) * (Multiset.map (K.b (sp (v ∈ ↑S))) (fib v A)).prod
  simp [prod_mul_distrib, ← exp_sum, ← mul_sum, this, w]
  --> ⊢ (Multiset.map (fun x => K.b (sp (x.1 ∈ ↑S)) x.2) A).prod = ∏ x, (Multiset.map (K.b (sp (x ∈ ↑S))) (fib x A)).prod
  induction A using Multiset.induction_on with
  --> ⊢ (Multiset.map (fun x => K.b (sp (x.1 ∈ ↑S)) x.2) 0).prod = ∏ x, (Multiset.map (K.b (sp (x ∈ ↑S))) (fib x 0)).prod
  | empty => simp [fib]
  | cons x A ih =>
    --> x : Fin (2 * n) × Δ
    --> ih : (Multiset.map (fun x => K.b (sp (x.1 ∈ ↑S)) x.2) A).prod = ∏ x, (Multiset.map (K.b (sp (x ∈ ↑S))) (fib x A)).prod
    --> ⊢ (Multiset.map (fun x => K.b (sp (x.1 ∈ ↑S)) x.2) (x ::ₘ A)).prod = ∏ x_1, (Multiset.map (K.b (sp (x_1 ∈ ↑S))) (fib x_1 (x ::ₘ A))).prod
    rw [A.map_cons, Multiset.prod_cons, ih, ← Fintype.prod_ite_eq' x.1 fun v => K.b (sp (v ∈ S.1)) x.2, ← prod_mul_distrib]
    --> ⊢ ∏ x_1, (if x_1 = x.1 then K.b (sp (x_1 ∈ ↑S)) x.2 else 1) * (Multiset.map (K.b (sp (x_1 ∈ ↑S))) (fib x_1 A)).prod = …
    congr! 1; /-> x✝ : Fin (2 * n);  a✝ : x✝ ∈ univ  ⊢ (if x✝ = x.1 then K.b (sp (x✝ ∈ ↑S)) x.2 else 1) * (Multiset.map (K.b (sp (x✝ ∈ ↑S))) (fib x✝ A)).prod = (Multiset.map (K.b (sp (x✝ ∈ ↑S))) (fib x✝ (x ::ₘ A))).prod -/ split_ifs with h <;> simp [fib, h]

end
end L

end

section -- L.Grid


/-! At zero temperature, the game may be played on a symmetric grid of fields. -/
namespace L
open Real Finset
open scoped Classical
noncomputable section

variable {Δ J : Type} {q : ℕ → ℝ} {D : ℕ} {m W : ℝ}

theorem mv_mul (k : Δ → Ms J) (φ : J → ℝ) (A) : mv k A (fun B => (B.map φ).prod) = (A.map (k · φ)).prod := by
  induction A using Multiset.induction_on <;> simp [*]

theorem raise [Nonempty J] {P : Δ → Ms J} (h : ∀ x, Monotone (P x)) (m : ℝ) : ∃ Q : Pr Δ → Ms (Pr J), (∀ f, Monotone (Q f)) ∧
    (∀ f g, (∀ x, 0 ≤ g x) → Q f (·.ms g ^ m) = f (P · g) ^ m) ∧
    ∀ z, (∀ A, 0 ≤ z A) → ∀ A, mv Q A (mv Pr.ms · z ^ m) = mv Pr.ms A (mv P · z) ^ m := by
  choose s s0 ν e using fun f : Pr Δ => ms_pr (μ := mb f.ms P) fun _ _ e => f.mono (h · e)
  --> s : Pr Δ → ℝ;  s0 : ∀ (f : Pr Δ), s f ≥ 0;  ν : Pr Δ → Pr J
  --> e : ∀ (f : Pr Δ) (g : J → ℝ), (mb f.ms P) g = s f * (ν f).ms g
  simp only [mb_ap] at e
  --> e : ∀ (f : Pr Δ) (g : J → ℝ), (f.ms fun x => (P x) g) = s f * (ν f).ms g
  refine ⟨fun f => s f ^ m • .proj (ν f), fun f => (Function.monotone_eval (ν f)).const_mul (rpow_nonneg (s0 f) m),
    fun f g g0 => by simp [e, mul_rpow (s0 f) (Pr.ge _ g0)], fun z z0 A => ?_⟩
  --> z : Multiset J → ℝ;  z0 : ∀ (A : Multiset J), 0 ≤ z A;  A : Multiset (Pr Δ)
  --> ⊢ ((mv (fun f => s f ^ m • ContinuousLinearMap.proj (ν f)) A) fun x => (mv Pr.ms x) z ^ m) = …
  rw [mv_det _ _ _ (s · ^ m) ν (by simp), multiset_prod_map_rpow _ _ fun f _ => s0 f,
    ← mul_rpow (Multiset.prod_map_nonneg fun f _ => s0 f) (mv_pos Pr.mon z0 _), mv_comp]
  --> ⊢ ((Multiset.map s A).prod * (mv Pr.ms (Multiset.map ν A)) z) ^ m = (mv (fun x => mb x.ms P) A) z ^ m
  congr 1; clear z0
  --> ⊢ (Multiset.map s A).prod * (mv Pr.ms (Multiset.map ν A)) z = (mv (fun x => mb x.ms P) A) z
  induction A using Multiset.induction_on generalizing z with
  --> ⊢ (Multiset.map s 0).prod * (mv Pr.ms (Multiset.map ν 0)) z = (mv (fun x => mb x.ms P) 0) z
  | empty => simp
  --> x : Pr Δ
  --> ih : ∀ (z : Multiset J → ℝ), (Multiset.map s A).prod * (mv Pr.ms (Multiset.map ν A)) z = (mv (fun x => mb x.ms P) A) z
  --> ⊢ (Multiset.map s (x ::ₘ A)).prod * (mv Pr.ms (Multiset.map ν (x ::ₘ A))) z = (mv (fun x => mb x.ms P) (x ::ₘ A)) z
  | cons x A ih => simp [e, ← ih]; /-> ⊢ (s x * (Multiset.map s A).prod * (ν x).ms fun t => (mv Pr.ms (Multiset.map ν A)) fun B => z (t ::ₘ B)) = (Multiset.map s A).prod * (s x * (ν x).ms fun t => (mv Pr.ms (Multiset.map ν A)) fun B => z (t ::ₘ B)) -/ ring

theorem Win.move [Nonempty J] [Nonempty Δ] {B : Δ → Δ → ℝ} {B' : J → J → ℝ} {z z'} (h : Win q D m B' z' W) (m0 : 0 < m) {c : ℝ}
    (P : Δ → Ms J) (I : J → Ms Δ) (P0 : ∀ x, Monotone (P x)) (I0 : ∀ x, Monotone (I x)) (B0 : 0 ≤ B) (B1 : 0 ≤ B') (z1 : 0 ≤ z')
    (h1 : ∀ j x, P x (B' j) ≤ I j (B · x)) (h2 : ∀ i j, I i (I j <| B ·) ≤ B' i j)
    (h3 : ∀ h A, 0 ≤ z h A ∧ z h A ≤ exp (c + c * A.card) * mv P A (z' h)) : Win q D m B z (W + 6 * c * m) := by
  obtain ⟨𝓕, C, ⟨f1, f2, f3⟩, h⟩ := h
  --> 𝓕 : Set (Ms (Pr J));  C : ℝ
  --> h : ∀ (ν : Ms (Pr J)), Monotone ⇑ν → (∀ ρ ∈ 𝓕, (ρ fun f => ν fun g => (f.ms fun x => g.ms (B' x)) ^ m) ≤ 1) → ∃ h a b e, b ≤ C ∧ (∀ (d : ℕ), 0 ≤ e d ∧ zv (z' h) m ν d ≤ rexp (a + b * ↑d - e d)) ∧ a + 5 * b - ∑ d ∈ range D, q d * e d ≤ W
  --> f1 : Convex ℝ 𝓕;  f2 : 0 ∈ 𝓕
  --> f3 : ∀ ρ ∈ 𝓕, Monotone ⇑ρ ∧ (ρ fun x => ρ ((fun f g => (f.ms fun x => g.ms (B' x)) ^ m) x)) ≤ 1
  obtain ⟨P', p0, p1, p2⟩ := raise P0 m
  --> P' : Pr Δ → Ms (Pr J);  p0 : ∀ (f : Pr Δ), Monotone ⇑(P' f)
  --> p1 : ∀ (f : Pr Δ) (g : J → ℝ), (∀ (x : J), 0 ≤ g x) → ((P' f) fun x => x.ms g ^ m) = (f.ms fun x => (P x) g) ^ m
  --> p2 : ∀ (z : Multiset J → ℝ), (∀ (A : Multiset J), 0 ≤ z A) → ∀ (A : Multiset (Pr Δ)), ((mv P' A) fun x => (mv Pr.ms x) z ^ m) = ((mv Pr.ms A) fun x => (mv P x) z) ^ m
  obtain ⟨I', i0, i1, -⟩ := raise I0 m
  --> I' : Pr J → Ms (Pr Δ);  i0 : ∀ (f : Pr J), Monotone ⇑(I' f)
  --> i1 : ∀ (f : Pr J) (g : Δ → ℝ), (∀ (x : Δ), 0 ≤ g x) → ((I' f) fun x => x.ms g ^ m) = (f.ms fun x => (I x) g) ^ m
  have mon {α β} {μ : Ms α} {k : α → Ms β} (h : Monotone μ) (h' : ∀ x, Monotone (k x)) : Monotone (mb μ k) := fun _ _ e => h (h' · e)
  have i2 (a) (g : Pr Δ) := i1 a (g <| B ·) fun x => g.ge (B0 x)
  --> i2 : ∀ (a : Pr J) (g : Pr Δ), ((I' a) fun x => (x.ms fun x => g.ms (B x)) ^ m) = (a.ms fun x => (I x) fun x => g.ms (B x)) ^ m
  refine ⟨(mb · I') '' 𝓕, C + c * m, ⟨f1.is_linear_image ⟨fun _ _ => rfl, fun _ _ => rfl⟩, ⟨0, f2, rfl⟩, ?_⟩, fun ν n0 n1 => ?_⟩
  --> ⊢ ∀ ρ ∈ (fun x => mb x I') '' 𝓕, Monotone ⇑ρ ∧ (ρ fun x => ρ ((fun f g => (f.ms fun x => g.ms (B x)) ^ m) x)) ≤ 1
  · rintro _ ⟨ρ, h, rfl⟩
    --> ρ : Ms (Pr J);  h : ρ ∈ 𝓕
    --> ⊢ Monotone ⇑((fun x => mb x I') ρ) ∧ (((fun x => mb x I') ρ) fun x => ((fun x => mb x I') ρ) …) ≤ 1
    obtain ⟨r0, r1⟩ := f3 ρ h
    --> r0 : Monotone ⇑ρ;  r1 : (ρ fun x => ρ ((fun f g => (f.ms fun x => g.ms (B' x)) ^ m) x)) ≤ 1
    refine ⟨mon r0 i0, le_trans (ms_mono r0 fun a => (ms_comm (I' a) (mb ρ I') _).trans_le (ms_mono r0 fun b => ?_)) r1⟩
    --> a b : Pr J
    --> ⊢ ↑(ContinuousLinearMap.pi I') (fun y => (I' a) fun x => (x.ms fun x => y.ms (B x)) ^ m) b ≤ (a.ms fun x => b.ms (B' x)) ^ m
    show I' b _ ≤ _
    --> ⊢ ((I' b) fun y => (I' a) fun x => (x.ms fun x => y.ms (B x)) ^ m) ≤ (a.ms fun x => b.ms (B' x)) ^ m
    simp only [i2, ← mb_ap _ I, ms_comm (mb _ I)]
    --> ⊢ ((I' b) fun y => (y.ms fun y => (mb a.ms I) fun x => B x y) ^ m) ≤ (a.ms fun x => b.ms (B' x)) ^ m
    have e (y) := ms_pos (mon a.mon I0) (B0 · y)
    --> e : ∀ (y : Δ), 0 ≤ (mb a.ms I) fun x => B x y
    rw [i1 _ _ e, ← mb_ap]
    --> ⊢ ((mb b.ms I) fun x => (mb a.ms I) fun x_1 => B x_1 x) ^ m ≤ (a.ms fun x => b.ms (B' x)) ^ m
    refine rpow_le_rpow (ms_pos (mon b.mon I0) e) ((ms_comm ..).trans_le (a.mono fun i => ?_)) m0.le
    --> i : J  ⊢ ↑(ContinuousLinearMap.pi I) (fun y => (mb b.ms I) fun x => B y x) i ≤ b.ms (B' i)
    exact (ms_comm (I i) b.ms _).trans_le (b.mono (h2 i))
  --> ν : Ms (Pr Δ);  n0 : Monotone ⇑ν
  --> n1 : ∀ ρ ∈ (fun x => mb x I') '' 𝓕, (ρ fun f => ν fun g => (f.ms fun x => g.ms (B x)) ^ m) ≤ 1
  --> ⊢ ∃ h a b e, b ≤ C + c * m ∧ (∀ (d : ℕ), 0 ≤ e d ∧ zv (z h) m ν d ≤ rexp (a + b * ↑d - e d)) ∧ a + 5 * b - ∑ d ∈ range D, q d * e d ≤ W + 6 * c * m
  obtain ⟨h, a, b, e, e1, e2, e3⟩ := h _ (mon n0 p0) fun ρ h => by
    --> ρ : Ms (Pr J);  h : ρ ∈ 𝓕  ⊢ (ρ fun f => (mb ν P') fun g => (f.ms fun x => g.ms (B' x)) ^ m) ≤ 1
    refine le_trans (ms_mono (f3 ρ h).1 fun a => le_of_le_of_eq (ms_mono n0 fun g => ?_) (ms_comm (I' a) ν _).symm) (n1 _ ⟨ρ, h, rfl⟩)
    --> a : Pr J;  g : Pr Δ
    --> ⊢ ↑(ContinuousLinearMap.pi P') (fun g => (a.ms fun x => g.ms (B' x)) ^ m) g ≤ (I' a) fun x => (x.ms fun x => g.ms (B x)) ^ m
    show P' g _ ≤ _
    --> ⊢ ((P' g) fun g => (a.ms fun x => g.ms (B' x)) ^ m) ≤ (I' a) fun x => (x.ms fun x => g.ms (B x)) ^ m
    have e (y) := a.ge (B1 · y)
    --> e : ∀ (y : J), Real.zero✝ ≤ a.ms fun x => B' x y
    simp only [i2, ms_comm (I _), ms_comm a.ms, p1 _ _ e]
    --> ⊢ (g.ms fun x => (P x) fun y => a.ms fun x => B' x y) ^ m ≤ (g.ms fun y => a.ms fun x => (I x) fun x => B x y) ^ m
    exact rpow_le_rpow (ms_pos (mon g.mon P0) e) (g.mono fun x => (ms_comm ..).trans_le (a.mono (h1 · x))) m0.le
  --> h a b : ℝ;  e : ℕ → ℝ;  e1 : b ≤ C
  --> e2 : ∀ (d : ℕ), 0 ≤ e d ∧ zv (z' h) m (mb ν P') d ≤ rexp (a + b * ↑d - e d)
  --> e3 : a + 5 * b - ∑ d ∈ range D, q d * e d ≤ W
  refine ⟨h, a + c * m, b + c * m, e, by simpa, fun d => ⟨(e2 d).1, ?_⟩, by linarith⟩
  --> d : ℕ  ⊢ zv (z h) m ν d ≤ rexp (a + c * m + (b + c * m) * ↑d - e d)
  trans exp (c + c * d) ^ m * zv (z' h) m (mb ν P') d
  swap; grw [(e2 d).2, ← exp_mul, ← exp_add, exp_le_exp]; /-> ⊢ (c + c * ↑d) * m + (a + b * ↑d - e d) ≤ a + c * m + (b + c * m) * ↑d - e d -/ linarith
  --> ⊢ zv (z h) m ν d ≤ rexp (c + c * ↑d) ^ m * zv (z' h) m (mb ν P') d
  rw [zv, zv, pw, pw, ← mv_comp, ← ms_mul]
  --> ⊢ ((mv (fun x => ν) (Multiset.replicate d ())) fun x => (mv Pr.ms x) (z h) ^ m) ≤ (mv (fun x => ν) (Multiset.replicate d ())) fun x => rexp (c + c * ↑d) ^ m * (mv P' x) fun x => (mv Pr.ms x) (z' h) ^ m
  refine pw_mono n0 fun A hA => ?_
  --> A : Multiset (Pr Δ);  hA : A.card = d
  --> ⊢ (mv Pr.ms A) (z h) ^ m ≤ rexp (c + c * ↑d) ^ m * (mv P' A) fun x => (mv Pr.ms x) (z' h) ^ m
  rw [p2 _ (z1 h), ← mul_rpow (exp_nonneg _) (mv_pos Pr.mon (mv_pos P0 (z1 h)) _), ← ms_mul]
  --> ⊢ (mv Pr.ms A) (z h) ^ m ≤ ((mv Pr.ms A) fun x => rexp (c + c * ↑d) * (mv P x) (z' h)) ^ m
  exact rpow_le_rpow (mv_pos Pr.mon (h3 h · |>.1) _) (mv_mono Pr.mon fun B e => hA ▸ e ▸ (h3 h B).2) m0.le

theorem sg_le (s x) : sg s * x ≤ |x| := by unfold sg; /-> ⊢ (if s then 1 else -1) * x ≤ |x| -/ split_ifs <;> simp [le_abs]

theorem sg_abs (x : ℝ) : |x| = sg (0 ≤ x) * x := by unfold sg; /-> ⊢ |x| = (if 0 ≤ x then 1 else -1) * x -/ split_ifs <;> grind

theorem round_to [Fintype J] {u c : J → ℝ} (c0 : ∀ j, 0 < c j) (hu : ∀ i, ∃ j, u j = -u i) {t : ℝ} (h : ∃ j, |t| ≤ u j) (l : ℝ) :
    ∃ μ : Ms J, Monotone μ ∧ (∀ s, μ (fun j => c j * exp (sg s * u j)) = exp (l + sg s * t)) ∧
      ∀ i, μ (fun j => c j * exp |u i + u j|) = exp (l + |u i + t|) := by
  obtain ⟨i, h⟩ := h
  --> i : J;  h : |t| ≤ u i
  obtain ⟨j, e⟩ := hu i
  --> j : J;  e : u j = -u i
  obtain ⟨a, a1, a2⟩ := exists_max_image {j | u j ≤ t} u ⟨j, by grind⟩
  --> a : J;  a1 : a ∈ {j | u j ≤ t};  a2 : ∀ x' ∈ {j | u j ≤ t}, u x' ≤ u a
  obtain ⟨b, b1, b2⟩ := exists_min_image {j | t ≤ u j} u ⟨i, by grind⟩
  --> b : J;  b1 : b ∈ {j | t ≤ u j};  b2 : ∀ x' ∈ {j | t ≤ u j}, u b ≤ u x'
  simp at a1 a2 b1 b2
  --> a1 : u a ≤ t;  a2 : ∀ (x' : J), u x' ≤ t → u x' ≤ u a;  b1 : t ≤ u b
  --> b2 : ∀ (x' : J), t ≤ u x' → u b ≤ u x'
  obtain ⟨x, y, x0, y0, e1, e2⟩ := Icc_subset_segment (x := exp (u a) ^ 2) (y := exp (u b) ^ 2) (a := exp t ^ 2) ⟨by gcongr, by gcongr⟩
  --> x y : ℝ;  x0 : 0 ≤ x;  y0 : 0 ≤ y;  e1 : x + y = 1
  --> e2 : x • rexp (u a) ^ 2 + y • rexp (u b) ^ 2 = rexp t ^ 2
  have := c0 a; have := c0 b
  --> this✝ : 0 < c a;  this : 0 < c b
  let μ : Ms J := (x * exp (l - t + u a) / c a) • .proj a + (y * exp (l - t + u b) / c b) • .proj b
  have H (s) : μ (fun j => c j * exp (sg s * u j)) = exp (l + sg s * t) := by
    by_cases h : s <;> simp [μ, sg, h, exp_add, exp_sub, exp_neg] at e2 ⊢ <;> field_simp <;> linarith
  refine ⟨μ, fun f g h => by simp [μ]; grw [h a, h b], H, fun i => ?_⟩
  --> h : |t| ≤ u i✝;  e : u j = -u i✝
  obtain ⟨j, e⟩ := hu i
  --> e✝ : u j✝ = -u i✝;  e : u j = -u i
  have e (v) (h : u a ≤ v ∧ v ≤ u b) : |u i + v| = sg (u j ≤ t) * v + sg (u j ≤ t) * u i := by
    have := a2 j; have := b2 j; clear * - e h this a2; /-> this : t ≤ u j → u b ≤ u j -/ grind [sg]
  rw [e t ⟨a1, b1⟩, ← add_assoc, exp_add, ← H]
  --> ⊢ (μ fun j => c j * rexp |u i + u j|) = (μ fun j_1 => c j_1 * rexp (sg (u j ≤ t) * u j_1)) * rexp (sg (u j ≤ t) * u i)
  simp [μ, e, a1.trans b1, exp_add]; /-> ⊢ x * (rexp (l - t) * rexp (u a)) / c a * (c a * (rexp (sg (u j ≤ t) * u a) * rexp (sg (u j ≤ t) * u i))) + y * (rexp (l - t) * rexp (u b)) / c b * (c b * (rexp (sg (u j ≤ t) * u b) * rexp (sg (u j ≤ t) * u i))) = (x * (rexp (l - t) * rexp (u a)) / c a * (c a * rexp (sg (u j ≤ t) * u a)) + y * (rexp (l - t) * rexp (u b)) / c b * (c b * rexp (sg (u j ≤ t) * u b))) * rexp (sg (u j ≤ t) * u i) -/ ring

def ising (κ : ℝ) (k0 : 0 < κ) (k1 : κ < 1) : Ker (Set.Icc (-1 : ℝ) 1) where
  b x y := 1 + κ * (x * y)
  o := ⟨0, by simp⟩
  R := (1 - κ)⁻¹
  symm _ _ := by ring
  bd := fun ⟨x, _, _⟩ ⟨y, _, _⟩ => by
    --> ⊢ (1 - κ)⁻¹⁻¹ ≤ 1 + κ * (↑⟨x, ⋯⟩ * ↑⟨y, ⋯⟩) ∧ 1 + κ * (↑⟨x, ⋯⟩ * ↑⟨y, ⋯⟩) ≤ (1 - κ)⁻¹
    have : -1 ≤ x * y ∧ x * y ≤ 1 := by constructor <;> nlinarith
    exact ⟨by simp; nlinarith, by grw [this.2, ← one_div, le_div_iff₀] <;> nlinarith⟩
  one := by simp
  mix μ := ⟨⟨μ (·), μ.ge (·.2.1), μ.le (·.2.2)⟩, by simp⟩

theorem Win.grid [Fintype J] {u c : J → ℝ} {y L : ℝ} (h : Win q D m (fun i j => c i * (c j * exp |u i + u j|))
    (fun h A => exp |y * h + (A.map u).sum| * (A.map c).prod) W) (c0 : ∀ j, 0 < c j) (hu : ∀ i, ∃ j, u j = -u i) (u1 : ∀ i, u i ≤ y)
    (j) (hj : u j = y) (m0 : 0 < m) (m1 : m < 1) (y0 : 0 < y) (hq : ∀ d, q d < exp (-5) * 5 ^ d / d.factorial) (L0 : 0 < L)
    (hL : 2 * y * m * L < -W) : Lower L := by
  obtain ⟨p, p2, p0, p1⟩ := (((Continuous.tendsto' (f := fun p => 6 * (log 4 * p) * m) (by fun_prop) 0 0 (by simp)).eventually_lt_const
    (sub_pos.2 hL)).filter_mono nhdsWithin_le_nhds |>.and (Ioo_mem_nhdsGT one_pos)).exists
  --> p : ℝ;  p2 : 6 * (log 4 * p) * m < -W - 2 * y * m * L;  p0 : 0 < p;  p1 : p < 1
  obtain ⟨β, b0, rfl⟩ : ∃ β > 0, y = β * p / 2 := ⟨2 * y / p, by positivity, by field_simp⟩
  have E0 := exp_pos (-β)
  --> E0 : 0 < rexp (-β)
  obtain ⟨κ, k0, k1, k2⟩ : ∃ κ > 0, κ < 1 ∧ 1 + -κ = exp (-β) * (1 + κ) :=
    ⟨(1 - exp (-β)) / (1 + exp (-β)), div_pos (by simpa) (by positivity), by bound, by field_simp; /-> ⊢ 1 + rexp (-β) + -(1 - rexp (-β)) = rexp (-β) * (1 + rexp (-β) + (1 - rexp (-β))) -/ ring⟩
  let K := ising κ k0 k1
  let sp (s) : Set.Icc (-1 : ℝ) 1 := ⟨sg s, by grind [sg]⟩
  obtain ⟨l, v, e, v1, v2⟩ : ∃ l v : _ → ℝ, (∀ s x, K.b (sp s) x ^ p = exp (l x + sg s * v x)) ∧ (∀ x, |v x| ≤ u j) ∧ ∀ i, u i ∈ Set.range v := by
    let v (x) := (log (K.b (sp True) x) - log (K.b (sp False) x)) * p / 2
    have e (s) : v (sp s) = sg s * u j := by by_cases h : s <;> simp [v, K, ising, sp, sg, h, k2, log_mul, (add_pos one_pos k0).ne', hj, neg_div]
    have mon : Monotone v := fun x y (h : x.1 ≤ y) => by
      --> x y : ↑(Set.Icc (-1) 1);  h : ↑x ≤ ↑y  ⊢ v x ≤ v y
      simp only [v]; /-> ⊢ (log (K.b (sp True) x) - log (K.b (sp False) x)) * p / 2 ≤ (log (K.b (sp True) y) - log (K.b (sp False) y)) * p / 2 -/ gcongr (log ?_ - log ?_) * _ / _ <;> first | apply K.pos | (simp [K, ising, sp, sg]; nlinarith)
    refine ⟨fun x => log (K.b (sp True) x) * p - v x, v, fun s x => ?_, fun x => abs_le.2 ⟨?_, ?_⟩, fun i => ?_⟩
    --> s : Prop;  x : ↑(Set.Icc (-1) 1)
    --> ⊢ K.b (sp s) x ^ p = rexp ((fun x => log (K.b (sp True) x) * p - v x) x + sg s * v x)
    · by_cases h : s <;> simp [rpow_def_of_pos (K.pos _ _), h, sg, v]; /-> h : ¬s  ⊢ log (K.b (sp False) x) * p = log (K.b (sp True) x) * p - (log (K.b (sp True) x) - log (K.b (sp False) x)) * p / 2 + -((log (K.b (sp True) x) - log (K.b (sp False) x)) * p / 2) -/ ring
    --> x : ↑(Set.Icc (-1) 1)  ⊢ -u j ≤ v x
    · simpa [e, sg] using @mon (sp False) x (x.2.1.trans' (by simp [sp, sg]))
    --> x : ↑(Set.Icc (-1) 1)  ⊢ v x ≤ u j
    · simpa [e, sg] using @mon x (sp True) (x.2.2.trans (by simp [sp, sg]))
    --> i : J
    have := Subtype.preconnectedSpace (isPreconnected_Icc (a := (-1 : ℝ)) (b := 1))
    --> this : PreconnectedSpace ↑(Set.Icc (-1) 1)
    have ct (x) : Continuous fun y => log (K.b x y) := .log (by simp only [K, ising]; fun_prop) fun _ => (K.pos _ _).ne'
    refine intermediate_value_univ (f := v) (sp False) (sp True) ((((ct _).sub (ct _)).mul_const _).div_const _) ?_
    --> ⊢ u i ∈ Set.Icc (v (sp False)) (v (sp True))
    obtain ⟨i', h⟩ := hu i
    --> i' : J;  h : u i' = -u i
    simp [e, sg, hj, u1, neg_le, ← h]
  --> l v : ↑(Set.Icc (-1) 1) → ℝ
  --> e : ∀ (s : Prop) (x : ↑(Set.Icc (-1) 1)), K.b (sp s) x ^ p = rexp (l x + sg s * v x)
  --> v1 : ∀ (x : ↑(Set.Icc (-1) 1)), |v x| ≤ u j;  v2 : ∀ (i : J), u i ∈ Set.range v
  choose X hX using v2
  --> X : J → ↑(Set.Icc (-1) 1);  hX : ∀ (i : J), v (X i) = u i
  choose P P0 P1 P2 using fun x => round_to c0 hu ⟨j, v1 x⟩ (l x - log 4 * p)
  --> P : ↑(Set.Icc (-1) 1) → Ms J;  P0 : ∀ (x : ↑(Set.Icc (-1) 1)), Monotone ⇑(P x)
  --> P1 : ∀ (x : ↑(Set.Icc (-1) 1)) (s : Prop), ((P x) fun j => c j * rexp (sg s * u j)) = rexp (l x - log 4 * p + sg s * v x)
  --> P2 : ∀ (x : ↑(Set.Icc (-1) 1)) (i : J), ((P x) fun j => c j * rexp |u i + u j|) = rexp (l x - log 4 * p + |u i + v x|)
  have cmp (x y) : K.b x y ^ p ≤ exp (l x + l y + |v x + v y|) ∧ exp (l x + l y + |v x + v y|) ≤ exp (log 4 * p) * K.b x y ^ p := by
    have e (s) : (K.b (sp s) x * K.b (sp s) y) ^ p = exp (l x + l y + sg s * (v x + v y)) := by
      rw [mul_rpow (K.pos _ _).le (K.pos _ _).le, e, e, ← exp_add]; /-> ⊢ rexp (l x + sg s * v x + (l y + sg s * v y)) = rexp (l x + l y + sg s * (v x + v y)) -/ ring_nf
    obtain ⟨x0, x1⟩ := x.2; obtain ⟨y0, y1⟩ := y.2
    --> x0 : -1 ≤ ↑x;  x1 : ↑x ≤ 1;  y0 : -1 ≤ ↑y;  y1 : ↑y ≤ 1
    constructor
    --> ⊢ K.b x y ^ p ≤ rexp (l x + l y + |v x + v y|)
    · grw [← sg_le (0 ≤ x.1 + y), ← e]
      --> ⊢ K.b x y ^ p ≤ (K.b (sp (0 ≤ ↑x + ↑y)) x * K.b (sp (0 ≤ ↑x + ↑y)) y) ^ p
      refine rpow_le_rpow (K.pos _ _).le ?_ p0.le
      --> ⊢ K.b x y ≤ K.b (sp (0 ≤ ↑x + ↑y)) x * K.b (sp (0 ≤ ↑x + ↑y)) y
      have : x * y ≤ sg (0 ≤ x.1 + y) * (x + y) := by unfold sg; /-> ⊢ ↑x * ↑y ≤ (if 0 ≤ ↑x + ↑y then 1 else -1) * (↑x + ↑y) -/ split_ifs <;> nlinarith [sq_nonneg (x.1 - y)]
      simp only [K, ising, sp, sg] at this ⊢; /-> this : ↑x * ↑y ≤ (if 0 ≤ ↑x + ↑y then 1 else -1) * (↑x + ↑y)  ⊢ 1 + κ * (↑x * ↑y) ≤ (1 + κ * ((if 0 ≤ ↑x + ↑y then 1 else -1) * ↑x)) * (1 + κ * ((if 0 ≤ ↑x + ↑y then 1 else -1) * ↑y)) -/ split_ifs at * <;> nlinarith [mul_pos k0 (sub_pos.2 k1), mul_pos k0 k0]
    --> ⊢ rexp (l x + l y + |v x + v y|) ≤ rexp (log 4 * p) * K.b x y ^ p
    · rw [sg_abs, ← e, ← rpow_def_of_pos four_pos,
        ← mul_rpow zero_le_four (K.pos _ _).le]
      --> ⊢ (K.b (sp (0 ≤ v x + v y)) x * K.b (sp (0 ≤ v x + v y)) y) ^ p ≤ (4 * K.b x y) ^ p
      generalize (0 ≤ v x + v y) = s
      --> s : Prop  ⊢ (K.b (sp s) x * K.b (sp s) y) ^ p ≤ (4 * K.b x y) ^ p
      refine rpow_le_rpow (mul_pos (K.pos _ _) (K.pos _ _)).le ?_ p0.le
      --> ⊢ K.b (sp s) x * K.b (sp s) y ≤ 4 * K.b x y
      have := mul_pos (K.pos (sp ¬s) x) (K.pos (sp ¬s) y)
      --> this : 0 < K.b (sp ¬s) x * K.b (sp ¬s) y
      have h : -1 ≤ x.1 * y := by nlinarith
      by_cases h : s <;> simp [K, ising, sp, sg, h] at this ⊢ <;> nlinarith [mul_pos k0 (sub_pos.2 k1)]
  have : Nonempty J := ⟨j⟩; have := Nonempty.intro K.o
  --> this : Nonempty ↑(Set.Icc (-1) 1)
  refine Win.lower (K := K) (sp := sp) (h.move m0 (c := log 4 * p) P (fun j => (c j / exp (l (X j))) • .proj (X j)) P0
    (fun j => (Function.monotone_eval (X j)).const_mul (div_pos (c0 j) (exp_pos _)).le) (fun _ _ => rpow_nonneg (K.pos _ _).le _)
    (fun i j => by simp [c0, exp_nonneg]) (fun _ _ => mul_nonneg (exp_nonneg _) (Multiset.prod_map_nonneg fun j _ => (c0 j).le))
    (fun j x => ?_) (fun i j => ?_) fun h A => ?_) (fun δ d0 => ?_) (fun s t => ?_) p0 p1 m0 m1 b0 hq L0 (by linarith)
  --> hj : u j✝ = β * p / 2;  v1 : ∀ (x : ↑(Set.Icc (-1) 1)), |v x| ≤ u j✝;  x : ↑(Set.Icc (-1) 1)
  --> ⊢ ((P x) fun j_1 => c j * (c j_1 * rexp |u j + u j_1|)) ≤ ((c j / rexp (l (X j))) • ContinuousLinearMap.proj (X j)) fun x_1 => K.b x_1 x ^ p
  · have := c0 j; have := (cmp (X j) x).2
    --> this✝ : 0 < c j;  this : rexp (l (X j) + l x + |v (X j) + v x|) ≤ rexp (log 4 * p) * K.b (X j) x ^ p
    simp [P2, hX, exp_add, exp_sub] at this ⊢; field_simp; /-> this : rexp (l (X j)) * rexp (l x) * rexp |u j + v x| ≤ rexp (log 4 * p) * K.b (X j) x ^ p  ⊢ rexp (l x) * rexp |u j + v x| * rexp (l (X j)) ≤ rexp (log 4 * p) * K.b (X j) x ^ p -/ linarith
  --> hj : u j✝ = β * p / 2;  v1 : ∀ (x : ↑(Set.Icc (-1) 1)), |v x| ≤ u j✝;  i : J
  --> ⊢ (((c i / rexp (l (X i))) • ContinuousLinearMap.proj (X i)) fun x => ((c j / rexp (l (X j))) • ContinuousLinearMap.proj (X j)) fun x2 => K.b x x2 ^ p) ≤ c i * (c j * rexp |u i + u j|)
  · have := c0 j; have := c0 i
    --> this✝ : 0 < c j;  this : 0 < c i
    simp; grw [(cmp _ _).1]; simp only [hX, exp_add]; field_simp; rfl
  --> h : ℝ;  A : Multiset ↑(Set.Icc (-1) 1)
  --> ⊢ 0 ≤ (∑ s, rexp (β * h / 2 * sg s) * (Multiset.map (K.b (sp s)) A).prod) ^ p ∧ (∑ s, rexp (β * h / 2 * sg s) * (Multiset.map (K.b (sp s)) A).prod) ^ p ≤ rexp (log 4 * p + log 4 * p * ↑A.card) * (mv P A) fun A => rexp |β * p / 2 * h + (Multiset.map u A).sum| * (Multiset.map c A).prod
  · let z (s) := exp (β * h / 2 * sg s) * (A.map (K.b (sp s))).prod
    have a0 (s) := A.prod_map_nonneg fun x _ => (K.pos (sp s) x).le
    --> a0 : ∀ (s : Prop), 0 ≤ (Multiset.map (K.b (sp s)) A).prod
    have z0 (s) : 0 ≤ z s := mul_nonneg (exp_nonneg _) (a0 s)
    obtain ⟨s, hs⟩ := Finite.exists_max z
    --> s : Prop;  hs : ∀ (x : Prop), z x ≤ z s
    refine ⟨rpow_nonneg (sum_nonneg' z0) _, (rpow_le_rpow (y := 4 * z s) (sum_nonneg' z0) (by simp; linarith [hs True, hs False, z0 s]) p0.le).trans ?_⟩
    --> ⊢ (4 * z s) ^ p ≤ …
    grw [← mv_mono P0 (f := fun B => exp (β * h / 2 * sg s * p) * (B.map fun j => c j * exp (sg s * u j)).prod) fun B _ => ?_]
    --> ⊢ (4 * z s) ^ p ≤ … * (mv P A) fun B => rexp (β * h / 2 * sg s * p) * (Multiset.map (fun j => c j * rexp (sg s * u j)) B).prod
    · rw [mul_rpow zero_le_four (z0 s), mul_rpow (exp_nonneg _) (a0 s), ← multiset_prod_map_rpow _ _ fun x _ => (K.pos _ x).le]
      --> ⊢ 4 ^ p * (rexp (β * h / 2 * sg s) ^ p * (Multiset.map (fun x => K.b (sp s) x ^ p) A).prod) ≤ …
      simp only [ms_mul, mv_mul, P1, e]; simp [exp_sub, exp_add, exp_mul, exp_log]; field_simp; /-> ⊢ (Multiset.map (fun i => rexp (l i)) A).prod * (Multiset.map (fun i => rexp (sg s) ^ v i) A).prod ≤ (Multiset.map (fun i => rexp (l i)) A).prod * (Multiset.map (fun i => rexp (sg s) ^ v i) A).prod -/ rfl
    --> B : Multiset J;  x✝ : B.card = A.card
    --> ⊢ rexp (β * h / 2 * sg s * p) * (Multiset.map (fun j => c j * rexp (sg s * u j)) B).prod ≤ rexp |β * p / 2 * h + (Multiset.map u B).sum| * (Multiset.map c B).prod
    have := exp_multiset_sum (B.map (sg s * u ·))
    --> this : rexp (Multiset.map (fun x => sg s * u x) B).sum = (Multiset.map rexp (Multiset.map (fun x => sg s * u x) B)).prod
    simp only [Multiset.map_map, Function.comp_def, Multiset.sum_map_mul_left] at this
    --> this : rexp (sg s * (Multiset.map u B).sum) = (Multiset.map (fun x => rexp (sg s * u x)) B).prod
    rw [Multiset.prod_map_mul, ← this, mul_comm (B.map c).prod, ← mul_assoc, ← exp_add]; gcongr
    --> ⊢ 0 ≤ (Multiset.map c B).prod
    · exact B.prod_map_nonneg fun j _ => (c0 j).le
    --> ⊢ β * h / 2 * sg s * p + sg s * (Multiset.map u B).sum ≤ |β * p / 2 * h + (Multiset.map u B).sum|
    · grw [← sg_le s]; /-> ⊢ β * h / 2 * sg s * p + sg s * (Multiset.map u B).sum ≤ sg s * (β * p / 2 * h + (Multiset.map u B).sum) -/ linarith
  --> δ : ℝ;  d0 : δ > 0  ⊢ ∃ Λ, K.Good 1 δ Λ
  · let d : Ms _ := (Pr.dir (sp True)).ms - .proj K.o
    refine ⟨.proj (K.o, K.o) + κ⁻¹ • mb d fun x => mb d fun y => .proj (x, y), fun x y => ?_⟩
    --> x y : ↑(Set.Icc (-1) 1)
    --> ⊢ (K.b x y ^ 1 ≤ bi (ContinuousLinearMap.proj (K.o, K.o) + κ⁻¹ • mb d fun x => mb d fun y => ContinuousLinearMap.proj (x, y)) (fun x_1 => K.b x x_1 ^ 1) fun x => K.b y x ^ 1) ∧ (bi (ContinuousLinearMap.proj (K.o, K.o) + κ⁻¹ • mb d fun x => mb d fun y => ContinuousLinearMap.proj (x, y)) (fun x_1 => K.b x x_1 ^ 1) fun x => K.b y x ^ 1) ≤ K.b x y ^ 1 + δ
    simp [bi, d, K, ising, sp, sg]; field_simp; /-> ⊢ κ ^ 2 * ↑x * ↑y ≤ (1 + κ * ↑x) * (1 + κ * ↑y - 1) - κ * ↑y ∧ κ + ((1 + κ * ↑x) * (1 + κ * ↑y - 1) - κ * ↑y) ≤ κ * (1 + κ * ↑x * ↑y + δ) -/ constructor <;> nlinarith
  --> s t : Prop  ⊢ rexp (-β * if s ↔ t then 0 else 1) ≤ K.b (sp s) (sp t)
  · by_cases h : s <;> by_cases h' : t <;> simp [K, ising, sp, sg, h, h', k0.le, k2, E0]

end
end L

end

section -- L.Acc



/-! Names for the assertions. -/
theorem Facts.par (h : Facts) : type_of% h.1 := h.1
theorem Facts.grid (h : Facts) : type_of% h.2.1 := h.2.1
theorem Facts.th (h : Facts) : type_of% h.2.2.1 := h.2.2.1
theorem Facts.ft (h : Facts) : type_of% h.2.2.2.1 := h.2.2.2.1
theorem Facts.sym (h : Facts) : type_of% h.2.2.2.2.1 := h.2.2.2.2.1
theorem Facts.n0 (h : Facts) : type_of% h.2.2.2.2.2.1 := h.2.2.2.2.2.1
theorem Facts.kp (h : Facts) : type_of% h.2.2.2.2.2.2.1 := h.2.2.2.2.2.2.1
theorem Facts.smin (h : Facts) : type_of% h.2.2.2.2.2.2.2.1 := h.2.2.2.2.2.2.2.1

-- Left out here: 18 repetitive declarations (minor, conj, young, …, goal).
namespace L
open Numerics Finset

instance nu0 : NeZero NU := ⟨Nat.succ_ne_zero _⟩

abbrev Fd := Fin NU

theorem nq0 : 0 < NQ := Nat.succ_pos _

theorem sum_grid (a b : ℕ) (f : ℕ → ℝ) : ∑ t ∈ range (a * b), f t = ∑ i ∈ range a, ∑ j ∈ range b, f (i * b + j) := by
  induction a <;> simp [*, Nat.succ_mul, sum_range_add]

theorem grid_div {i j b : ℕ} (h : j < b) : (i * b + j) / b = i := Nat.div_eq_of_lt_le (by simp) (by linarith)

theorem grid_lt {i j a b : ℕ} (hi : i < a) (h : j < b) : i * b + j < a * b := by nlinarith

theorem psd_ms {α n M} (h : psd n M) (μ : Ms α) (e : α → ℕ) (he : ∀ x, e x < n) : 0 ≤ μ fun x => μ fun y => M (e x) (e y) := by
  have H (g : ℕ → ℝ) : μ (g <| e ·) = ∑ i ∈ range n, μ (fun x => if e x = i then 1 else 0) * g i := by
    simp only [← ms_mul', ← ms_sum]; /-> ⊢ (μ fun x => g (e x)) = μ fun x => ∑ i ∈ range n, (if e x = i then 1 else 0) * g i -/ simp [he]
  rw [H fun i => μ (M i <| e ·)]
  --> ⊢ 0 ≤ ∑ i ∈ range n, (μ fun x => if e x = i then 1 else 0) * μ fun x => M i (e x)
  simpa only [H (M _), mul_sum, mul_assoc, mul_comm (M _ _)] using h _

theorem ev_eq (f i u) : ev f i u = ∑ b ∈ range NB, fc f u b * TT b i u := by
  rw [ev, nz]
  --> ⊢ ∑ b ∈ range (trim f u NB), fc f u b * TT b i u = ∑ b ∈ range NB, fc f u b * TT b i u
  induction NB with
  --> ⊢ ∑ b ∈ range (trim f u 0), fc f u b * TT b i u = ∑ b ∈ range 0, fc f u b * TT b i u
  | zero => rw [trim]; /-> ⊢ ∑ b ∈ range (if 0 = 0 then 0 else if fc f u (0 - 1) = 0 then trim f u (0 - 1) else 0), fc f u b * TT b i u = ∑ b ∈ range 0, fc f u b * TT b i u -/ rfl
  --> n : ℕ;  ih : ∑ b ∈ range (trim f u n), fc f u b * TT b i u = ∑ b ∈ range n, fc f u b * TT b i u
  --> ⊢ ∑ b ∈ range (trim f u (n + 1)), fc f u b * TT b i u = ∑ b ∈ range (n + 1), fc f u b * TT b i u
  | succ n ih => rw [trim]; /-> ⊢ ∑ b ∈ range (if n + 1 = 0 then 0 else if fc f u (n + 1 - 1) = 0 then trim f u (n + 1 - 1) else n + 1), fc f u b * TT b i u = … -/ by_cases h : fc f u n = 0 <;> simp [sum_range_succ, h, ih]

theorem lin_eq (s i u) : ∑ k ∈ range KB, (Fr i (k * NW) * Hr s u k - Fi i (k * NW) * Hi s u k) + Ha s i =
    ∑ t ∈ range NT, (Fr i t * (lr s t * Er u t - li s t * Ei u t) - Fi i t * (lr s t * Ei u t + li s t * Er u t)) := by
  rw [NT, sum_range_add, sum_grid]
  refine congrArg₂ _ (sum_congr rfl fun k hk => ?_) (by simp [Ha, Er, Ei])
  --> k : ℕ;  hk : k ∈ range KB
  --> ⊢ Fr i (k * NW) * Hr s u k - Fi i (k * NW) * Hi s u k = ∑ j ∈ range NW, (Fr i (k * NW + j) * (lr s (k * NW + j) * Er u (k * NW + j) - li s (k * NW + j) * Ei u (k * NW + j)) - Fi i (k * NW + j) * (lr s (k * NW + j) * Ei u (k * NW + j) + li s (k * NW + j) * Er u (k * NW + j)))
  rw [Hr, Hi, mul_sum, mul_sum, ← sum_sub_distrib]
  --> ⊢ ∑ x ∈ range NW, (Fr i (k * NW) * (lr s (k * NW + x) * Er u (k * NW + x) - li s (k * NW + x) * Ei u (k * NW + x)) - Fi i (k * NW) * (lr s (k * NW + x) * Ei u (k * NW + x) + li s (k * NW + x) * Er u (k * NW + x))) = …
  refine sum_congr rfl fun w hw => ?_
  --> w : ℕ;  hw : w ∈ range NW
  --> ⊢ Fr i (k * NW) * (lr s (k * NW + w) * Er u (k * NW + w) - li s (k * NW + w) * Ei u (k * NW + w)) - Fi i (k * NW) * (lr s (k * NW + w) * Ei u (k * NW + w) + li s (k * NW + w) * Er u (k * NW + w)) = Fr i (k * NW + w) * (lr s (k * NW + w) * Er u (k * NW + w) - li s (k * NW + w) * Ei u (k * NW + w)) - Fi i (k * NW + w) * (lr s (k * NW + w) * Ei u (k * NW + w) + li s (k * NW + w) * Er u (k * NW + w))
  rw [mem_range] at hk hw
  --> hk : k < KB;  hw : w < NW
  have : tk (k * NW + 0) = tk (k * NW + w) := by simp only [tk, grid_lt hk, grid_div, hw, hw.pos, if_true]
  simp only [Fr, Fi, ← this, add_zero]

end L

end

section -- L.Vert


/-! The vertex term is below a sum of powers of linear functionals. -/
namespace L
open Numerics Finset Real
noncomputable section

variable {α β : Type}

def cpx (μ : Ms α) (f : α → ℂ) : ℂ := ⟨μ (f · |>.re), μ (f · |>.im)⟩

theorem mv_cp (k : α → Ms β) (φ : β → ℂ) (A c) : mv k A (fun B => (c * (B.map φ).prod).re) = (c * (A.map fun x => cpx (k x) φ).prod).re := by
  induction A using Multiset.induction_on generalizing c with
  --> ⊢ ((mv k 0) fun B => (c * (Multiset.map φ B).prod).re) = (c * (Multiset.map (fun x => cpx (k x) φ) 0).prod).re
  | empty => rfl
  --> x : α
  --> ih : ∀ (c : ℂ), ((mv k A) fun B => (c * (Multiset.map φ B).prod).re) = (c * (Multiset.map (fun x => cpx (k x) φ) A).prod).re
  --> ⊢ ((mv k (x ::ₘ A)) …) = (c * (Multiset.map (fun x => cpx (k x) φ) (x ::ₘ A)).prod).re
  | cons x A ih => simp only [mv_cons, Multiset.map_cons, Multiset.prod_cons, ← mul_assoc, ih]; /-> ⊢ ((k x) fun t => (c * φ t * (Multiset.map (fun x => cpx (k x) φ) A).prod).re) = (c * cpx (k x) φ * (Multiset.map (fun x => cpx (k x) φ) A).prod).re -/ simp [cpx]

theorem rounding {x h : ℝ} {n : ℕ} (h0 : 0 ≤ h) (x0 : 0 ≤ x) (x1 : x ≤ n * h) :
    ∃ μ : Pr {i : ℕ // i < n + 1 ∧ |i * h - x| ≤ h}, μ (·.1 * h) = x ∧ μ (fun i => (i.1 * h - x) ^ 2) ≤ h ^ 2 / 4 := by
  rcases x1.eq_or_lt with rfl | x1
  --> x0 : 0 ≤ ↑n * h;  x1 : ↑n * h ≤ ↑n * h
  --> ⊢ ∃ μ, (μ.ms fun x => ↑↑x * h) = ↑n * h ∧ (μ.ms fun i => (↑↑i * h - ↑n * h) ^ 2) ≤ h ^ 2 / 4
  · exact ⟨.dir ⟨n, by simpa⟩, rfl, by simp; /-> ⊢ 0 ≤ h ^ 2 / 4 -/ positivity⟩
  --> x1 : x < ↑n * h
  have h1 := pos_of_mul_pos_right (x0.trans_lt x1) n.cast_nonneg
  --> h1 : 0 < h
  obtain ⟨i, t, t0, t1, rfl⟩ : ∃ (i : ℕ) (t : ℝ), 0 ≤ t ∧ t ≤ 1 ∧ x = (i + t) * h :=
    ⟨⌊x / h⌋₊, _, Nat.zero_le_self_sub_floor (div_nonneg x0 h0), (Nat.self_sub_floor_lt_one _).le, by simp [h1.ne']⟩
  --> ⊢ ∃ μ, (μ.ms fun x => ↑↑x * h) = (↑i + t) * h ∧ (μ.ms fun i_1 => (↑↑i_1 * h - (↑i + t) * h) ^ 2) ≤ h ^ 2 / 4
  have : i < n := by rify; /-> ⊢ ↑i < ↑n -/ nlinarith
  exact ⟨.two ⟨t, t0, t1⟩ ⟨i, by omega, abs_le.2 (by constructor <;> nlinarith)⟩ ⟨i + 1, by omega, abs_le.2 (by push_cast; /-> ⊢ -h ≤ (↑i + 1) * h - (↑i + t) * h ∧ (↑i + 1) * h - (↑i + t) * h ≤ h -/ constructor <;> nlinarith)⟩,
    by rw [Pr.two_ap]; simp; ring, by simp; /-> ⊢ (1 - t) * (↑i * h - (↑i + t) * h) ^ 2 + t * ((↑i + 1) * h - (↑i + t) * h) ^ 2 ≤ h ^ 2 / 4 -/ linarith [sq_nonneg ((2 * t - 1) * h)]⟩

theorem interp (μ : Pr α) (x y : α → ℝ) (c : ℂ) {a b e : ℝ} (ha : μ x = a) (hb : μ y = b) (he : μ (fun i => (x i - a) ^ 2 + (y i - b) ^ 2) ≤ e)
    (h : ∀ i, (x i - a) ^ 2 + (y i - b) ^ 2 ≤ 1) :
    μ (fun i => (c.re * cos (y i) - c.im * sin (y i) - (|c.re| + |c.im|) * e) * exp (x i)) ≤ (c * Complex.exp ⟨a, b⟩).re := by
  have e0 : 0 ≤ e := (μ.ge fun _ => by positivity).trans he
  have h1 := μ.mono fun i => mul_le_mul_of_nonneg_right (add_one_le_exp (x i - a)) (exp_nonneg a)
  --> h1 : (μ.ms fun i => (x i - a + 1) * rexp a) ≤ μ.ms fun i => rexp (x i - a) * rexp a
  simp [← exp_add, ha] at h1
  --> h1 : rexp a ≤ μ.ms fun i => rexp (x i)
  have h2 : ‖c * Complex.exp ⟨a, b⟩‖ ≤ (|c.re| + |c.im|) * μ (exp <| x ·) := by
    grw [norm_mul, Complex.norm_exp, Complex.norm_le_abs_re_add_abs_im, h1]
  generalize hw : c * _ = w at *
  --> w : ℂ;  hw : c * Complex.exp { re := a, im := b } = w
  --> h2 : ‖w‖ ≤ (|c.re| + |c.im|) * μ.ms fun x_1 => rexp (x x_1)
  --> ⊢ (μ.ms fun i => (c.re * cos (y i) - c.im * sin (y i) - (|c.re| + |c.im|) * e) * rexp (x i)) ≤ w.re
  have h3 (i) : (c.re * cos (y i) - c.im * sin (y i)) * exp (x i) ≤ w.re * (1 + (x i - a)) - w.im * (y i - b) + ‖w‖ * ((x i - a) ^ 2 + (y i - b) ^ 2) := by
    let d : ℂ := ⟨x i - a, y i - b⟩
    have e : ‖d‖ ^ 2 = (x i - a) ^ 2 + (y i - b) ^ 2 := by rw [Complex.sq_norm]; /-> ⊢ Complex.normSq d = (x i - a) ^ 2 + (y i - b) ^ 2 -/ simp [d, sq]
    have := Complex.re_le_norm (w * (d.exp - 1 - d))
    --> this : (w * (Complex.exp d - 1 - d)).re ≤ ‖w * (Complex.exp d - 1 - d)‖
    grw [norm_mul, Complex.norm_exp_sub_one_sub_id_le (by nlinarith only [e, h i]), e, mul_sub, mul_sub,
      show w * d.exp = c * (⟨a, b⟩ + d).exp by rw [Complex.exp_add, ← hw, mul_assoc]] at this
    --> this : (c * Complex.exp ({ re := a, im := b } + d) - w * 1 - w * d).re ≤ ‖w‖ * ((x i - a) ^ 2 + (y i - b) ^ 2)
    simp [Complex.exp_re, Complex.exp_im, d] at this; /-> this : c.re * (rexp (x i) * cos (y i)) ≤ … + (w.re * (x i - a) - w.im * (y i - b)) + w.re + c.im * (rexp (x i) * sin (y i)) -/ linarith
  have := μ.mono h3
  --> this : (μ.ms fun x_1 => (c.re * cos (y x_1) - c.im * sin (y x_1)) * rexp (x x_1)) ≤ μ.ms fun x_1 => w.re * (1 + (x x_1 - a)) - w.im * (y x_1 - b) + ‖w‖ * ((x x_1 - a) ^ 2 + (y x_1 - b) ^ 2)
  grw [ms_add, ms_mul, he, h2] at this
  --> this : … ≤ (μ.ms fun x_1 => …) + ((|c.re| + |c.im|) * μ.ms fun x_1 => rexp (x x_1)) * e
  simpa [sub_mul, ha, hb, mul_right_comm _ e] using this

def wv (k : ℕ) (S v : ℝ) : ℂ := .exp ⟨ga (grp k) * v, ka k * S⟩
def co (a d k : ℕ) : ℂ := ⟨cr a d k, ci a d k⟩

theorem young_le (h : Facts) {a d : ℕ} (ha : a < NS) (hd : d < 21) {Y S v : ℝ} (Y0 : 0 ≤ Y) (v0 : 0 ≤ v) (v1 : v ≤ d) (hS : S ^ 2 ≤ d * v) :
    Y ^ mm ≤ mm * (Y * ∑ k ∈ range KB, (co a d k * wv k S v).re) + (1 - mm) * ∑ k ∈ range (GA * KJ), (co a d (KB + k) * wv (KB + k) S v).re := by
  obtain ⟨m0, m1, -⟩ := h.par
  --> m0 : 0 < mm;  m1 : mm < 1
  have m2 := sub_pos.2 m1
  --> m2 : 0 < 1 - mm
  have d0 : 0 ≤ dv a d := by unfold dv; /-> ⊢ 0 ≤ ↑d / ↑(nv a d + 1) -/ positivity
  have d1 : (nv a d + 1 : ℕ) * dv a d = d := mul_div_cancel₀ _ (by positivity)
  have S1 := abs_le_of_sq_le_sq' (a := S) (by nlinarith) d.cast_nonneg
  --> S1 : -↑d ≤ S ∧ S ≤ ↑d
  obtain ⟨μ, a1, a2⟩ := rounding (x := S + d) (h := dv a d / 4) (n := 8 * (nv a d + 1)) (by positivity) (by linarith) (by push_cast at *; /-> d1 : (↑(nv a d) + 1) * dv a d = ↑d  ⊢ S + ↑d ≤ 8 * (↑(nv a d) + 1) * (dv a d / 4) -/ linarith)
  --> μ : Pr { i // i < 8 * (nv a d + 1) + 1 ∧ |↑i * (dv a d / 4) - (S + ↑d)| ≤ dv a d / 4 }
  --> a1 : (μ.ms fun x => ↑↑x * (dv a d / 4)) = S + ↑d
  --> a2 : (μ.ms fun i => (↑↑i * (dv a d / 4) - (S + ↑d)) ^ 2) ≤ (dv a d / 4) ^ 2 / 4
  obtain ⟨ν, b1, b2⟩ := rounding d0 v0 (v1.trans d1.ge)
  --> ν : Pr { i // i < nv a d + 1 + 1 ∧ |↑i * dv a d - v| ≤ dv a d }
  --> b1 : (ν.ms fun x => ↑↑x * dv a d) = v;  b2 : (ν.ms fun i => (↑↑i * dv a d - v) ^ 2) ≤ dv a d ^ 2 / 4
  have key (k) (hk : k < KB + GA * KJ) : μ (fun i => ν fun j => wave a d k (i.1 * (dv a d / 4) - d) * EV a d j (grp k)) ≤ (co a d k * wv k S v).re := by
    refine interp (μ.bind fun i => ν.map (i, ·)) (fun p => ga (grp k) * (p.2.1 * dv a d)) (fun p => ka k * (p.1.1 * (dv a d / 4) - d)) (co a d k) ?_ ?_ ?_ fun p => ?_ <;>
      simp only [Pr.bind_ap, Pr.map_ap, ← mul_sub, mul_pow, ms_mul _ _ (ga _), ms_mul _ _ (ka _), ms_add, ms_sub, Pr.const, a1, b1, add_sub_cancel_right, sub_sub, add_comm _ S]
    --> ⊢ ((ν.ms fun x => ga (grp k) ^ 2 * (↑↑x * dv a d - v) ^ 2) + μ.ms fun x => ka k ^ 2 * (↑↑x * (dv a d / 4) - (S + ↑d)) ^ 2) ≤ ie a d k / 4
    · grw [ms_mul, ms_mul, a2, b2, ie]; /-> ⊢ ga (grp k) ^ 2 * (dv a d ^ 2 / 4) + ka k ^ 2 * ((dv a d / 4) ^ 2 / 4) ≤ ((ga (grp k) * dv a d) ^ 2 + (ka k * (dv a d / 4)) ^ 2) / 4 -/ linarith
    --> p : { i // i < 8 * (nv a d + 1) + 1 ∧ |↑i * (dv a d / 4) - (S + ↑d)| ≤ dv a d / 4 } × { i // i < nv a d + 1 + 1 ∧ |↑i * dv a d - v| ≤ dv a d }
    --> ⊢ ga (grp k) ^ 2 * (↑↑p.2 * dv a d - v) ^ 2 + ka k ^ 2 * (↑↑p.1 * (dv a d / 4) - (S + ↑d)) ^ 2 ≤ 1
    · grw [← sq_abs (_ - _), ← sq_abs (_ - _), p.1.2.2, p.2.2.2, ← (h.conj d hd a ha).1 k hk, ie]; /-> ⊢ ga (grp k) ^ 2 * dv a d ^ 2 + ka k ^ 2 * (dv a d / 4) ^ 2 ≤ (ga (grp k) * dv a d) ^ 2 + (ka k * (dv a d / 4)) ^ 2 -/ linarith
  grw [← sum_le_sum fun k hk => key k (by grind), ← sum_le_sum fun k hk => key (KB + k) (by simpa using hk)]
  --> ⊢ Y ^ mm ≤ mm * (Y * ∑ i ∈ range KB, μ.ms fun i_1 => ν.ms fun j => wave a d i (↑↑i_1 * (dv a d / 4) - ↑d) * EV a d (↑j) (grp i)) + (1 - mm) * ∑ i ∈ range (GA * KJ), μ.ms fun i_1 => ν.ms fun j => wave a d (KB + i) (↑↑i_1 * (dv a d / 4) - ↑d) * EV a d (↑j) (grp (KB + i))
  simp only [← ms_sum, ← ms_mul μ.ms, ← ms_mul ν.ms, ← ms_add]
  --> ⊢ Y ^ mm ≤ μ.ms fun x => ν.ms fun x_1 => mm * (Y * ∑ i ∈ range KB, wave a d i (↑↑x * (dv a d / 4) - ↑d) * EV a d (↑x_1) (grp i)) + (1 - mm) * ∑ i ∈ range (GA * KJ), wave a d (KB + i) (↑↑x * (dv a d / 4) - ↑d) * EV a d (↑x_1) (grp (KB + i))
  refine μ.ge fun ⟨i, i1, i2⟩ => ν.ge fun ⟨j, j1, j2⟩ => ?_
  --> x✝¹ : { i // i < 8 * (nv a d + 1) + 1 ∧ |↑i * (dv a d / 4) - (S + ↑d)| ≤ dv a d / 4 };  i : ℕ
  --> i1 : i < 8 * (nv a d + 1) + 1;  i2 : |↑i * (dv a d / 4) - (S + ↑d)| ≤ dv a d / 4
  --> x✝ : { i // i < nv a d + 1 + 1 ∧ |↑i * dv a d - v| ≤ dv a d };  j : ℕ;  j1 : j < nv a d + 1 + 1
  --> j2 : |↑j * dv a d - v| ≤ dv a d
  --> ⊢ Y ^ mm ≤ mm * (Y * ∑ i_1 ∈ range KB, wave a d i_1 (↑↑⟨i, ⋯⟩ * (dv a d / 4) - ↑d) * EV a d (↑⟨j, ⋯⟩) (grp i_1)) + (1 - mm) * ∑ i_1 ∈ range (GA * KJ), wave a d (KB + i_1) (↑↑⟨i, ⋯⟩ * (dv a d / 4) - ↑d) * EV a d (↑⟨j, ⋯⟩) (grp (KB + i_1))
  have H := h.young d hd a ha i i1
  --> H : young a d (↑i * (dv a d / 4) - ↑d) = 0
  simp only [young, above, ite_eq_left_iff, one_ne_zero, imp_false, not_not] at H
  obtain ⟨b0, a0, H⟩ := (H j j1).resolve_left (by
    --> ⊢ ¬↑(j + 1) * dv a d * ↑d < max (|↑i * (dv a d / 4) - ↑d| - dv a d / 4) 0 ^ 2 - 1e-20
    grw [not_lt, show max (|i * (dv a d / 4) - d| - dv a d / 4) 0 ≤ |S| by clear * - i2; grind, sq_abs, hS]
    --> ⊢ ↑d * v - 1e-20 ≤ ↑(j + 1) * dv a d * ↑d
    push_cast; /-> ⊢ ↑d * v - 1e-20 ≤ (↑j + 1) * dv a d * ↑d -/ nlinarith [neg_le_of_abs_le j2])
  --> b0 : 0 < ∑ x ∈ range KB, wave a d x (↑i * (dv a d / 4) - ↑d) * EV a d j x
  --> a0 : 0 < ∑ x ∈ range GA, (∑ k ∈ range KJ, wave a d (KB + (x * KJ + k)) (↑i * (dv a d / 4) - ↑d)) * EV a d j (KB + x)
  --> H : 1 ≤ ((∑ x ∈ range GA, (∑ k ∈ range KJ, wave a d (KB + (x * KJ + k)) (↑i * (dv a d / 4) - ↑d)) * EV a d j (KB + x)) * ∑ x ∈ range KB, wave a d x (↑i * (dv a d / 4) - ↑d) * EV a d j x) ^ 3 * ((∑ x ∈ range GA, (∑ k ∈ range KJ, wave a d (KB + (x * KJ + k)) (↑i * (dv a d / 4) - ↑d)) * EV a d j (KB + x)) * ∑ x ∈ range GA, (∑ k ∈ range KJ, wave a d (KB + (x * KJ + k)) (↑i * (dv a d / 4) - ↑d)) * EV a d j (KB + x)) ^ 2
  replace H := (fun {a b : ℝ} (b0 : 0 < b) (a0 : 0 < a) (H : 1 ≤ (a * b) ^ 3 * (a * a) ^ 2) => show 0 ≤ mm * b.log + (1 - mm) * a.log by
    have := Real.log_nonneg H
    --> this : 0 ≤ log ((a * b) ^ 3 * (a * a) ^ 2)
    simp [Real.log_mul, a0.ne', b0.ne'] at this
    --> this : 0 ≤ 3 * (log a + log b) + 2 * (log a + log a)
    norm_num [mm]; linarith) b0 a0 H
  --> H : 0 ≤ mm * log (∑ x ∈ range KB, …) + (1 - mm) * log …
  rw [sum_grid]
  --> ⊢ Y ^ mm ≤ … + (1 - mm) * ∑ i_1 ∈ range GA, ∑ j_1 ∈ range KJ, wave a d (KB + (i_1 * KJ + j_1)) (↑↑⟨i, ⋯⟩ * (dv a d / 4) - ↑d) * EV a d (↑⟨j, ⋯⟩) (grp (KB + (i_1 * KJ + j_1)))
  simp +contextual only [grp, ← mem_range, if_true]
  --> ⊢ Y ^ mm ≤ mm * (Y * ∑ x ∈ range KB, wave a d x (↑i * (dv a d / 4) - ↑d) * EV a d j x) + (1 - mm) * ∑ x ∈ range GA, ∑ x_1 ∈ range KJ, wave a d (KB + (x * KJ + x_1)) (↑i * (dv a d / 4) - ↑d) * EV a d j (if KB + (x * KJ + x_1) ∈ range KB then KB + (x * KJ + x_1) else KB + (KB + (x * KJ + x_1) - KB) / KJ)
  simp only [mem_range, Nat.not_lt.2 (Nat.le_add_right ..), if_false, Nat.add_sub_cancel_left]
  --> ⊢ Y ^ mm ≤ … + (1 - mm) * ∑ x ∈ range GA, ∑ x_1 ∈ range KJ, … * EV a d j (KB + (x * KJ + x_1) / KJ)
  simp +contextual only [fun i j (h : j ∈ range KJ) => @grid_div i j _ (mem_range.1 h), ← sum_mul]
  --> ⊢ Y ^ mm ≤ … + (1 - mm) * ∑ x ∈ range GA, (∑ i_1 ∈ range KJ, wave a d (KB + (x * KJ + i_1)) (↑i * (dv a d / 4) - ↑d)) * EV a d j (KB + x)
  grw [← geom_mean_le_arith_mean2_weighted m0.le m2.le (by positivity) a0.le (by ring), mul_rpow Y0 b0.le, mul_assoc,
    rpow_def_of_pos b0, rpow_def_of_pos a0, ← exp_add, ← one_le_exp (by linarith), mul_one]

def wu (w : ℕ) (r : ℝ) : ℂ := .exp ⟨omr w * r, omi w * r⟩
def zf (h : ℝ) (A : Multiset Fd) : ℝ := exp |yy * h + (A.map (pos ·.1)).sum| * (A.map (wt ·.1)).prod

theorem wt_pos (h : Facts) (A : Multiset Fd) : 0 ≤ (A.map (wt ·.1)).prod := A.prod_map_nonneg fun u _ => (h.grid u u.2).1.le

theorem zf_pos (h : Facts) (x A) : 0 ≤ mv Pr.ms A (zf x) := mv_pos Pr.mon (fun B => mul_nonneg (exp_nonneg _) (wt_pos h B)) A

theorem zf_le (h : Facts) {s c} (hs : s < NN) (hc : c < NC) (A : Multiset Fd) (hA : A.card < 21) :
    zf (hh s c) A ≤ ∑ w ∈ range NW, (⟨kr s c w, ki s c w⟩ * (A.map fun u : Fd => wt u * wu w (u - NQ)).prod : ℂ).re := by
  obtain ⟨r, h1, h2, h3⟩ : ∃ r : ℤ, |r| ≤ A.card * NQ ∧ (A.map (pos ·.1)).sum = yy * (r / NQ) ∧
      ∀ w, (A.map fun u : Fd => wt u * wu w (u - NQ)).prod = ((A.map (wt ·.1)).prod : ℝ) * wu w r := by
    clear hA
    induction A using Multiset.induction_on with
    --> ⊢ ∃ r, |r| ≤ ↑(Multiset.card 0) * ↑NQ ∧ (Multiset.map (fun x => pos ↑x) 0).sum = yy * (↑r / ↑NQ) ∧ ∀ (w : ℕ), (Multiset.map … 0).prod = ↑(Multiset.map (fun x => wt ↑x) 0).prod * wu w ↑r
    | empty => exact ⟨0, by simp [wu, Complex.mk_eq_add_mul_I]⟩
    | cons u A ih =>
      --> u : Fd
      --> ih : ∃ r, |r| ≤ ↑A.card * ↑NQ ∧ (Multiset.map (fun x => pos ↑x) A).sum = yy * (↑r / ↑NQ) ∧ ∀ (w : ℕ), (Multiset.map (fun u => ↑(wt ↑u) * wu w (↑↑u - ↑NQ)) A).prod = ↑(Multiset.map (fun x => wt ↑x) A).prod * wu w ↑r
      --> ⊢ ∃ r, |r| ≤ ↑(u ::ₘ A).card * ↑NQ ∧ (Multiset.map (fun x => pos ↑x) (u ::ₘ A)).sum = yy * (↑r / ↑NQ) ∧ ∀ (w : ℕ), (Multiset.map … (u ::ₘ A)).prod = ↑(Multiset.map (fun x => wt ↑x) (u ::ₘ A)).prod * wu w ↑r
      obtain ⟨r, h1, h2, h3⟩ := ih
      --> r : ℤ;  h1 : |r| ≤ ↑A.card * ↑NQ;  h2 : (Multiset.map (fun x => pos ↑x) A).sum = yy * (↑r / ↑NQ)
      --> h3 : ∀ (w : ℕ), (Multiset.map (fun u => ↑(wt ↑u) * wu w (↑↑u - ↑NQ)) A).prod = ↑(Multiset.map (fun x => wt ↑x) A).prod * wu w ↑r
      have : u < 2 * NQ + 1 := u.2
      simp only [Multiset.map_cons, Multiset.sum_cons, Multiset.prod_cons, h2, h3]
      --> ⊢ ∃ r_1, |r_1| ≤ ↑(u ::ₘ A).card * ↑NQ ∧ pos ↑u + yy * (↑r / ↑NQ) = yy * (↑r_1 / ↑NQ) ∧ ∀ (w : ℕ), ↑(wt ↑u) * wu w (↑↑u - ↑NQ) * (↑(Multiset.map (fun x => wt ↑x) A).prod * wu w ↑r) = ↑(wt ↑u * (Multiset.map (fun x => wt ↑x) A).prod) * wu w ↑r_1
      refine ⟨u - NQ + r, by simp [abs_le, add_mul] at h1 ⊢; omega, by simp [pos]; ring, fun w => ?_⟩
      --> w : ℕ  ⊢ … = … * wu w ↑(↑↑u - ↑NQ + r)
      rw [mul_mul_mul_comm, wu, wu, wu, ← Complex.exp_add]; push_cast [mul_add]; /-> ⊢ ↑(wt ↑u) * … * Complex.exp ({ re := omr w * (↑↑u - ↑NQ), im := omi w * (↑↑u - ↑NQ) } + { re := omr w * ↑r, im := omi w * ↑r }) = ↑(wt ↑u) * ↑… * Complex.exp { re := omr w * (↑↑u - ↑NQ) + omr w * ↑r, im := omi w * (↑↑u - ↑NQ) + omi w * ↑r } -/ rfl
  replace h1 : |r| ≤ 20 * NQ := by grw [h1]; gcongr; /-> ⊢ ↑A.card ≤ 20 -/ omega
  obtain ⟨j, hj, rfl⟩ : ∃ j < 40 * NQ + 1, r = j - 20 * NQ := ⟨(r + 20 * NQ).toNat, by rw [abs_le] at h1; /-> h1 : -(20 * ↑NQ) ≤ r ∧ r ≤ 20 * ↑NQ  ⊢ (r + 20 * ↑NQ).toNat < 40 * NQ + 1 ∧ r = ↑(r + 20 * ↑NQ).toNat - 20 * ↑NQ -/ omega⟩
  have := wt_pos h A
  --> this : 0 ≤ (Multiset.map (fun x => wt ↑x) A).prod
  have e := (h.ker.1 s hs c hc).2.2.2 j hj
  --> e : rexp |yy * hh s c + yy * ((↑j - ↑(20 * NQ)) / ↑NQ)| ≤ ∑ w ∈ range NW, (kr s c w * Wr w j - ki s c w * Wi w j)
  push_cast at h2 e
  --> h2 : (Multiset.map (fun x => pos ↑x) A).sum = yy * ((↑j - 20 * ↑NQ) / ↑NQ)
  --> e : rexp |yy * hh s c + yy * ((↑j - 20 * ↑NQ) / ↑NQ)| ≤ ∑ w ∈ range NW, (kr s c w * Wr w j - ki s c w * Wi w j)
  grw [zf, h2, e, sum_mul]
  --> ⊢ ∑ i ∈ range NW, (kr s c i * Wr i j - ki s c i * Wi i j) * (Multiset.map (fun x => wt ↑x) A).prod ≤ …
  simp only [h3]; gcongr; simp [wu, Wr, Wi, Complex.exp_re, Complex.exp_im]; linarith

def Fx (i t : ℕ) : ℂ := ⟨Fr i t, Fi i t⟩
def Eu (u t : ℕ) : ℂ := ⟨Er u t, Ei u t⟩
def cf (s c d t : ℕ) : ℂ := co (tg s c) d (tk t) * ⟨Kr s c t, Ki s c t⟩

theorem vertex (h : Facts) {s c d} (hs : s < NN) (hc : c < NC) (hd : d < 21) (i : Pr Fd → Fin NX) (ν : Pr (Pr Fd)) :
    zv (zf (hh s c)) mm ν.ms d ≤ ∑ t ∈ range NT, (cf s c d t * cpx (ν.bind fun a => a.map (i a, ·)).ms (fun p => Fx p.1 t * Eu p.2 t) ^ d).re := by
  trans pw ν.ms d fun A => ∑ t ∈ range NT, (cf s c d t * (A.map fun a => Fx (i a) t * cpx a.ms (Eu ·.1 t)).prod).re
  swap; simp only [ms_sum, pw, mv_cp]; /-> ⊢ ∑ x ∈ range NT, (cf s c d x * (Multiset.map (fun x_1 => cpx ν.ms fun a => Fx (↑(i a)) x * cpx a.ms fun x_2 => Eu (↑x_2) x) (Multiset.replicate d ())).prod).re ≤ … -/ simp [cpx]
  --> ⊢ zv (zf (hh s c)) mm ν.ms d ≤ (pw ν.ms d) fun A => ∑ t ∈ range NT, (cf s c d t * (Multiset.map (fun a => Fx (↑(i a)) t * cpx a.ms fun x => Eu (↑x) t) A).prod).re
  refine pw_mono ν.mon fun A hA => ?_
  --> A : Multiset (Pr Fd);  hA : A.card = d  ⊢ (mv Pr.ms A) (zf (hh s c)) ^ mm ≤ …
  subst hA
  --> hd : A.card < 21  ⊢ (mv Pr.ms A) (zf (hh s c)) ^ mm ≤ ∑ t ∈ range NT, (cf s c A.card t * …).re
  obtain ⟨S, v, v0, v1, hS, e⟩ : ∃ S v : ℝ, 0 ≤ v ∧ v ≤ A.card ∧ S ^ 2 ≤ A.card * v ∧ ∀ t, (A.map fun a => Fx (i a) t).prod = wv (tk t) S v := by
    clear hd
    induction A using Multiset.induction_on with
    --> ⊢ ∃ S v, 0 ≤ v ∧ v ≤ ↑(Multiset.card 0) ∧ S ^ 2 ≤ ↑(Multiset.card 0) * v ∧ ∀ (t : ℕ), (Multiset.map (fun a => Fx (↑(i a)) t) 0).prod = wv (tk t) S v
    | empty => exact ⟨0, 0, by simp [wv, Complex.mk_eq_add_mul_I]⟩
    | cons a A ih =>
      --> a : Pr Fd
      --> ih : ∃ S v, 0 ≤ v ∧ v ≤ ↑A.card ∧ S ^ 2 ≤ ↑A.card * v ∧ ∀ (t : ℕ), (Multiset.map (fun a => Fx (↑(i a)) t) A).prod = wv (tk t) S v
      --> ⊢ ∃ S v, 0 ≤ v ∧ v ≤ ↑(a ::ₘ A).card ∧ S ^ 2 ≤ ↑(a ::ₘ A).card * v ∧ ∀ (t : ℕ), (Multiset.map (fun a => Fx (↑(i a)) t) (a ::ₘ A)).prod = wv (tk t) S v
      obtain ⟨S, v, v0, v1, hS, e⟩ := ih
      --> S v : ℝ;  v0 : 0 ≤ v;  v1 : v ≤ ↑A.card;  hS : S ^ 2 ≤ ↑A.card * v
      --> e : ∀ (t : ℕ), (Multiset.map (fun a => Fx (↑(i a)) t) A).prod = wv (tk t) S v
      have := (sq_le_one_iff_abs_le_one _).2 (h.th _ (i a).2)
      --> this : th ↑(i a) ^ 2 ≤ 1
      have : 2 * (th (i a) * S) ≤ A.card * th (i a) ^ 2 + v := two_mul_le_add_of_sq_le_mul (by positivity) v0 (by grw [mul_pow, hS]; /-> ⊢ th ↑(i a) ^ 2 * (↑A.card * v) ≤ ↑A.card * th ↑(i a) ^ 2 * v -/ linarith)
      refine ⟨th (i a) + S, th (i a) ^ 2 + v, by positivity, by simp; linarith, by simp; linarith, fun t => ?_⟩
      --> t : ℕ
      --> ⊢ (Multiset.map (fun a => Fx (↑(i a)) t) (a ::ₘ A)).prod = wv (tk t) (th ↑(i a) + S) (th ↑(i a) ^ 2 + v)
      simp [e, Complex.ext_iff]; simp [Fx, Fr, Fi, wv, Complex.exp_re, Complex.exp_im, mul_add, exp_add, cos_add, sin_add]; constructor <;> ring
  have h1 := mv_mono (A := A) Pr.mon fun B e => zf_le h hs hc B (e ▸ hd)
  --> h1 : (mv Pr.ms A) (zf (hh s c)) ≤ (mv Pr.ms A) fun B => ∑ w ∈ range NW, ({ re := kr s c w, im := ki s c w } * (Multiset.map (fun u => ↑(wt ↑u) * wu w (↑↑u - ↑NQ)) B).prod).re
  simp only [ms_sum, mv_cp] at h1
  --> h1 : (mv Pr.ms A) (zf (hh s c)) ≤ ∑ x ∈ range NW, ({ re := kr s c x, im := ki s c x } * (Multiset.map (fun x_1 => cpx x_1.ms fun u => ↑(wt ↑u) * wu x (↑↑u - ↑NQ)) A).prod).re
  have z0 := zf_pos h (hh s c) A
  --> z0 : 0 ≤ (mv Pr.ms A) (zf (hh s c))
  grw [rpow_le_rpow z0 h1 h.par.1.le, young_le h (h.ker.1 s hs c hc).1 hd (z0.trans h1) v0 v1 hS]
  --> ⊢ mm * ((∑ x ∈ range NW, ({ re := kr s c x, im := ki s c x } * (Multiset.map (fun x_1 => cpx x_1.ms fun u => ↑(wt ↑u) * wu x (↑↑u - ↑NQ)) A).prod).re) * ∑ k ∈ range KB, (co (tg s c) A.card k * wv k S v).re) + (1 - mm) * ∑ k ∈ range (GA * KJ), (co (tg s c) A.card (KB + k) * wv (KB + k) S v).re ≤ …
  simp only [Multiset.prod_map_mul, e, NT, sum_range_add, sum_grid KB]
  --> ⊢ … ≤ ∑ i ∈ range KB, ∑ j ∈ range NW, (cf s c A.card (i * NW + j) * (wv (tk (i * NW + j)) S v * (Multiset.map (fun i_1 => cpx i_1.ms fun x => Eu (↑x) (i * NW + j)) A).prod)).re + ∑ x ∈ range (GA * KJ), (cf s c A.card (KB * NW + x) * (wv (tk (KB * NW + x)) S v * (Multiset.map (fun i => cpx i.ms fun x_1 => Eu (↑x_1) (KB * NW + x)) A).prod)).re
  refine add_le_add (Eq.le ?_) (by rw [mul_sum]; gcongr; simp [cf, tk, Kr, Ki, Eu, Er, Ei, cpx, show (⟨1, 0⟩ : ℂ) = 1 from rfl]; /-> e : ∀ (t : ℕ), (Multiset.map (fun a => Fx (↑(i✝ a)) t) A).prod = wv (tk t) S v;  i : ℕ;  a✝ : i ∈ range (GA * KJ)  ⊢ (1 - mm) * ((co (tg s c) A.card (KB + i)).re * (wv (KB + i) S v).re - (co (tg s c) A.card (KB + i)).im * (wv (KB + i) S v).im) ≤ (co (tg s c) A.card (KB + i)).re * (1 - mm) * (wv (KB + i) S v).re - (co (tg s c) A.card (KB + i)).im * (1 - mm) * (wv (KB + i) S v).im -/ linarith)
  --> ⊢ mm * ((∑ x ∈ range NW, ({ re := kr s c x, im := ki s c x } * (Multiset.map (fun x_1 => cpx x_1.ms fun u => ↑(wt ↑u) * wu x (↑↑u - ↑NQ)) A).prod).re) * ∑ k ∈ range KB, (co (tg s c) A.card k * wv k S v).re) = ∑ i ∈ range KB, ∑ j ∈ range NW, (cf s c A.card (i * NW + j) * (wv (tk (i * NW + j)) S v * (Multiset.map (fun i_1 => cpx i_1.ms fun x => Eu (↑x) (i * NW + j)) A).prod)).re
  have h2 : (∑ k ∈ range KB, co (tg s c) A.card k * wv k S v).im = 0 := by
    rw [Complex.im_sum, ← self_eq_neg, ← sum_neg_distrib, ← sum_range_reflect]
    --> ⊢ ∑ j ∈ range KB, (co (tg s c) A.card (KB - 1 - j) * wv (KB - 1 - j) S v).im = ∑ x ∈ range KB, -(co (tg s c) A.card x * wv x S v).im
    refine sum_congr rfl fun k hk => ?_
    --> k : ℕ;  hk : k ∈ range KB
    --> ⊢ (co (tg s c) A.card (KB - 1 - k) * wv (KB - 1 - k) S v).im = -(co (tg s c) A.card k * wv k S v).im
    rw [mem_range] at hk
    --> hk : k < KB
    simp [co, wv, grp, hk, show KB - 1 - k < KB by omega, (h.conj _ hd _ (h.ker.1 s hs c hc).1).2 k hk, Complex.exp_re, Complex.exp_im, add_comm]
  trans (mm * ((∑ k ∈ range KB, co (tg s c) A.card k * wv k S v) *
    ∑ w ∈ range NW, ⟨kr s c w, ki s c w⟩ * (A.map (cpx ·.ms fun u : Fd => wt u * wu w (u - NQ))).prod)).re
  --> ⊢ … = (↑mm * ((∑ k ∈ range KB, co (tg s c) A.card k * wv k S v) * ∑ w ∈ range NW, { re := kr s c w, im := ki s c w } * (Multiset.map (fun x => cpx x.ms fun u => ↑(wt ↑u) * wu w (↑↑u - ↑NQ)) A).prod)).re
  · rw [Complex.re_ofReal_mul, Complex.mul_re, h2, Complex.re_sum, Complex.re_sum]; /-> ⊢ … = mm * ((∑ i ∈ range KB, (co (tg s c) A.card i * wv i S v).re) * ∑ i ∈ range NW, ({ re := kr s c i, im := ki s c i } * (Multiset.map (fun x => cpx x.ms fun u => ↑(wt ↑u) * wu i (↑↑u - ↑NQ)) A).prod).re - 0 * (∑ w ∈ range NW, …).im) -/ ring
  --> ⊢ (↑mm * ((∑ k ∈ range KB, co (tg s c) A.card k * wv k S v) * ∑ w ∈ range NW, { re := kr s c w, im := ki s c w } * (Multiset.map (fun x => cpx x.ms fun u => ↑(wt ↑u) * wu w (↑↑u - ↑NQ)) A).prod)).re = …
  rw [sum_mul_sum]; simp only [mul_sum, Complex.re_sum]; congr! 3 with k hk w hw
  --> k : ℕ;  hk : k ∈ range KB;  w : ℕ;  hw : w ∈ range NW
  --> ⊢ ↑mm * (co (tg s c) A.card k * wv k S v * ({ re := kr s c w, im := ki s c w } * …)) = cf s c A.card (k * NW + w) * (wv (tk (k * NW + w)) S v * (Multiset.map (fun i => cpx i.ms fun x => Eu (↑x) (k * NW + w)) A).prod)
  rw [mem_range] at hk hw
  --> hk : k < KB;  hw : w < NW
  have this (u) : Eu u (k * NW + w) = wt u * wu w (u - NQ) := by
    simp [Eu, Er, Ei, grid_lt hk hw, Nat.mod_eq_of_lt hw, Complex.ext_iff, wu, Wr, Wi, Complex.exp_re, Complex.exp_im, show (u + 19 * NQ - 20 * NQ : ℝ) = u - NQ by ring]
  simp [this, cf, tk, Kr, Ki, grid_lt hk hw, grid_div hw, Nat.mod_eq_of_lt hw, Complex.mk_eq_add_mul_I]; /-> ⊢ ↑mm * (co (tg s c) A.card k * wv k S v * ((↑(kr s c w) + ↑(ki s c w) * Complex.I) * …)) = co (tg s c) A.card k * (↑mm * ↑(kr s c w) + ↑mm * ↑(ki s c w) * Complex.I) * (wv k S v * (Multiset.map (fun x => cpx x.ms fun u => ↑(wt ↑u) * wu w (↑↑u - ↑NQ)) A).prod) -/ ring

theorem crude (h : Facts) (x) (ν : Pr (Pr Fd)) (d) : zv (zf x) mm ν.ms d ≤ exp ((|yy * x| + d * top) * mm) := by
  refine (pw_mono ν.mon fun A hA => ?_).trans (pw_one ..).le
  --> A : Multiset (Pr Fd);  hA : A.card = d
  --> ⊢ (mv Pr.ms A) (zf x) ^ mm ≤ rexp ((|yy * x| + ↑d * top) * mm)
  rw [exp_mul]
  --> ⊢ (mv Pr.ms A) (zf x) ^ mm ≤ rexp (|yy * x| + ↑d * top) ^ mm
  refine rpow_le_rpow (zf_pos h ..) ((mv_mono Pr.mon fun B hB => ?_).trans_eq ((av_eq ..).symm.trans (Pr.const _))) h.par.1.le
  --> B : Multiset Fd;  hB : B.card = A.card  ⊢ zf x B ≤ rexp (|yy * x| + ↑d * top)
  rw [← hA, ← hB, zf]; clear hB
  --> ⊢ rexp |yy * x + (Multiset.map (fun x => pos ↑x) B).sum| * (Multiset.map (fun x => wt ↑x) B).prod ≤ rexp (|yy * x| + ↑B.card * top)
  induction B using Multiset.induction_on with
  --> ⊢ rexp |yy * x + (Multiset.map (fun x => pos ↑x) 0).sum| * (Multiset.map (fun x => wt ↑x) 0).prod ≤ rexp (|yy * x| + ↑(Multiset.card 0) * top)
  | empty => simp
  | cons u B ih =>
    --> u : Fd
    --> ih : rexp |yy * x + (Multiset.map (fun x => pos ↑x) B).sum| * (Multiset.map (fun x => wt ↑x) B).prod ≤ rexp (|yy * x| + ↑B.card * top)
    --> ⊢ rexp |yy * x + (Multiset.map (fun x => pos ↑x) (u ::ₘ B)).sum| * (Multiset.map (fun x => wt ↑x) (u ::ₘ B)).prod ≤ rexp (|yy * x| + ↑(u ::ₘ B).card * top)
    obtain ⟨_, -, -, -, -, e⟩ := h.grid u u.2
    --> left✝ : 0 < wt ↑u;  e : wt ↑u * rexp |pos ↑u| ≤ rexp top
    have := wt_pos h B
    --> this : 0 ≤ (Multiset.map (fun x => wt ↑x) B).prod
    simp at ih ⊢; grw [add_left_comm, abs_add_le, add_one_mul, ← add_assoc, exp_add, exp_add, ← ih, ← e]; /-> ih : … ≤ rexp (|yy| * |x| + ↑B.card * top)  ⊢ rexp |pos ↑u| * rexp |yy * x + (Multiset.map (fun x => pos ↑x) B).sum| * (wt ↑u * (Multiset.map (fun x => wt ↑x) B).prod) ≤ rexp |yy * x + (Multiset.map (fun x => pos ↑x) B).sum| * (Multiset.map (fun x => wt ↑x) B).prod * (wt ↑u * rexp |pos ↑u|) -/ linarith

end
end L

end

section -- L.Resp


/-! The family of responses, and a lower bound for their effect. -/
namespace L
open Numerics Finset Real
noncomputable section

theorem minorant {m a b c x : ℝ} (m0 : 0 < m) (m1 : m < 1) (a0 : 0 < a) (ab : a < b)
    (h : b ^ m + m * b ^ (m - 1) * (a - b) - c * (a - b) ^ 2 ≤ a ^ m) (hx : a ≤ x) :
    b ^ m + m * b ^ (m - 1) * (x - b) - c * (x - b) ^ 2 ≤ x ^ m := by
  let f (x) := x ^ m - (b ^ m + m * b ^ (m - 1) * (x - b) - c * (x - b) ^ 2)
  let g (x) := m * x ^ (m - 1) - m * b ^ (m - 1) + 2 * c * (x - b)
  have d (x) (h : 0 < x) : HasDerivAt f (g x) x := by
    have e := (hasDerivAt_id' x).sub_const b
    --> e : HasDerivAt (fun x => x - b) 1 x
    exact ((hasDerivAt_rpow_const (.inl h.ne')).fun_sub (((e.const_mul _).const_add _).fun_sub ((e.fun_pow 2).const_mul c))).congr_deriv (by simp [g]; /-> ⊢ m * x ^ (m - 1) - (m * b ^ (m - 1) - c * (2 * (x - b))) = m * x ^ (m - 1) - m * b ^ (m - 1) + 2 * c * (x - b) -/ ring)
  have mvt {x y} (h : 0 < x) (e : x < y) := exists_hasDerivAt_eq_slope f g e
    (HasDerivAt.continuousOn fun t ht => d t (h.trans_le ht.1)) fun t ht => d t (h.trans ht.1)
  --> mvt : ∀ {x y : ℝ}, 0 < x → x < y → ∃ c ∈ Set.Ioo x y, g c = (f y - f x) / (y - x)
  have cv : ConvexOn ℝ (.Ioi 0) g := ⟨convex_Ioi _, fun x hx y hy s t s0 t0 e => by
    --> hx✝ : a ≤ x✝;  hx : x ∈ Set.Ioi 0;  y : ℝ;  hy : y ∈ Set.Ioi 0;  s t : ℝ;  s0 : 0 ≤ s;  t0 : 0 ≤ t
    --> e : s + t = 1  ⊢ g (s • x + t • y) ≤ s • g x + t • g y
    have h1 := strictConcaveOn_log_Ioi.concaveOn.2 hx hy s0 t0 e
    --> h1 : s • log x + t • log y ≤ log (s • x + t • y)
    have h2 := @convexOn_exp.2 (log x * (m - 1)) trivial (log y * (m - 1)) trivial _ _ s0 t0 e
    --> h2 : rexp (s • (log x * (m - 1)) + t • (log y * (m - 1))) ≤ s • rexp (log x * (m - 1)) + t • rexp (log y * (m - 1))
    grw [← show log (s • x + t • y) * (m - 1) ≤ s • (log x * (m - 1)) + t • (log y * (m - 1)) by simp at h1 ⊢; nlinarith] at h2
    --> h2 : rexp (log (s • x + t • y) * (m - 1)) ≤ s • rexp (log x * (m - 1)) + t • rexp (log y * (m - 1))
    simp only [g, rpow_def_of_pos hx, rpow_def_of_pos hy, rpow_def_of_pos (convex_Ioi _ hx hy s0 t0 e)]
    --> ⊢ m * rexp (log (s • x + t • y) * (m - 1)) - m * b ^ (m - 1) + 2 * c * (s • x + t • y - b) ≤ s • (m * rexp (log x * (m - 1)) - m * b ^ (m - 1) + 2 * c * (x - b)) + t • (m * rexp (log y * (m - 1)) - m * b ^ (m - 1) + 2 * c * (y - b))
    simp only [smul_eq_mul] at h2 ⊢
    --> h2 : rexp (log (s * x + t * y) * (m - 1)) ≤ s * rexp (log x * (m - 1)) + t * rexp (log y * (m - 1))
    --> ⊢ m * rexp (log (s * x + t * y) * (m - 1)) - m * b ^ (m - 1) + 2 * c * (s * x + t * y - b) ≤ s * … + t * …
    linear_combination m * h2 + (m * b ^ (m - 1) + 2 * c * b) * e⟩
  have fa : 0 ≤ f a := sub_nonneg.2 h
  have fb : f b = 0 := by simp [f]
  have gb : g b = 0 := by simp [g]
  refine sub_nonneg.1 (not_lt.1 fun (fx : f x < 0) => ?_)
  --> fx : f x < 0  ⊢ False
  rcases lt_trichotomy x b with e | rfl | e
  --> e : x < b
  · obtain ⟨s, ⟨s0, s1⟩, hs⟩ := mvt a0 (hx.lt_of_ne fun e => (e ▸ fa).not_gt fx)
    --> s : ℝ;  hs : g s = (f x - f a) / (x - a);  s0 : a < s;  s1 : s < x
    obtain ⟨t, ⟨t0, t1⟩, ht⟩ := mvt (a0.trans_le hx) e
    --> t : ℝ;  ht : g t = (f b - f x) / (b - x);  t0 : x < t;  t1 : t < b
    have := cv.le_max_of_mem_Icc (a0.trans s0) (a0.trans ab) ⟨(s1.trans t0).le, t1.le⟩
    --> this : g t ≤ max (g s) (g b)
    rw [eq_div_iff (by linarith)] at hs ht
    --> hs : g s * (x - a) = f x - f a;  ht : g t * (b - x) = f b - f x
    rcases le_max_iff.1 this with h | h <;> nlinarith [show g s < 0 by nlinarith]
  --> ab : a < x;  h : x ^ m + m * x ^ (m - 1) * (a - x) - c * (a - x) ^ 2 ≤ a ^ m;  fb : f x = 0
  --> gb : g x = 0
  · linarith
  --> e : b < x
  · obtain ⟨s, ⟨s0, s1⟩, hs⟩ := mvt a0 ab
    --> s : ℝ;  hs : g s = (f b - f a) / (b - a);  s0 : a < s;  s1 : s < b
    obtain ⟨t, ⟨t0, t1⟩, ht⟩ := mvt (a0.trans ab) e
    --> t : ℝ;  ht : g t = (f x - f b) / (x - b);  t0 : b < t;  t1 : t < x
    rw [eq_div_iff (by linarith)] at hs ht
    --> hs : g s * (b - a) = f b - f a;  ht : g t * (x - b) = f x - f b
    nlinarith [cv.le_right_of_left_le'' (a0.trans s0) ((a0.trans ab).trans t0) s1 t0.le (by nlinarith)]

theorem dominant {n : ℕ} {E D f k : ℕ → ℝ} {a b c w v v' : ℝ} (x : ℕ → ℝ) (h : v + ∑ i ∈ range n, |a * E i - b * D i - f i| / 2 ≤ v' ∧
    ∀ i < n, ∑ j ∈ range n, dom i j (c * (E i * E j) + w * (D i * D j)) + |a * E i - b * D i - f i| / 2 ≤ -k i) :
    v + ∑ i ∈ range n, (f i * x i + k i * x i ^ 2) + (c * (∑ i ∈ range n, E i * x i) ^ 2 + w * (∑ i ∈ range n, D i * x i) ^ 2) ≤
      v' + (a * ∑ i ∈ range n, E i * x i - b * ∑ i ∈ range n, D i * x i) := by
  have e (a x y : ℝ) : a * (x * y) ≤ (|a| * x ^ 2 + |a| * y ^ 2) / 2 := by
    nlinarith [le_abs_self a, neg_abs_le a, sq_nonneg (x - y), sq_nonneg (x + y)]
  let M (i j) := c * (E i * E j) + w * (D i * D j)
  have h1 : _ ≤ _ := (range n).sum_le_sum fun i _ => (range n).sum_le_sum fun j _ =>
    show M i j * (x i * x j) ≤ (dom i j (M i j) * x i ^ 2 + dom i j (M i j) * x j ^ 2) / 2 by
      unfold dom; split_ifs with h; /-> h : i = j  ⊢ M i j * (x i * x j) ≤ (M i j * x i ^ 2 + M i j * x j ^ 2) / 2 -/ exacts [by simp [h, sq], e ..]
  --> h1 : ∑ i ∈ range n, ∑ i_1 ∈ range n, M i i_1 * (x i * x i_1) ≤ ∑ i ∈ range n, ∑ i_1 ∈ range n, (dom i i_1 (M i i_1) * x i ^ 2 + dom i i_1 (M i i_1) * x i_1 ^ 2) / 2
  simp only [← sum_div, sum_add_distrib] at h1
  --> h1 : … ≤ (∑ x_1 ∈ range n, ∑ x_2 ∈ range n, dom x_1 x_2 (M x_1 x_2) * x x_1 ^ 2 + ∑ x_1 ∈ range n, ∑ x_2 ∈ range n, dom x_1 x_2 (M x_1 x_2) * x x_2 ^ 2) / 2
  rw [sum_comm (f := fun i j => _ * x j ^ 2), sum_congr rfl fun i _ => sum_congr rfl fun j _ =>
    show dom j i (M j i) * x i ^ 2 = dom i j (M i j) * x i ^ 2 by simp [M, dom, @eq_comm _ j, mul_comm], add_self_div_two] at h1
  --> h1 : ∑ i ∈ range n, ∑ i_1 ∈ range n, M i i_1 * (x i * x i_1) ≤ ∑ x_1 ∈ range n, ∑ x_2 ∈ range n, dom x_1 x_2 (M x_1 x_2) * x x_1 ^ 2
  grw [← h.1, show c * _ ^ 2 + w * _ ^ 2 ≤ _ from h1.trans_eq' (by
    --> ⊢ ∑ i ∈ range n, ∑ i_1 ∈ range n, M i i_1 * (x i * x i_1) = c * (∑ i ∈ range n, E i * x i) ^ 2 + w * (∑ i ∈ range n, D i * x i) ^ 2
    simp only [sq, sum_mul_sum]; simp only [mul_sum, ← sum_add_distrib, M]; congr! 2; /-> a✝¹ : x✝¹ ∈ range n;  a✝ : x✝ ∈ range n  ⊢ (c * (E x✝¹ * E x✝) + w * (D x✝¹ * D x✝)) * (x x✝¹ * x x✝) = c * (E x✝¹ * x x✝¹ * (E x✝ * x x✝)) + w * (D x✝¹ * x x✝¹ * (D x✝ * x x✝)) -/ ring)]
  --> ⊢ … + ∑ x_1 ∈ range n, ∑ x_2 ∈ range n, dom x_1 x_2 (M x_1 x_2) * x x_1 ^ 2 ≤ v + ∑ i ∈ range n, |a * E i - b * D i - f i| / 2 + …
  simp only [add_assoc, mul_sum, ← sum_sub_distrib, ← sum_add_distrib, ← sum_mul]
  --> ⊢ v + ∑ x_1 ∈ range n, (f x_1 * x x_1 + (k x_1 * x x_1 ^ 2 + (∑ i ∈ range n, dom x_1 i (M x_1 i)) * x x_1 ^ 2)) ≤ v + ∑ x_1 ∈ range n, (|a * E x_1 - b * D x_1 - f x_1| / 2 + (a * (E x_1 * x x_1) - b * (D x_1 * x x_1)))
  gcongr 2 with i hi
  --> i : ℕ;  hi : i ∈ range n
  --> ⊢ f i * x i + (k i * x i ^ 2 + (∑ i_1 ∈ range n, dom i i_1 (M i i_1)) * x i ^ 2) ≤ |a * E i - b * D i - f i| / 2 + (a * (E i * x i) - b * (D i * x i))
  linear_combination x i ^ 2 * h.2 i (mem_range.1 hi) + e (a * E i - b * D i - f i) (x i) (-1)

abbrev KK (a b : Pr Fd) : ℝ := (a fun u => b fun v => BB u v) ^ mm

theorem k_low (h : Facts) {c i} (hc : c < NA) (hi : i < NX) {r a : Pr Fd} (hr : r (xx ·) = Xc c) (ha : a (xx ·) ∈ segment ℝ (Xb i) (Xb (i + 1))) :
    a (fun u => ev (fk0 c) i u + ∑ j ∈ range (NE + NU), (ev (fk1 c j) i u * r (Ps c j ·) + ev (fk2 c j) i u / 1073741824 * r (Ps c j ·) ^ 2)) ≤ KK r a := by
  obtain ⟨e0, e1, c0, h1, h2⟩ := h.minor i hi c hc
  --> e0 : 0 < emin c i;  e1 : emin c i < eta c i;  c0 : 0 < cv c i
  --> h1 : v0 c i + v1 c i * (emin c i - eta c i) - cv c i * (emin c i - eta c i) ^ 2 ≤ rexp (log (emin c i) * mm)
  --> h2 : ∀ u < NU, be i * xx u < 1 ∧ spare c i u (Xb i) = 0 ∧ spare c i u (Xb (i + 1)) = 0
  let y (u : ℕ) := r (SS · u)
  have hy (u) (hu : u < NU) : y u = yr c u + ∑ j ∈ range (NE + NU), Ey c u j * r (Ps c j ·) := by
    simp [sum_range_add, Ey, Ps, hu, mul_div_cancel₀ _ (h.smin u hu c hc).1.ne', y]; simp [sum_range]
  let g (X) (u : ℕ) := v1 c i * x2 * Xc c * (xx u - X) + v0 c i + v1 c i * (1 + x2 * Xc c * X - eta c i + y u) -
    cv c i * (1 + x2 * Xc c * X - eta c i + y u) ^ 2 - cv c i * ((1 - be i * X) / (1 - be i * xx u) - 1) * (y u - y 0) ^ 2
  obtain ⟨s, t, s0, t0, e, hX⟩ := ha
  --> s t : ℝ;  s0 : 0 ≤ s;  t0 : 0 ≤ t;  e : s + t = 1
  --> hX : s • Xb i + t • Xb (i + 1) = a.ms fun x => xx ↑x
  obtain rfl := eq_sub_of_add_eq e
  --> s0 : 0 ≤ 1 - t;  e : 1 - t + t = 1;  hX : (1 - t) • Xb i + t • Xb (i + 1) = a.ms fun x => xx ↑x
  simp only [smul_eq_mul] at hX
  --> hX : (1 - t) * Xb i + t * Xb (i + 1) = a.ms fun x => xx ↑x
  refine (a.mono (g := (g (a (xx ·)) ·)) fun u => ?_).trans ?_
  --> u : Fd  ⊢ … ≤ g (a.ms fun x => xx ↑x) ↑u
  · generalize hv : ev _ i u + _ = v
    --> v : ℝ
    --> hv : ev (fk0 c) i ↑u + ∑ j ∈ range (NE + NU), ((ev (fk1 c j) i ↑u * r.ms fun x => Ps c j ↑x) + ev (fk2 c j) i ↑u / 1073741824 * (r.ms fun x => Ps c j ↑x) ^ 2) = v
    --> ⊢ v ≤ g (a.ms fun x => xx ↑x) ↑u
    suffices ∀ X, spare c i u X = 0 → v ≤ g X u by
      --> this : ∀ (X : ℝ), spare c i (↑u) X = 0 → v ≤ g X ↑u
      obtain ⟨-, h0, h1⟩ := h2 u u.2
      --> h0 : spare c i (↑u) (Xb i) = 0;  h1 : spare c i (↑u) (Xb (i + 1)) = 0
      simp only [← hX, g] at this ⊢
      --> this : ∀ (X : ℝ), spare c i (↑u) X = 0 → v ≤ v1 c i * x2 * Xc c * (xx ↑u - X) + v0 c i + v1 c i * (1 + x2 * Xc c * X - eta c i + y ↑u) - cv c i * (1 + x2 * Xc c * X - eta c i + y ↑u) ^ 2 - cv c i * ((1 - be i * X) / (1 - be i * xx ↑u) - 1) * (y ↑u - y 0) ^ 2
      --> ⊢ v ≤ v1 c i * x2 * Xc c * (xx ↑u - ((1 - t) * Xb i + t * Xb (i + 1))) + v0 c i + v1 c i * (1 + x2 * Xc c * ((1 - t) * Xb i + t * Xb (i + 1)) - eta c i + y ↑u) - cv c i * (1 + x2 * Xc c * ((1 - t) * Xb i + t * Xb (i + 1)) - eta c i + y ↑u) ^ 2 - cv c i * ((1 - be i * ((1 - t) * Xb i + t * Xb (i + 1))) / (1 - be i * xx ↑u) - 1) * (y ↑u - y 0) ^ 2
      linear_combination (1 - t) * this _ h0 + t * this _ h1 + (1 - t) * t * (x2 * Xc c * (Xb i - Xb (i + 1))) ^ 2 * c0.le
    intro X H
    --> X : ℝ;  H : spare c i (↑u) X = 0
    simp only [spare, ite_eq_left_iff, one_ne_zero, imp_false, not_not, EE, DD, neg_div] at H
    have := dominant (fun j => r (Ps c j ·)) (H.imp_right fun H j hj => (H j hj).trans_eq' (congrArg (· + _) (ite_eq_right_iff.2 fun h =>
      (sum_eq_zero fun k _ => by simp [dom, Ey, h.1.not_gt, h.1.ne', h.2]).symm)))
    simp only [sub_mul (Ey ..), sum_sub_distrib, hv] at this
    simp only [g, hy u u.2, hy 0 (NeZero.pos _)]; linarith only [this]
  --> ⊢ (a.ms fun x => g (a.ms fun x => xx ↑x) ↑x) ≤ KK r a
  have w0 (u : Fd) := sub_pos.2 (h2 u u.2).1
  --> w0 : ∀ (u : Fd), 0 < 1 - be i * xx ↑u
  have w1 := a.pos w0
  --> w1 : 0 < a.ms fun x => 1 - be i * xx ↑x
  have h3 := a.cs (g := (y · - y 0)) w0
  --> h3 : ((a.ms fun x => y ↑x - y 0) ^ 2 / a.ms fun x => 1 - be i * xx ↑x) ≤ a.ms fun x => (y ↑x - y 0) ^ 2 / (1 - be i * xx ↑x)
  rw [div_le_iff₀ w1] at h3
  --> h3 : (a.ms fun x => y ↑x - y 0) ^ 2 ≤ (a.ms …) * a.ms fun x => 1 - be i * xx ↑x
  have e : (r fun u => a (BB u ·)) = 1 + x2 * Xc c * a (xx ·) + a (y ·) := by simp [y, SS, hr, ms_comm r.ms a.ms]; /-> ⊢ (a.ms fun y => r.ms fun x => BB ↑x ↑y) = … + ((a.ms fun y => r.ms fun x => BB ↑x ↑y) - 1 - x2 * (Xc c * a.ms fun x => xx ↑x)) -/ ring
  simp only [v0, v1, ← rpow_def_of_pos, e0, e0.trans e1] at h1
  --> h1 : eta c i ^ mm + mm * eta c i ^ (mm - 1) * (emin c i - eta c i) - cv c i * (emin c i - eta c i) ^ 2 ≤ emin c i ^ mm
  grw [KK, e, ← minorant h.par.1 h.par.2.1 e0 e1 h1 (add_le_add (add_le_add le_rfl ?_) (a.ge fun u => by
    --> u : Fd  ⊢ smin c ≤ y ↑u
    simpa [hr] using r.ge fun v => (h.smin u u.2 c hc).2 v v.2))]
  swap; rw [← hX]; /-> ⊢ min (x2 * Xc c * Xb i) (x2 * Xc c * Xb (i + 1)) ≤ x2 * Xc c * ((1 - t) * Xb i + t * Xb (i + 1)) -/ linear_combination (1 - t) * min_le_left (x2 * Xc c * Xb i) (x2 * Xc c * Xb (i + 1)) + t * min_le_right (x2 * Xc c * Xb i) (x2 * Xc c * Xb (i + 1))
  --> ⊢ … ≤ eta c i ^ mm + mm * eta c i ^ (mm - 1) * (((1 + x2 * Xc c * a.ms fun x => xx ↑x) + a.ms fun x => y ↑x) - eta c i) - cv c i * (((1 + x2 * Xc c * a.ms fun x => xx ↑x) + a.ms fun x => y ↑x) - eta c i) ^ 2
  have e (A e p q y z : ℝ) : A - cv c i * (e + y) ^ 2 - cv c i * (p / q - 1) * (y - z) ^ 2 = A - cv c i * ((e + z) * (e - z + 2 * y) + p * ((y - z) ^ 2 / q)) := by ring
  simp only [g, e, ms_add, ms_sub, ms_mul, Pr.const, v0, v1, ← rpow_def_of_pos (e0.trans e1)] at h3 ⊢
  --> h3 : ((a.ms fun x => y ↑x) - y 0) ^ 2 ≤ … * (1 - be i * a.ms fun x => xx ↑x)  ⊢ (long)
  linear_combination cv c i * h3

abbrev Cl := Fin NA × Fd

def nn (a b : Ms Cl) : ℝ := a fun p => b fun q => N0 p.1 p.2 q.1 q.2

def Dom (ρ : Ms (Pr Fd)) (b : Ms Cl) : Prop :=
  Monotone ρ ∧ ∀ g l, (∀ (c : Fin NA) (a : Pr Fd), a (xx ·) = Xc c → g a ≤ a (l ⟨c, ·⟩)) → ρ g ≤ b l

def fam : Set (Ms (Pr Fd)) := {ρ | ∃ b, Dom ρ b ∧ nn b b ≤ 1}

theorem Dom.lin {μ ν a b} (h : Dom μ a) (h' : Dom ν b) {s t : ℝ} (s0 : 0 ≤ s) (t0 : 0 ≤ t) : Dom (s • μ + t • ν) (s • a + t • b) :=
  ⟨(h.1.const_mul s0).add (h'.1.const_mul t0), fun g l H => by simp; /-> ⊢ s * μ g + t * ν g ≤ s * a l + t * b l -/ grw [h.2 g l H, h'.2 g l H]⟩

theorem psd_cl {M} (h : psd (NA * NU) M) (b : Ms Cl) : 0 ≤ b fun p => b fun q => M (p.1 * NU + p.2) (q.1 * NU + q.2) :=
  psd_ms h b _ fun p => grid_lt p.1.2 p.2.2

theorem nn_pos (h : Facts) (b) : 0 ≤ nn b b := by simpa [grid_div, Nat.mod_eq_of_lt, nn] using psd_cl h.n0 b

theorem fam_resp (h : Facts) : Resp KK fam := by
  refine ⟨?_, ⟨0, ⟨monotone_const, by simp⟩, by simp [nn]⟩, fun ρ ⟨b, ⟨r0, r1⟩, hb⟩ => ⟨r0, le_trans ?_ hb⟩⟩
  --> ⊢ Convex ℝ fam
  · rintro μ ⟨a, a0, a1⟩ ν ⟨b, b0, b1⟩ s t s0 t0 e
    --> μ : Ms (Pr Fd);  a : Ms Cl;  a0 : Dom μ a;  a1 : nn a a ≤ 1;  ν : Ms (Pr Fd);  b : Ms Cl
    --> b0 : Dom ν b;  b1 : nn b b ≤ 1;  s t : ℝ;  s0 : 0 ≤ s;  t0 : 0 ≤ t;  e : s + t = 1
    --> ⊢ s • μ + t • ν ∈ fam
    refine ⟨_, a0.lin b0 s0 t0, ?_⟩
    --> ⊢ nn (s • a + t • b) (s • a + t • b) ≤ 1
    obtain rfl := eq_sub_of_add_eq e
    --> s0 : 0 ≤ 1 - t;  e : 1 - t + t = 1  ⊢ nn ((1 - t) • a + t • b) ((1 - t) • a + t • b) ≤ 1
    have := nn_pos h (a - b)
    --> this : 0 ≤ nn (a - b) (a - b)
    simp [nn] at *; linear_combination (1 - t) * a1 + t * b1 + (1 - t) * t * this
  --> ρ : Ms (Pr Fd);  x✝ : ρ ∈ fam;  b : Ms Cl;  r0 : Monotone ⇑ρ
  --> r1 : ∀ (g : Pr Fd → ℝ) (l : Cl → ℝ), (∀ (c : Fin NA) (a : Pr Fd), (a.ms fun x => xx ↑x) = Xc ↑c → g a ≤ a.ms fun x => l (c, x)) → ρ g ≤ b l
  --> hb : nn b b ≤ 1  ⊢ (ρ fun x => ρ (KK x)) ≤ nn b b
  refine (r1 _ (fun p => b fun q => Kp p.1 p.2 q.1 q.2) fun c a ha => (r1 _ _ fun d a' ha' => ?_).trans_eq (ms_comm ..)).trans
    (by simpa [grid_div, Nat.mod_eq_of_lt, nn] using psd_cl h.kp b)
  --> c : Fin NA;  a : Pr Fd;  ha : (a.ms fun x => xx ↑x) = Xc ↑c;  d : Fin NA;  a' : Pr Fd
  --> ha' : (a'.ms fun x => xx ↑x) = Xc ↑d
  --> ⊢ KK a a' ≤ a'.ms fun x => a.ms fun x_1 => Kp ↑(c, x_1).1 ↑(c, x_1).2 ↑(d, x).1 ↑(d, x).2
  have b0 := ((h.sym c c.2).2 d d.2).1
  --> b0 : 0 < bb ↑c ↑d
  show _ ≤ a' fun v => a (Kp c · d v)
  --> ⊢ KK a a' ≤ a'.ms fun v => a.ms fun x => Kp ↑c ↑x ↑d ↑v
  rw [ms_comm]; simp only [Kp, ms_sub, ms_mul, ha', Pr.const, sub_self, mul_zero]
  --> ⊢ KK a a' ≤ (a.ms fun x => a'.ms fun x_1 => rexp (log (bb ↑c ↑d) * mm) + mm * rexp (log (bb ↑c ↑d) * (mm - 1)) * (BB ↑x ↑x_1 - bb ↑c ↑d)) - 0
  simpa [ha', ← rpow_def_of_pos b0] using rpow_tan h.par.1.le h.par.2.1.le b0 (a.ge fun u => a'.ge fun v =>
    show 0 ≤ BB u v by simp [BB, h.grid, exp_nonneg])

theorem Dom.scale (h : Facts) {ρ b g} (d : Dom ρ b) {s : ℝ} (s0 : 0 ≤ s) (H : ∀ ρ ∈ fam, s * ρ g ≤ 1) : s ^ 2 * (2 * ρ g - nn b b) ≤ 1 := by
  have n0 := nn_pos h b
  --> n0 : 0 ≤ nn b b
  by_contra! hc
  --> hc : 1 < s ^ 2 * (2 * ρ g - nn b b)  ⊢ False
  have s1 : 0 < s := s0.lt_of_ne (by rintro rfl; /-> s0 : 0 ≤ 0;  H : ∀ ρ ∈ fam, 0 * ρ g ≤ 1;  hc : 1 < 0 ^ 2 * (2 * ρ g - nn b b) -/ linarith)
  have e : 0 < 1 + s ^ 2 * nn b b := by positivity
  have := H _ ⟨_, d.lin d (t := 2 * s / (1 + s ^ 2 * nn b b)) le_rfl (by positivity), by
    --> ⊢ nn (0 • b + (2 * s / (1 + s ^ 2 * nn b b)) • b) (0 • b + (2 * s / (1 + s ^ 2 * nn b b)) • b) ≤ 1
    rw [nn]; simp; rw [← nn]; field_simp; /-> ⊢ 2 ^ 2 * s ^ 2 * nn b b ≤ (1 + s ^ 2 * nn b b) ^ 2 -/ nlinarith [sq_nonneg (1 - s ^ 2 * nn b b)]⟩
  --> this : s * (0 • ρ + (2 * s / (1 + s ^ 2 * nn b b)) • ρ) g ≤ 1
  simp at this; field_simp at this; /-> this : s ^ 2 * 2 * ρ g ≤ 1 + s ^ 2 * nn b b -/ linarith

theorem fam_flip (h : Facts) {ρ} (H : ρ ∈ fam) : mb ρ (.proj <| ·.map Fin.rev) ∈ fam := by
  obtain ⟨b, ⟨r0, r1⟩, hb⟩ := H
  --> b : Ms Cl;  hb : nn b b ≤ 1;  r0 : Monotone ⇑ρ
  --> r1 : ∀ (g : Pr Fd → ℝ) (l : Cl → ℝ), (∀ (c : Fin NA) (a : Pr Fd), (a.ms fun x => xx ↑x) = Xc ↑c → g a ≤ a.ms fun x => l (c, x)) → ρ g ≤ b l
  refine ⟨mb b fun p => .proj (p.1.rev, p.2.rev), ⟨fun _ _ e => r0 fun _ => e _, fun g l H => r1 _ _ fun c a ha => H c.rev (a.map Fin.rev) ?_⟩, hb.trans_eq' ?_⟩
  --> g : Pr Fd → ℝ;  l : Cl → ℝ
  --> H : ∀ (c : Fin NA) (a : Pr Fd), (a.ms fun x => xx ↑x) = Xc ↑c → g a ≤ a.ms fun x => l (c, x)
  --> c : Fin NA;  a : Pr Fd;  ha : (a.ms fun x => xx ↑x) = Xc ↑c
  --> ⊢ ((a.map Fin.rev).ms fun x => xx ↑x) = Xc ↑c.rev
  · simp [h.grid, (h.sym c c.2).1, ha]
  --> ⊢ nn b b = nn (mb b fun p => ContinuousLinearMap.proj (p.1.rev, Fin.rev p.2)) (mb b fun p => ContinuousLinearMap.proj (p.1.rev, Fin.rev p.2))
  · exact ms_congr fun p => ms_congr fun q => (((h.sym _ p.1.2).2 _ q.1.2).2 _ p.2.2 _ q.2.2).symm

end
end L

end

section -- L.Game



/-! It is enough to refute finitely many inequalities about a law of cells and fields. -/
namespace L
open Numerics Finset Real
noncomputable section

abbrev Law := Pr (Fin NX × Fd)

variable (E : Law)

def val (f : ℕ) : ℝ := E fun p => ev f p.1 p.2
def term (t : ℕ) : ℂ := cpx E.ms fun p => Fx p.1 t * Eu p.2 t
def ZZ (s c d : ℕ) : ℝ := ∑ t ∈ range NT, (cf s c d t * term E t ^ d).re

def kap (c : ℕ) (b : Ms ℕ) : ℝ :=
  b 1 * val E (fk0 c) + ∑ j ∈ range (NE + NU), (val E (fk1 c j) + val E (fk2 c j) / 1073741824 / b 1 * b (Ps c j)) * b (Ps c j)

def dot (n : ℕ) (x : ℕ → ℝ) : Ms ℕ := ∑ i ∈ range n, x i • .proj i

theorem dot_ap (n x g) : dot n x g = ∑ i ∈ range n, x i * g i := by simp [dot]

structure Bad : Prop where
  odd : 0 ≤ E (xx ·.2)
  cone : ∀ g : ℕ → ℝ, E (fun p => cone p.1 p.2 (g p.1)) ≤ 0
  lose : ∀ b : ℕ → ℕ → ℝ, (∀ c < NA, (∀ u < NU, 0 ≤ b c u) ∧ 0 < dot NU (b c) 1 ∧ dot NU (b c) (xx · - Xc c) = 0) → ∀ s < NN, ∀ k < NC,
    2 * ∑ c ∈ range NA, kap E c (dot NU (b c)) - ∑ c ∈ range NA, ∑ u ∈ range NU, b c u * ∑ d ∈ range NA, ∑ v ∈ range NU, b d v * N0 c u d v ≤
      exp (0.4 * vv s k) * (1 + 0.4 * ∑ d ∈ range 21, qq d * (ZZ E s k d / zz s k d - 1))

theorem cell_of {x : ℝ} {f : ℕ → ℝ} (h0 : f 0 ≤ x) : ∀ n, x ≤ f (n + 1) → ∃ i : Fin (n + 1), x ∈ segment ℝ (f i) (f (i + 1))
  | 0, h => ⟨0, Icc_subset_segment ⟨h0, h⟩⟩
  | n + 1, h => (le_total x (f (n + 1))).elim (fun h => let ⟨i, h⟩ := cell_of h0 n h; ⟨i.castSucc, h⟩) fun e => ⟨.last _, Icc_subset_segment ⟨e, h⟩⟩

def Won (t : ℝ) (ν : Pr (Pr Fd)) : Prop := (∀ ρ ∈ fam, t * ρ (ν <| KK ·) ≤ 1) → ∃ (x b : ℝ) (z : ℕ → ℝ), t ≤ exp b ∧
  b ≤ 1 + ∑ p : Fin NN × Fin NC, |vv p.1 p.2| ∧ (∀ d < 21, zv (zf x) mm ν.ms d ≤ exp (z d)) ∧
  |yy * x| * mm + 5 * (b + top * mm) - ∑ d ∈ range 21, qq d * ((|yy * x| + d * top) * mm - z d) ≤ -(2 * yy * mm * goal)

theorem qq_pos (d) : 0 < qq d := by unfold qq; /-> ⊢ 0 < 0.999999999 * (rexp (-5) * 5 ^ d / ↑d.factorial) -/ positivity

theorem pos_rev (u : Fd) : pos (NU - (u + 1)) = -pos u := by rw [pos, Nat.cast_sub u.2]; simp [pos, NU]; /-> ⊢ yy * ((2 * ↑NQ - ↑↑u - ↑NQ) / ↑NQ) = -(yy * ((↑↑u - ↑NQ) / ↑NQ)) -/ ring

theorem won (h : Facts) (H : ∀ E, ¬Bad E) {t} (t0 : 0 ≤ t) (ν : Pr (Pr Fd)) : Won t ν := by
  wlog odd : 0 ≤ ν (·.ms (xx ·))
  --> this : Facts → (∀ (E : Law), ¬Bad E) → ∀ {t : ℝ}, 0 ≤ t → ∀ (ν : Pr (Pr Fd)), (0 ≤ ν.ms fun x => x.ms fun x => xx ↑x) → Won t ν
  --> odd : ¬0 ≤ ν.ms fun x => x.ms fun x => xx ↑x
  · intro n1
    --> n1 : ∀ ρ ∈ fam, (t * ρ fun x => ν.ms (KK x)) ≤ 1
    --> ⊢ ∃ x b z, t ≤ rexp b ∧ b ≤ 1 + ∑ p, |vv ↑p.1 ↑p.2| ∧ (∀ d < 21, zv (zf x) mm ν.ms d ≤ rexp (z d)) ∧ |yy * x| * mm + 5 * (b + top * mm) - ∑ d ∈ range 21, qq d * ((|yy * x| + ↑d * top) * mm - z d) ≤ -(2 * yy * mm * goal)
    obtain ⟨x, b, z, h1, h2, h3, h4⟩ := this h H t0 (ν.map (·.map Fin.rev)) (by simp [h.grid]; linarith) fun ρ hρ => by
      --> ρ : Ms (Pr Fd);  hρ : ρ ∈ fam  ⊢ (t * ρ fun x => (ν.map fun x => x.map Fin.rev).ms (KK x)) ≤ 1
      have e (u v : Fd) : BB u.rev v = BB u v.rev := by rw [BB, BB, ← abs_neg]; /-> ⊢ wt ↑(Fin.rev u) * (wt ↑v * rexp |(-(pos ↑(Fin.rev u) + pos ↑v))|) = wt ↑u * (wt ↑(Fin.rev v) * rexp |pos ↑u + pos ↑(Fin.rev v)|) -/ simp [h.grid, pos_rev, add_comm (-pos _)]
      exact (n1 _ (fam_flip h hρ)).trans_eq' (by unfold KK; /-> ⊢ (t * (mb ρ fun x => ContinuousLinearMap.proj (x.map Fin.rev)) fun x => ν.ms fun b => (x.ms fun u => b.ms fun v => BB ↑u ↑v) ^ mm) = t * ρ fun x => (ν.map fun x => x.map Fin.rev).ms fun b => (x.ms fun u => b.ms fun v => BB ↑u ↑v) ^ mm -/ simp [e, -Fin.val_rev])
    --> x b : ℝ;  z : ℕ → ℝ;  h1 : t ≤ rexp b;  h2 : b ≤ 1 + ∑ p, |vv ↑p.1 ↑p.2|
    --> h3 : ∀ d < 21, zv (zf x) mm (ν.map fun x => x.map Fin.rev).ms d ≤ rexp (z d)
    --> h4 : |yy * x| * mm + 5 * (b + top * mm) - ∑ d ∈ range 21, qq d * ((|yy * x| + ↑d * top) * mm - z d) ≤ -(2 * yy * mm * goal)
    refine ⟨-x, b, z, h1, h2, fun d hd => (h3 d hd).trans_eq' ?_, by simpa using h4⟩
    --> d : ℕ;  hd : d < 21  ⊢ zv (zf x) mm (ν.map fun x => x.map Fin.rev).ms d = zv (zf (-x)) mm ν.ms d
    rw [zv, pw_map _ _ ν.ms 1 (·.map Fin.rev) (by simp)]
    --> ⊢ ((pw ν.ms d) fun A => (Multiset.map 1 A).prod * (mv Pr.ms (Multiset.map (fun x => x.map Fin.rev) A)) (zf x) ^ mm) = zv (zf (-x)) mm ν.ms d
    refine ms_congr fun A => ?_
    --> A : Multiset (Pr Fd)  ⊢ … = (mv Pr.ms A) (zf (-x)) ^ mm
    rw [mv_map, ← show _ = mv (fun a : Pr Fd => (a.map Fin.rev).ms) A _ from mv_comp Pr.ms A (.proj ·.rev) _]
    --> ⊢ (Multiset.map 1 A).prod * ((mv Pr.ms A) fun x_1 => (mv (fun x => ContinuousLinearMap.proj (Fin.rev x)) x_1) (zf x)) ^ mm = (mv Pr.ms A) (zf (-x)) ^ mm
    simp [mv_det (.proj ·.rev) _ _ 1 (@Fin.rev NU) (by simp), zf, h.grid, pos_rev, Multiset.sum_map_neg, ← sub_eq_add_neg, abs_sub_comm (yy * x)]
    --> ⊢ ((mv Pr.ms A) fun x_1 => rexp |(Multiset.map (fun i => pos ↑i) x_1).sum - yy * x| * (Multiset.map (fun x => wt ↑x) x_1).prod) ^ mm = (mv Pr.ms A) (zf (-x)) ^ mm
    unfold zf; /-> ⊢ … = ((mv Pr.ms A) fun A => rexp |yy * -x + (Multiset.map (fun x => pos ↑x) A).sum| * (Multiset.map (fun x => wt ↑x) A).prod) ^ mm -/ simp [neg_add_eq_sub]
  --> odd : 0 ≤ ν.ms fun x => x.ms fun x => xx ↑x
  intro n1
  --> n1 : ∀ ρ ∈ fam, (t * ρ fun x => ν.ms (KK x)) ≤ 1
  --> ⊢ ∃ x b z, t ≤ rexp b ∧ b ≤ 1 + ∑ p, |vv ↑p.1 ↑p.2| ∧ (∀ d < 21, zv (zf x) mm ν.ms d ≤ rexp (z d)) ∧ |yy * x| * mm + 5 * (b + top * mm) - ∑ d ∈ range 21, qq d * ((|yy * x| + ↑d * top) * mm - z d) ≤ -(2 * yy * mm * goal)
  choose i hi using fun a : Pr Fd => show ∃ i : Fin NX, _ from
    cell_of (a.ge fun u => (h.grid u u.2).2.2.2.1) _ (a.le fun u => (h.grid u u.2).2.2.2.2.1)
  --> i : Pr Fd → Fin NX
  --> hi : ∀ (a : Pr Fd), (a.ms fun u => xx ↑u) ∈ segment ℝ (Xb ↑(i a)) (Xb (↑(i a) + 1))
  by_contra no
  --> no : ¬∃ x b z, t ≤ rexp b ∧ b ≤ 1 + ∑ p, |vv ↑p.1 ↑p.2| ∧ (∀ d < 21, zv (zf x) mm ν.ms d ≤ rexp (z d)) ∧ |yy * x| * mm + 5 * (b + top * mm) - ∑ d ∈ range 21, qq d * ((|yy * x| + ↑d * top) * mm - z d) ≤ -(2 * yy * mm * goal)
  --> ⊢ False
  refine H (ν.bind fun a => a.map (i a, ·)) ⟨odd, fun g => ν.le fun a => ?_, fun b hb s hs k hk => not_lt.1 fun lt => no ?_⟩
  --> g : ℕ → ℝ;  a : Pr Fd
  --> ⊢ ↑(ContinuousLinearMap.pi fun x => ((fun a => a.map fun x => (i a, x)) x).ms) (fun p => cone (↑p.1) (↑p.2) (g ↑p.1)) a ≤ 0
  · obtain ⟨s, t, s0, t0, e, hX⟩ := hi a
    --> t0✝ : 0 ≤ t✝;  n1 : ∀ ρ ∈ fam, (t✝ * ρ fun x => ν.ms (KK x)) ≤ 1;  no : ¬∃ x b z, t✝ ≤ rexp b ∧ …
    --> s : ℝ;  s0 : 0 ≤ s;  e : s + t = 1;  hX : s • Xb ↑(i a) + t • Xb (↑(i a) + 1) = a.ms fun u => xx ↑u
    obtain rfl := eq_sub_of_add_eq e
    --> s0 : 0 ≤ 1 - t;  e : 1 - t + t = 1
    --> hX : (1 - t) • Xb ↑(i a) + t • Xb (↑(i a) + 1) = a.ms fun u => xx ↑u
    refine (a.mono (g := fun u => g (i a) * (xx u - a (xx ·))) fun u => (Convex.min_le_combo _ _ s0 t0 e).trans ?_).trans (by simp)
    --> u : Fd
    --> ⊢ (1 - t) • (g ↑((fun x => (i a, x)) u).1 * (xx ↑((fun x => (i a, x)) u).2 - Xb ↑((fun x => (i a, x)) u).1)) + t • (g ↑((fun x => (i a, x)) u).1 * (xx ↑((fun x => (i a, x)) u).2 - Xb (↑((fun x => (i a, x)) u).1 + 1))) ≤ g ↑(i a) * (xx ↑u - a.ms fun x => xx ↑x)
    simp [← hX]; /-> ⊢ (1 - t) * (g ↑(i a) * (xx ↑u - Xb ↑(i a))) + t * (g ↑(i a) * (xx ↑u - Xb (↑(i a) + 1))) ≤ g ↑(i a) * (xx ↑u - ((1 - t) * Xb ↑(i a) + t * Xb (↑(i a) + 1))) -/ linarith
  --> b : ℕ → ℕ → ℝ
  --> hb : ∀ c < NA, (∀ u < NU, 0 ≤ b c u) ∧ 0 < (dot NU (b c)) 1 ∧ ((dot NU (b c)) fun x => xx x - Xc c) = 0
  --> s : ℕ;  hs : s < NN;  k : ℕ;  hk : k < NC
  --> lt : rexp (0.4 * vv s k) * (1 + 0.4 * ∑ d ∈ range 21, qq d * (ZZ (ν.bind fun a => a.map fun x => (i a, x)) s k d / zz s k d - 1)) < 2 * ∑ c ∈ range NA, kap (ν.bind fun a => a.map fun x => (i a, x)) c (dot NU (b c)) - ∑ c ∈ range NA, ∑ u ∈ range NU, b c u * ∑ d ∈ range NA, ∑ v ∈ range NU, b d v * N0 c u d v
  --> ⊢ ∃ x b z, t ≤ rexp b ∧ b ≤ 1 + ∑ p, |vv ↑p.1 ↑p.2| ∧ (∀ d < 21, zv (zf x) mm ν.ms d ≤ rexp (z d)) ∧ |yy * x| * mm + 5 * (b + top * mm) - ∑ d ∈ range 21, qq d * ((|yy * x| + ↑d * top) * mm - z d) ≤ -(2 * yy * mm * goal)
  choose w w0 r hr using fun c : Fin NA => ms_pr (vec_mono fun u : Fd => (hb c c.2).1 u u.2)
  --> w : Fin NA → ℝ;  w0 : ∀ (c : Fin NA), w c ≥ 0;  r : Fin NA → Pr Fd
  --> hr : ∀ (c : Fin NA) (g : Fd → ℝ), (vec fun u => b ↑c ↑u) g = w c * (r c).ms g
  have e (c : Fin NA) (g) : dot NU (b c) g = w c * r c (g ·) := by rw [← hr, vec_ap, dot_ap, sum_range]; /-> ⊢ ∑ i, b ↑c ↑i * g ↑i = (fun u => b ↑c ↑u) ⬝ᵥ fun x => g ↑x -/ rfl
  have h1 := Dom.scale h (ρ := mb (vec w) (.proj <| r ·)) (b := vec fun p => b p.1 p.2) ⟨fun _ _ e => vec_mono w0 fun _ => e _,
    fun g l H => (vec_mono w0 fun c => H c _ (by have := (hb c c.2).2; simp [e, -mul_eq_zero] at this; nlinarith only [this.1, this.2])).trans
      (by simp only [vec_ap, dotProduct, ← hr, Fintype.sum_prod_type]; rfl)⟩ t0 n1
  --> h1 : t ^ 2 * ((2 * (mb (vec w) fun x => ContinuousLinearMap.proj (r x)) fun x => ν.ms (KK x)) - nn (vec fun p => b ↑p.1 ↑p.2) (vec fun p => b ↑p.1 ↑p.2)) ≤ 1
  replace h1 := (mul_le_mul_of_nonneg_left (lt.le.trans (sub_le_sub (mul_le_mul_of_nonneg_left (by
    --> ⊢ ∑ c ∈ range NA, kap (ν.bind fun a => a.map fun x => (i a, x)) c (dot NU (b c)) ≤ (mb (vec w) fun x => ContinuousLinearMap.proj (r x)) fun x => ν.ms (KK x)
    rw [mb_ap, vec_ap, sum_range]; refine sum_le_sum fun c _ => ?_
    --> c : Fin NA;  x✝ : c ∈ univ
    --> ⊢ kap … (↑c) (dot NU (b ↑c)) ≤ w c * (fun x => (ContinuousLinearMap.proj (r x)) fun x => ν.ms (KK x)) c
    obtain ⟨-, h0, h1⟩ := hb c c.2
    --> h0 : 0 < (dot NU (b ↑c)) 1;  h1 : ((dot NU (b ↑c)) fun x => xx x - Xc ↑c) = 0
    simp [e] at h0 h1
    --> h0 : 0 < w c;  h1 : w c = 0 ∨ ((r c).ms fun x => xx ↑x) - Xc ↑c = 0
    refine (mul_le_mul_of_nonneg_left (ν.mono fun a => k_low h c.2 (i a).2 (sub_eq_zero.1 (h1.resolve_left h0.ne')) (hi a)) h0.le).trans_eq' ?_
    --> ⊢ (w c * ν.ms fun a => a.ms fun u => ev (fk0 ↑c) ↑(i a) ↑u + ∑ j ∈ range (NE + NU), ((ev (fk1 (↑c) j) ↑(i a) ↑u * (r c).ms fun x => Ps (↑c) j ↑x) + ev (fk2 (↑c) j) ↑(i a) ↑u / 1073741824 * ((r c).ms fun x => Ps (↑c) j ↑x) ^ 2)) = …
    simp [kap, e, val, mul_add, mul_sum]; congr! 1; field_simp) zero_le_two)
    (by simp only [nn, vec_ap, dotProduct, Fintype.sum_prod_type, sum_range]; rfl))) (sq_nonneg t)).trans h1
  --> h1 : t ^ 2 * (rexp (0.4 * vv s k) * (1 + 0.4 * ∑ d ∈ range 21, qq d * (ZZ (ν.bind fun a => a.map fun x => (i a, x)) s k d / zz s k d - 1))) ≤ 1
  have h2 (d) (hd : d < 21) : _ ≤ ZZ (ν.bind fun a => a.map (i a, ·)) s k d := vertex h hs hk hd i ν
  --> h2 : ∀ d < 21, zv (zf (hh s k)) mm ν.ms d ≤ ZZ (ν.bind fun a => a.map fun x => (i a, x)) s k d
  generalize ZZ _ s k = Z at h1 h2
  --> Z : ℕ → ℝ
  --> h1 : t ^ 2 * (rexp (0.4 * vv s k) * (1 + 0.4 * ∑ d ∈ range 21, qq d * (Z d / zz s k d - 1))) ≤ 1
  --> h2 : ∀ d < 21, zv (zf (hh s k)) mm ν.ms d ≤ Z d
  have z0 := (h.ker.1 s hs k hk).2.2.1
  --> z0 : ∀ d < 21, 0 < zz s k d
  have q1 := h.par.2.2.2.2
  --> q1 : ∑ d ∈ range 21, qq d ≤ 1
  generalize hp : 1 + 0.4 * ∑ d ∈ range 21, qq d * _ = p at h1
  --> p : ℝ;  hp : 1 + 0.4 * ∑ d ∈ range 21, qq d * (Z d / zz s k d - 1) = p
  --> h1 : t ^ 2 * (rexp (0.4 * vv s k) * p) ≤ 1
  simp only [mul_sub_one, sum_sub_distrib] at hp
  --> hp : 1 + 0.4 * (∑ x ∈ range 21, qq x * (Z x / zz s k x) - ∑ x ∈ range 21, qq x) = p
  have p1 : 0.6 ≤ p := by
    linarith [(range 21).sum_nonneg fun d hd => mul_nonneg (qq_pos d).le (div_nonneg ((mv_pos (fun _ => ν.mon)
      (fun _ => rpow_nonneg (zf_pos h ..) _) _).trans (h2 d (mem_range.1 hd))) (z0 d (mem_range.1 hd)).le)]
  have p0 : 0 < p := by linarith
  have p2 := one_sub_inv_le_log_of_pos p0
  --> p2 : 1 - p⁻¹ ≤ log p
  refine ⟨hh s k, -(0.4 * vv s k + log p) / 2, fun d => log (zz s k d) + (log p + (Z d / zz s k d / p - 1)), ?_, ?_, fun d hd => ?_, ?_⟩
  --> ⊢ t ≤ rexp (-(0.4 * vv s k + log p) / 2)
  · rw [exp_half, exp_neg, ← one_div]
    --> ⊢ t ≤ √(1 / rexp (0.4 * vv s k + log p))
    exact le_sqrt_of_sq_le ((le_div_iff₀ (exp_pos _)).2 (by rwa [exp_add, exp_log p0]))
  --> ⊢ -(0.4 * vv s k + log p) / 2 ≤ 1 + ∑ p, |vv ↑p.1 ↑p.2|
  · grw [← single_le_sum (fun _ _ => abs_nonneg _) (mem_univ (⟨s, hs⟩, ⟨k, hk⟩)), ← p2, ← p1]
    --> ⊢ -(0.4 * vv s k + (1 - 0.6⁻¹)) / 2 ≤ 1 + |vv ↑(⟨s, hs⟩, ⟨k, hk⟩).1 ↑(⟨s, hs⟩, ⟨k, hk⟩).2|
    linarith [neg_abs_le (vv s k), abs_nonneg (vv s k)]
  --> d : ℕ;  hd : d < 21
  --> ⊢ zv (zf (hh s k)) mm ν.ms d ≤ rexp ((fun d => log (zz s k d) + (log p + (Z d / zz s k d / p - 1))) d)
  · have := z0 d hd
    --> this : 0 < zz s k d
    grw [h2 d hd, exp_add, exp_add, exp_log p0, exp_log this, ← add_one_le_exp]; field_simp; /-> ⊢ Z d ≤ Z d - zz s k d * p + zz s k d * p -/ simp
  --> ⊢ |yy * hh s k| * mm + 5 * (-(0.4 * vv s k + log p) / 2 + top * mm) - ∑ d ∈ range 21, qq d * ((|yy * hh s k| + ↑d * top) * mm - (fun d => log (zz s k d) + (log p + (Z d / zz s k d / p - 1))) d) ≤ -(2 * yy * mm * goal)
  have h3 := vv.eq_1 s k
  --> h3 : vv s k = |yy * hh s k| * mm + 5 * (top * mm) - ∑ d ∈ range 21, qq d * ((|yy * hh s k| + ↑d * top) * mm - log (zz s k d)) + 2 * yy * mm * max goal (aim s)
  simp only [mul_sub, mul_add (qq _), ← mul_div_assoc _ _ p, sum_sub_distrib, sum_add_distrib, ← sum_div, ← sum_mul] at h3 ⊢
  --> h3 : vv s k = |yy * hh s k| * mm + 5 * (top * mm) - (∑ x ∈ range 21, qq x * ((|yy * hh s k| + ↑x * top) * mm) - ∑ x ∈ range 21, qq x * log (zz s k x)) + 2 * yy * mm * max goal (aim s)
  --> ⊢ … - (∑ x ∈ range 21, qq x * ((|yy * hh s k| + ↑x * top) * mm) - (∑ x ∈ range 21, qq x * log (zz s k x) + ((∑ i ∈ range 21, qq i) * log p + ((∑ i ∈ range 21, qq i * (Z i / zz s k i)) / p - (∑ i ∈ range 21, qq i) * 1)))) ≤ -(2 * yy * mm * goal)
  linear_combination -h3 + hp * 2.5 / p + 2.5 * mul_inv_cancel₀ p0.ne' + mul_le_mul_of_nonneg_left p2 (show 0 ≤ 2.5 - ∑ d ∈ range 21, qq d by linarith) +
    2 * mul_le_mul_of_nonneg_left (le_max_left goal (aim s)) (mul_pos h.par.1 h.par.2.2.1).le

theorem game (h : Facts) (H : ∀ E, ¬Bad E) {L : ℝ} (L0 : 0 < L) (hL : L < goal) : Lower L := by
  obtain ⟨m0, m1, y0, -⟩ := h.par
  --> m0 : 0 < mm;  m1 : mm < 1;  y0 : 0 < yy
  have q0 := nq0
  --> q0 : 0 < NQ
  have := Nonempty.intro (Pr.dir (0 : Fd))
  --> this : Nonempty (Pr Fd)
  refine Win.grid (J := Fd) (u := (pos ·)) (c := (wt ·)) (q := qq) (D := 21) (W := -(2 * yy * mm * goal))
    ⟨fam, 1 + ∑ p : Fin NN × Fin NC, |vv p.1 p.2| + top * mm, fam_resp h, fun μ n0 n1 => ?_⟩ (by simp [h.grid])
    (fun u => ⟨u.rev, pos_rev u⟩) (fun u => mul_le_of_le_one_right y0.le ?_) (Fin.last _) (by simp [pos]; field_simp; ring) m0 m1 y0
    (fun d => mul_lt_of_lt_one_left (by positivity) (by norm_num)) L0 (by simp [*])
  swap; have : u < 2 * NQ + 1 := u.2; rw [div_le_one (by positivity), sub_le_iff_le_add]; norm_cast; /-> u : Fd  ⊢ ↑u ≤ NQ + NQ -/ omega
  --> μ : Ms (Pr Fd);  n0 : Monotone ⇑μ
  --> n1 : ∀ ρ ∈ fam, (ρ fun f => μ fun g => (f.ms fun x => g.ms ((fun i j => wt ↑i * (wt ↑j * rexp |pos ↑i + pos ↑j|)) x)) ^ mm) ≤ 1
  --> ⊢ ∃ h a b e, b ≤ 1 + ∑ p, |vv ↑p.1 ↑p.2| + top * mm ∧ (∀ (d : ℕ), 0 ≤ e d ∧ zv ((fun h A => rexp |yy * h + (Multiset.map (fun x => pos ↑x) A).sum| * (Multiset.map (fun x => wt ↑x) A).prod) h) mm μ d ≤ rexp (a + b * ↑d - e d)) ∧ a + 5 * b - ∑ d ∈ range 21, qq d * e d ≤ -(2 * yy * mm * goal)
  obtain ⟨t, t0, ν, e⟩ := ms_pr n0
  --> t : ℝ;  t0 : t ≥ 0;  ν : Pr (Pr Fd);  e : ∀ (g : Pr Fd → ℝ), μ g = t * ν.ms g
  obtain ⟨x, b, z, h1, h2, h3, h4⟩ := won h H t0 ν fun ρ hρ => (n1 ρ hρ).trans_eq' (by simp only [e]; /-> ρ : Ms (Pr Fd);  hρ : ρ ∈ fam  ⊢ (ρ fun f => t * ν.ms fun g => (f.ms fun x => g.ms fun j => wt ↑x * (wt ↑j * rexp |pos ↑x + pos ↑j|)) ^ mm) = t * ρ fun x => ν.ms (KK x) -/ apply ms_mul)
  --> x b : ℝ;  z : ℕ → ℝ;  h1 : t ≤ rexp b;  h2 : b ≤ 1 + ∑ p, |vv ↑p.1 ↑p.2|
  --> h3 : ∀ d < 21, zv (zf x) mm ν.ms d ≤ rexp (z d)
  --> h4 : |yy * x| * mm + 5 * (b + top * mm) - ∑ d ∈ range 21, qq d * ((|yy * x| + ↑d * top) * mm - z d) ≤ -(2 * yy * mm * goal)
  refine ⟨x, |yy * x| * mm, b + top * mm, fun d => if d < 21 then max ((|yy * x| + d * top) * mm - z d) 0 else 0, by linarith,
    fun d => ⟨by positivity, ?_⟩, h4.trans' (by gcongr with d hd; /-> d : ℕ;  hd : d ∈ range 21  ⊢ 0 ≤ qq d -/ exacts [(qq_pos d).le, by simp [mem_range.1 hd]])⟩
  --> d : ℕ
  --> ⊢ zv (… x) mm μ d ≤ rexp (|yy * x| * mm + (b + top * mm) * ↑d - (fun d => if d < 21 then max ((|yy * x| + ↑d * top) * mm - z d) 0 else 0) d)
  trans exp b ^ d * zv (zf x) mm ν.ms d
  --> ⊢ … ≤ rexp b ^ d * zv (zf x) mm ν.ms d
  · rw [zv, zv, pw_map μ _ ν.ms (fun _ => t) (·) (by simpa), ← ms_mul]
    --> ⊢ ((pw ν.ms d) fun A => (Multiset.map (fun x => t) A).prod * (mv Pr.ms (Multiset.map (fun x => x) A)) … ^ mm) ≤ (pw ν.ms d) fun x_1 => rexp b ^ d * (mv Pr.ms x_1) (zf x) ^ mm
    exact pw_mono ν.mon fun A hA => mul_le_mul (by simp [hA]; gcongr) (by rw [A.map_id']; rfl) (rpow_nonneg (zf_pos h ..) _) (by positivity)
  --> ⊢ rexp b ^ d * zv (zf x) mm ν.ms d ≤ …
  rw [← exp_nat_mul, ← le_div_iff₀' (exp_pos _), ← exp_sub]
  --> ⊢ zv (zf x) mm ν.ms d ≤ rexp (|yy * x| * mm + (b + top * mm) * ↑d - … - ↑d * b)
  simp only [max_def]; split_ifs with hd
  --> hd : d < 21;  h✝ : (|yy * x| + ↑d * top) * mm - z d ≤ 0
  --> ⊢ zv (zf x) mm ν.ms d ≤ rexp (|yy * x| * mm + (b + top * mm) * ↑d - 0 - ↑d * b)
  exacts [(crude h ..).trans_eq (by ring_nf), (h3 d hd).trans_eq (by ring_nf), (crude h ..).trans_eq (by ring_nf)]

end
end L

end

section -- L.Cell


/-! Bounding a polynomial on a polygon by subdivision. -/
namespace L
open Numerics Finset Real

theorem norm_mk (x y : ℝ) : ‖(⟨x, y⟩ : ℂ)‖ = √(x ^ 2 + y ^ 2) := Complex.norm_eq_sqrt_sq_add_sq _

theorem half {X x a : ℝ} (h : |X - x| ≤ a) : |X - (x - a / 2)| ≤ a / 2 ∨ |X - (x + a / 2)| ≤ a / 2 := by grind

section
variable {s t : ℕ} {X Y x y a b F pr dr dj er ej : ℝ} {w : ℂ}

theorem away_ne (hp : ∀ d < 12, pl (s + 1) t d ≤ dx d * X + dy d * Y) (ha : |X - x| ≤ a) (hb : |Y - y| ≤ b) (k m) :
    away s t k m x y a b ≠ 0 := by
  rw [away]
  --> ⊢ (if k = 0 ∨ m = 0 then 1 else if dx (m % 12) * x + dy (m % 12) * y + |dx (m % 12)| * a + |dy (m % 12)| * b + 1e-20 < pl (s + 1) t (m % 12) then 0 else away s t (k - 1) (m / 24) x y a b) ≠ 0
  split_ifs with _ h
  --> _ : k = 0 ∨ m = 0  ⊢ 1 ≠ 0
  · simp
  --> _ : ¬(k = 0 ∨ m = 0)
  --> h : dx (m % 12) * x + dy (m % 12) * y + |dx (m % 12)| * a + |dy (m % 12)| * b + 1e-20 < pl (s + 1) t (m % 12)
  --> ⊢ 0 ≠ 0
  · grw [hp _ (by omega), ← ha, ← hb, ← abs_mul, ← abs_mul, ← le_abs_self, ← le_abs_self] at h; /-> h : dx (m % 12) * x + dy (m % 12) * y + dx (m % 12) * (X - x) + dy (m % 12) * (Y - y) + 1e-20 < dx (m % 12) * X + dy (m % 12) * Y -/ linarith
  --> _ : ¬(k = 0 ∨ m = 0)
  --> h : ¬dx (m % 12) * x + dy (m % 12) * y + |dx (m % 12)| * a + |dy (m % 12)| * b + 1e-20 < pl (s + 1) t (m % 12)
  --> ⊢ away s t (k - 1) (m / 24) x y a b ≠ 0
  · exact away_ne hp ha hb _ _
termination_by k

/-- `F` is at most a quadratic in `w`. -/
def Under (F : ℝ) (w : ℂ) (x y pr dr dj er ej : ℝ) := F ≤ pr + (⟨dr, dj⟩ * (w - ⟨x, y⟩) + ⟨er, ej⟩ * (w - ⟨x, y⟩ : ℂ) ^ 2 : ℂ).re

variable (he : ‖w - ⟨X, Y⟩‖ ≤ eps t) (hp : ∀ d < 12, pl (s + 1) t d ≤ dx d * X + dy d * Y)
include he

theorem excess_le (ha : |X - x| ≤ a) (hb : |Y - y| ≤ b) (H : excess s t x y a b pr dr dj er ej = 0) (u : Under F w x y pr dr dj er ej) :
    F ≤ quad s t (X - cx s t) (Y - cy s t) := by
  have := (norm_nonneg _).trans he; have := (abs_nonneg _).trans hb
  --> this✝ : 0 ≤ eps t;  this : 0 ≤ b
  have h : ((⟨dr, dj⟩ + ⟨er, ej⟩ * (2 * ⟨X - x, Y - y⟩ + (w - ⟨X, Y⟩))) * (w - ⟨X, Y⟩) : ℂ).re ≤
      (√(dr ^ 2 + dj ^ 2) + (|er| + |ej|) * (2 * √(a ^ 2 + b ^ 2) + eps t)) * eps t := by
    grw [Complex.re_le_norm, norm_mul, norm_add_le, norm_mul, norm_add_le, norm_mul, he, he,
      Complex.norm_le_abs_re_add_abs_im ⟨er, ej⟩, ← ha, ← hb]; /-> ⊢ (‖{ re := dr, im := dj }‖ + (|{ re := er, im := ej }.re| + |{ re := er, im := ej }.im|) * (‖2‖ * ‖{ re := X - x, im := Y - y }‖ + eps t)) * eps t ≤ (√(dr ^ 2 + dj ^ 2) + (|er| + |ej|) * (2 * √(|X - x| ^ 2 + |Y - y| ^ 2) + eps t)) * eps t -/ simp [norm_mk]
  simp only [excess, ite_eq_left_iff, one_ne_zero, imp_false, not_not] at H
  --> H : pr + |dr - qu s t 1 - 2 * qu s t 3 * (x - cx s t) - qu s t 4 * (y - cy s t)| * a + |dj + qu s t 2 + qu s t 4 * (x - cx s t) + 2 * qu s t 5 * (y - cy s t)| * b + max (er - qu s t 3) 0 * a ^ 2 + |2 * ej + qu s t 4| * a * b + max (-er - qu s t 5) 0 * b ^ 2 + (√(dr ^ 2 + dj ^ 2) + (|er| + |ej|) * (2 * √(a ^ 2 + b ^ 2) + eps t)) * eps t ≤ quad s t (x - cx s t) (y - cy s t)
  grw [← h, ← ha, ← hb, ← abs_mul, ← abs_mul, ← abs_mul, ← abs_mul, sq_abs, sq_abs,
    ← le_abs_self (_ * (X - x)), ← neg_le_abs, ← neg_le_abs, ← le_max_left, ← le_max_left] at H
  --> H : pr + (… - qu s t 4 * (y - cy s t)) * (X - x) + -((… + 2 * qu s t 5 * (y - cy s t)) * (Y - y)) + (er - qu s t 3) * (X - x) ^ 2 + -((2 * ej + qu s t 4) * (X - x) * (Y - y)) + (-er - qu s t 5) * (Y - y) ^ 2 + (({ re := dr, im := dj } + { re := er, im := ej } * (2 * { re := X - x, im := Y - y } + (w - { re := X, im := Y }))) * (w - { re := X, im := Y })).re ≤ quad s t (x - cx s t) (y - cy s t)
  simp [Under, quad, sq] at H u ⊢; linarith only [H, u]

include hp

theorem fine_le {k m x y a b pr dr dj} (ha : |X - x| ≤ a) (hb : |Y - y| ≤ b) (H : fine s t k m x y a b pr dr dj er ej = 0)
    (u : Under F w x y pr dr dj er ej) : F ≤ quad s t (X - cx s t) (Y - cy s t) := by
  unfold fine at H
  extract_lets h v at H
  --> h v : ℝ
  have c : |X - (x - h)| ≤ a - h ∧ |Y - (y - v)| ≤ b - v ∨ |X - (x + h)| ≤ a - h ∧ |Y - (y + v)| ≤ b - v := by
    simp only [h, v]; split_ifs <;> simp [ha, hb, half, sub_half]
  clear_value h v
  split_ifs at H with h1 h2 h3
  --> h1 : away s t 12 m x y a b = 0 ∨ excess s t x y a b pr dr dj er ej = 0;  H : 0 = 0
  · exact excess_le he ha hb (h1.resolve_left (away_ne hp ha hb _ _)) u
  --> h1 : ¬(away s t 12 m x y a b = 0 ∨ excess s t x y a b pr dr dj er ej = 0);  h2 : ¬k = 0
  --> h3 : ¬0 < fine s t (k - 1) m (x - h) (y - v) (a - h) (b - v) (pr - (dr * h - dj * v) + er * (h * h - v * v) - 2 * ej * h * v) (dr - 2 * (er * h - ej * v)) (dj - 2 * (ej * h + er * v)) er ej
  --> H : fine s t (k - 1) m (x + h) (y + v) (a - h) (b - v) (pr + (dr * h - dj * v) + er * (h * h - v * v) - 2 * ej * h * v) (dr + 2 * (er * h - ej * v)) (dj + 2 * (ej * h + er * v)) er ej = 0
  rcases c with c | c <;> first | refine fine_le c.1 c.2 H (u.trans_eq ?_) | refine fine_le c.1 c.2 (Nat.eq_zero_of_not_pos h3) (u.trans_eq ?_)
  --> c : |X - (x - h)| ≤ a - h ∧ |Y - (y - v)| ≤ b - v
  --> ⊢ pr + ({ re := dr, im := dj } * (w - { re := x, im := y }) + { re := er, im := ej } * (w - { re := x, im := y }) ^ 2).re = pr - (dr * h - dj * v) + er * (h * h - v * v) - 2 * ej * h * v + ({ re := dr - 2 * (er * h - ej * v), im := dj - 2 * (ej * h + er * v) } * (w - { re := x - h, im := y - v }) + { re := er, im := ej } * (w - { re := x - h, im := y - v }) ^ 2).re
  all_goals simp [sq]; ring
termination_by k

theorem horner_le {r R : ℝ} (ha : |X - x| ≤ a) (hb : |Y - y| ≤ b) (hr : ‖w - ⟨x, y⟩‖ ≤ r) (hR : ‖w‖ ≤ R) (k) (P D E C : ℂ) {G} (hG : ‖C‖ ≤ G)
    (H : horner s t k x y a b r R P.re P.im D.re D.im E.re E.im G = 0) :
    (∑ d ∈ range k, ⟨gr s t d, gi s t d⟩ * w ^ d + (P + C * (w - ⟨x, y⟩ : ℂ) ^ 3 + (D * (w - ⟨x, y⟩) + E * (w - ⟨x, y⟩ : ℂ) ^ 2)) * w ^ k : ℂ).re ≤
      quad s t (X - cx s t) (Y - cy s t) := by
  have := (norm_nonneg _).trans hG
  --> this : 0 ≤ G
  induction k generalizing P D E C G with rw [horner] at H
  | zero =>
    --> H : (if 0 = 0 then model s t x y a b P.re D.re D.im E.re E.im (G * r ^ 3) else horner s t (0 - 1) x y a b r R (P.re * x - P.im * y + gr s t (0 - 1)) (P.re * y + P.im * x + gi s t (0 - 1)) (D.re * x - D.im * y + P.re) (D.re * y + D.im * x + P.im) (E.re * x - E.im * y + D.re) (E.re * y + E.im * x + D.im) (|E.re| + |E.im| + G * R)) = 0
    --> ⊢ (∑ d ∈ range 0, … + … * w ^ 0).re ≤ quad s t (X - cx s t) (Y - cy s t)
    rw [if_pos rfl, model] at H
    --> H : (if G * r ^ 3 < unit (thr s t) then fine s t 18 (near s t 12 0 x y a b) x y a b (P.re + G * r ^ 3) D.re D.im E.re E.im else excess s t x y a b (P.re + G * r ^ 3) D.re D.im E.re E.im) = 0
    split_ifs at H
    on_goal 2 => apply excess_le he ha hb H
    --> h✝ : G * r ^ 3 < unit (thr s t)
    --> H : fine s t 18 (near s t 12 0 x y a b) x y a b (P.re + G * r ^ 3) D.re D.im E.re E.im = 0
    apply fine_le he hp ha hb H
    --> ⊢ Under … w x y (P.re + G * r ^ 3) D.re D.im E.re E.im
    all_goals grw [Under, sum_range_zero, zero_add, pow_zero, mul_one, Complex.add_re, P.add_re, (C * _).re_le_norm, norm_mul, norm_pow, hG, hr]
  | succ k ih =>
    --> ih : ∀ (P D E C : ℂ) {G : ℝ}, ‖C‖ ≤ G → horner s t k x y a b r R P.re P.im D.re D.im E.re E.im G = 0 → 0 ≤ G → (∑ d ∈ range k, { re := gr s t d, im := gi s t d } * w ^ d + (P + C * (w - { re := x, im := y }) ^ 3 + (D * (w - { re := x, im := y }) + E * (w - { re := x, im := y }) ^ 2)) * w ^ k).re ≤ quad s t (X - cx s t) (Y - cy s t)
    --> H : (if k + 1 = 0 then model s t x y a b P.re D.re D.im E.re E.im (G * r ^ 3) else horner s t (k + 1 - 1) x y a b r R (P.re * x - P.im * y + gr s t (k + 1 - 1)) (P.re * y + P.im * x + gi s t (k + 1 - 1)) (D.re * x - D.im * y + P.re) (D.re * y + D.im * x + P.im) (E.re * x - E.im * y + D.re) (E.re * y + E.im * x + D.im) (|E.re| + |E.im| + G * R)) = 0
    --> ⊢ (∑ d ∈ range (k + 1), … + … * w ^ (k + 1)).re ≤ quad s t (X - cx s t) (Y - cy s t)
    rw [if_neg k.succ_ne_zero, k.add_sub_cancel] at H
    --> H : horner s t k x y a b r R (P.re * x - P.im * y + gr s t k) (P.re * y + P.im * x + gi s t k) (D.re * x - D.im * y + P.re) (D.re * y + D.im * x + P.im) (E.re * x - E.im * y + D.re) (E.re * y + E.im * x + D.im) (|E.re| + |E.im| + G * R) = 0
    have h : ‖E + C * w‖ ≤ |E.re| + |E.im| + G * R := by grw [norm_add_le, norm_mul, hG, hR, Complex.norm_le_abs_re_add_abs_im]
    refine (ih (P * ⟨x, y⟩ + ⟨gr s t k, gi s t k⟩) (D * ⟨x, y⟩ + P) (E * ⟨x, y⟩ + D) _ h (by exact H) ((norm_nonneg _).trans h)).trans_eq' ?_
    --> ⊢ (∑ d ∈ range k, … + (P * { re := x, im := y } + { re := gr s t k, im := gi s t k } + (E + C * w) * (w - { re := x, im := y }) ^ 3 + ((D * { re := x, im := y } + P) * (w - { re := x, im := y }) + (E * { re := x, im := y } + D) * (w - { re := x, im := y }) ^ 2)) * w ^ k).re = (∑ d ∈ range (k + 1), { re := gr s t d, im := gi s t d } * w ^ d + …).re
    rw [sum_range_succ]; congr 1; /-> ⊢ … + … = ∑ x ∈ range k, { re := gr s t x, im := gi s t x } * w ^ x + { re := gr s t k, im := gi s t k } * w ^ k + … -/ ring

theorem cell_le {k x y a b} (h : cell s t k x y a b = 0) (ha : |X - x| ≤ a) (hb : |Y - y| ≤ b) :
    (∑ d ∈ range 21, ⟨gr s t d, gi s t d⟩ * w ^ d).re ≤ quad s t (X - cx s t) (Y - cy s t) := by
  rw [cell] at h
  --> h : (if away s t 8 90556581301 x y a b = 0 ∨ expand s t x y a b (√(a ^ 2 + b ^ 2) + eps t) = 0 then 0 else if k = 0 then 1 else if b < a * 1.0001000000000000000001 then cell s t (k - 1) (x - a / 2) y (a / 2) b + cell s t (k - 1) (x + a / 2) y (a / 2) b else cell s t (k - 1) x (y - b / 2) a (b / 2) + cell s t (k - 1) x (y + b / 2) a (b / 2)) = 0
  split_ifs at h with h1 h2 h3
  rotate_left
  --> h1 : ¬(away s t 8 90556581301 x y a b = 0 ∨ expand s t x y a b (√(a ^ 2 + b ^ 2) + eps t) = 0)
  --> h2 : ¬k = 0;  h3 : b < a * 1.0001000000000000000001
  --> h : cell s t (k - 1) (x - a / 2) y (a / 2) b + cell s t (k - 1) (x + a / 2) y (a / 2) b = 0
  · obtain ⟨h, h'⟩ := add_eq_zero.1 h
    --> h : cell s t (k - 1) (x - a / 2) y (a / 2) b = 0;  h' : cell s t (k - 1) (x + a / 2) y (a / 2) b = 0
    exact (half ha).elim (cell_le h · hb) (cell_le h' · hb)
  --> h1 : ¬(away s t 8 90556581301 x y a b = 0 ∨ expand s t x y a b (√(a ^ 2 + b ^ 2) + eps t) = 0)
  --> h2 : ¬k = 0;  h3 : ¬b < a * 1.0001000000000000000001
  --> h : cell s t (k - 1) x (y - b / 2) a (b / 2) + cell s t (k - 1) x (y + b / 2) a (b / 2) = 0
  · obtain ⟨h, h'⟩ := add_eq_zero.1 h
    --> h : cell s t (k - 1) x (y - b / 2) a (b / 2) = 0;  h' : cell s t (k - 1) x (y + b / 2) a (b / 2) = 0
    exact (half hb).elim (cell_le h ha) (cell_le h' ha)
  --> h1 : away s t 8 90556581301 x y a b = 0 ∨ expand s t x y a b (√(a ^ 2 + b ^ 2) + eps t) = 0
  --> h : 0 = 0
  have hr : ‖w - ⟨x, y⟩‖ ≤ √(a ^ 2 + b ^ 2) + eps t := by
    grw [norm_sub_le_norm_sub_add_norm_sub w ⟨X, Y⟩, he, ← ha, ← hb, Complex.norm_eq_sqrt_sq_add_sq, add_comm]; /-> ⊢ √(({ re := X, im := Y } - { re := x, im := y }).re ^ 2 + ({ re := X, im := Y } - { re := x, im := y }).im ^ 2) + eps t ≤ √(|X - x| ^ 2 + |Y - y| ^ 2) + eps t -/ simp
  simpa using horner_le he hp ha hb hr ((norm_le_insert' ..).trans (add_le_add (norm_mk x y).le hr)) 21 0 0 0 0 norm_zero.le
    (h1.resolve_left (away_ne hp ha hb _ _))

end
end L

end

section -- L.Step



/-! The tree of shrinking ellipsoids. -/
namespace L
open Numerics Finset Real
noncomputable section

variable {E : Law} {s : ℕ} {x : ℕ → ℝ}

def Ball (x : ℕ → ℝ) : Prop := x 0 = 1 ∧ ∑ i ∈ range NZ, x (i + 1) ^ 2 ≤ 1

def Ell (E : Law) (s : ℕ) (x : ℕ → ℝ) : Prop := Ball x ∧ ∀ k ∈ range (NZ + 1), dot (NZ + 1) x (LL s k) = E fun p => ft k p.1 p.2

def Lin (E : Law) (s : ℕ) : Prop :=
  (∀ g < NG, lb s g ≤ val E g) ∧ ∀ t < NT, ∀ d < 12, pl s t d ≤ dx d * val E (fre t) + dy d * val E (fim t)

theorem Ell.form (h : Ell E s x) (f) : dot (NZ + 1) x (fun i => ∑ k ∈ range (NZ + 1), FF f k * LL s k i) = val E f := by
  simp +contextual only [ms_sum, ms_mul, h.2, val, ev_eq, fc, ft, sum_mul, mul_sum, mul_assoc]; /-> ⊢ (∑ x ∈ range (NZ + 1), ∑ i ∈ range NB, FF f x * E.ms fun x_1 => Fm x i ↑x_1.2 * TT i ↑x_1.1 ↑x_1.2) = ∑ x ∈ range NB, ∑ x_1 ∈ range (NZ + 1), FF f x_1 * E.ms fun x_2 => Fm x_1 x ↑x_2.2 * TT x ↑x_2.1 ↑x_2.2 -/ exact sum_comm

theorem Ell.fl (h : Ell E (pa s) x) (f) : dot (NZ + 1) x (FL s f) = val E f := h.form f

theorem mod_ng (g) : g % NG < NG := Nat.mod_lt _ (Nat.succ_pos _)

def room (x : ℕ → ℝ) : ℝ := 1 - ∑ i ∈ range NZ, x (i + 1) ^ 2

def Known (s : ℕ) (x : ℕ → ℝ) (n : ℕ) : Prop := ∀ q < n, 0 ≤ dot (NZ + 1) x (fact s q) + curved q * room x

theorem Known.low {n} (k : Known s x n) (h : Ball x) (v : ℕ → ℝ) {J : Finset ℕ} {w : ℕ → ℝ} {f : ℕ → ℕ} {a}
    (H : let e (i) := v i - ∑ j ∈ J, |w j| * fact s (f j % n) i
      (if a ≤ lowest (e 0) ((∑ i ∈ range NZ, e (i + 1) ^ 2) / 4) (∑ j ∈ J, |w j| * curved (f j % n)) then 0 else 1) = 0)
    (hn : 0 < n := by simp [TOP, NG]) : a ≤ dot (NZ + 1) x v := by
  extract_lets e at H
  --> e : ℕ → ℝ
  --> H : (if a ≤ lowest (e 0) ((∑ i ∈ range NZ, e (i + 1) ^ 2) / 4) (∑ j ∈ J, |w j| * curved (f j % n)) then 0 else 1) = 0
  simp only [ite_eq_left_iff, one_ne_zero, imp_false, not_not] at H
  --> H : a ≤ lowest (e 0) ((∑ i ∈ range NZ, e (i + 1) ^ 2) / 4) (∑ j ∈ J, |w j| * curved (f j % n))
  rw [lowest] at H
  --> H : a ≤ e 0 - max (∑ j ∈ J, |w j| * curved (f j % n)) √((∑ i ∈ range NZ, e (i + 1) ^ 2) / 4 + 1e-40) - (∑ i ∈ range NZ, e (i + 1) ^ 2) / 4 / max (∑ j ∈ J, |w j| * curved (f j % n)) √((∑ i ∈ range NZ, e (i + 1) ^ 2) / 4 + 1e-40)
  generalize hl : (max _ _ : ℝ) = l at H
  --> l : ℝ
  --> hl : max (∑ j ∈ J, |w j| * curved (f j % n)) √((∑ i ∈ range NZ, e (i + 1) ^ 2) / 4 + 1e-40) = l
  --> H : a ≤ e 0 - l - (∑ i ∈ range NZ, e (i + 1) ^ 2) / 4 / l
  have l0 : 0 < l := by rw [← hl]; /-> ⊢ 0 < max (∑ j ∈ J, |w j| * curved (f j % n)) √((∑ i ∈ range NZ, e (i + 1) ^ 2) / 4 + 1e-40) -/ positivity
  have h1 := J.sum_nonneg' fun j => mul_nonneg (abs_nonneg (w j)) (k _ ((f j).mod_lt hn))
  --> h1 : 0 ≤ ∑ i ∈ J, |w i| * ((dot (NZ + 1) x) (fact s (f i % n)) + curved (f i % n) * room x)
  have h2 := (range NZ).sum_nonneg' fun i => show 0 ≤ x (i + 1) * e (i + 1) + l * x (i + 1) ^ 2 + e (i + 1) ^ 2 / 4 / l by
    field_simp; /-> ⊢ 0 * l * 4 ≤ x (i + 1) * l * (e (i + 1) + x (i + 1) * l) * 4 + e (i + 1) ^ 2 -/ linarith [sq_nonneg (2 * l * x (i + 1) + e (i + 1))]
  --> h2 : 0 ≤ ∑ i ∈ range NZ, (x (i + 1) * e (i + 1) + l * x (i + 1) ^ 2 + e (i + 1) ^ 2 / 4 / l)
  have h3 := dot_ap (NZ + 1) x e
  --> h3 : (dot (NZ + 1) x) e = ∑ i ∈ range (NZ + 1), x i * e i
  rw [sum_range_succ', h.1, ms_sub, ms_sum] at h3
  --> h3 : ((dot (NZ + 1) x) v - ∑ i ∈ J, (dot (NZ + 1) x) fun i_1 => |w i| * fact s (f i % n) i_1) = ∑ k ∈ range NZ, x (k + 1) * e (k + 1) + 1 * e 0
  simp only [mul_add, ← mul_assoc, sum_add_distrib, ← sum_mul, ← mul_sum, ← sum_div, ms_mul] at h1 h2 h3
  --> h1 : 0 ≤ ∑ x_1 ∈ J, |w x_1| * (dot (NZ + 1) x) (fact s (f x_1 % n)) + (∑ i ∈ J, |w i| * curved (f i % n)) * room x
  --> h2 : 0 ≤ ∑ x_1 ∈ range NZ, x (x_1 + 1) * e (x_1 + 1) + l * ∑ i ∈ range NZ, x (i + 1) ^ 2 + (∑ i ∈ range NZ, e (i + 1) ^ 2) / 4 / l
  --> h3 : (dot (NZ + 1) x) v - ∑ x_1 ∈ J, |w x_1| * (dot (NZ + 1) x) (fact s (f x_1 % n)) = …
  have := mul_le_mul_of_nonneg_right (le_of_max_le_left hl.le) (sub_nonneg.2 h.2)
  --> this : (∑ j ∈ J, |w j| * curved (f j % n)) * (1 - ∑ i ∈ range NZ, x (i + 1) ^ 2) ≤ l * (1 - ∑ i ∈ range NZ, x (i + 1) ^ 2)
  rw [room] at h1; /-> h1 : 0 ≤ … + (∑ i ∈ J, |w i| * curved (f i % n)) * (1 - ∑ i ∈ range NZ, x (i + 1) ^ 2) -/ linarith

theorem dot_one (h : x 0 = 1) : dot (NZ + 1) x one = 1 := by simp [dot, Numerics.one, h]

theorem dot_jj (h : x 0 = 1) : dot (NZ + 1) x (dot (NZ + 1) x <| JJ ·) = room x := by
  unfold JJ room; simp only [ms_sub, ms_mul, ms_mul', dot_one h]
  --> ⊢ (2 * 1 * 1 - (dot (NZ + 1) x) fun x_1 => (dot (NZ + 1) x) fun x => if x_1 = x then 1 else 0) = 1 - ∑ i ∈ range NZ, x (i + 1) ^ 2
  simp +contextual only [dot_ap, mul_ite, mul_zero, sum_ite_eq, if_true]; simp [sum_range_succ', h, sq]; /-> ⊢ 2 - (∑ k ∈ range NZ, x (k + 1) * x (k + 1) + 1) = 1 - ∑ x_1 ∈ range NZ, x (x_1 + 1) * x (x_1 + 1) -/ ring

theorem tri (T : ℕ → ℕ → ℝ) (x : ℕ → ℝ) (n) (h : ∀ i < n, 0 < T i i ∧ ∀ j < i, T j i = 0) : ∃ y, ∀ j < n, dot n y (T j) = x j := by
  induction n with
  --> h : ∀ i < 0, 0 < T i i ∧ ∀ j < i, T j i = 0  ⊢ ∃ y, ∀ j < 0, (dot 0 y) (T j) = x j
  | zero => simp
  | succ n ih =>
    --> ih : (∀ i < n, 0 < T i i ∧ ∀ j < i, T j i = 0) → ∃ y, ∀ j < n, (dot n y) (T j) = x j
    --> h : ∀ i < n + 1, 0 < T i i ∧ ∀ j < i, T j i = 0  ⊢ ∃ y, ∀ j < n + 1, (dot (n + 1) y) (T j) = x j
    rw [Nat.forall_lt_succ_right] at h
    --> h : (∀ m < n, 0 < T m m ∧ ∀ j < m, T j m = 0) ∧ 0 < T n n ∧ ∀ j < n, T j n = 0
    obtain ⟨y, e⟩ := ih h.1
    --> y : ℕ → ℝ;  e : ∀ j < n, (dot n y) (T j) = x j
    have H (a g) : dot (n + 1) (fun i => if i ∈ range n then y i else a) g = dot n y g + a * g n := by
      simp +contextual only [dot_ap, sum_range_succ, if_true]; /-> ⊢ ∑ x ∈ range n, y x * g x + (if n ∈ range n then y n else a) * g n = ∑ x ∈ range n, y x * g x + a * g n -/ simp
    refine ⟨_, fun j hj => (H ((x n - dot n y (T n)) / T n n) _).trans ?_⟩
    --> j : ℕ;  hj : j < n + 1  ⊢ (dot n y) (T j) + (x n - (dot n y) (T n)) / T n n * T j n = x j
    rcases Nat.lt_succ_iff_lt_or_eq.1 hj with hj | hj <;> simp [h.2.2, e, hj, h.2.1.ne']

def Fits (r : ℕ → ℝ) (D : ℕ → ℕ → ℝ) : Prop := ∀ c < NA, (0 ≤ r (NA * NU + c) + ∑ u ∈ range NU, D c u ∧
  ∀ u < NU, 0 ≤ r (c * NU + u) + D c u) ∧ ∑ u ∈ range NU, D c u * (xx u - Xc c) = 0

def profit (s : ℕ) (G D : ℕ → ℕ → ℝ) : ℝ := ∑ c ∈ range NA, ∑ u ∈ range NU, D c u * G c u -
  (2.5 * ∑ c ∈ range NA, ∑ u ∈ range NU, D c u * ∑ d ∈ range NA, ∑ v ∈ range NU, D d v * N0 c u d v -
    5 * ∑ c ∈ range NA, ∑ k ∈ range (NE + NU), pen s c k * (∑ u ∈ range NU, D c u * PY s c k u) ^ 2)

def Shift (s : ℕ) (x : ℕ → ℝ) : Prop := 0 < cc s ∧ (∀ r < NY, 0 ≤ dot (NZ + 1) x (RT s r)) ∧
  ∀ D, Fits (dot (NZ + 1) x <| RT s ·) D → profit s (dot (NZ + 1) x <| GR s · ·) D ≤ cc s * room x

def State (E : Law) (s : ℕ) : Prop := ∃ x, Ell E s x ∧ Lin E s ∧ (s ≠ 0 → Shift (s - 1) x)

theorem centred (h : Facts) (hs : s < NN) {c} (hc : c < NA) (f : ℕ → ℝ) :
    ∑ u ∈ range NU, (f u - if u = pv c then (∑ v ∈ range NU, f v * (xx v - Xc c)) / (xx u - Xc c) else 0) * (xx u - Xc c) = 0 := by
  have H := (h.rows s hs).2 c hc
  --> H : pv c < NU ∧ 0 < |xx (pv c) - Xc c| ∧ 0 < am s c ∧ ∀ k < NE + NU, lb (s + 1) (fk2 c k) ≤ 0
  simp [sub_mul (f _), H.1, abs_pos.1 H.2.1]

theorem phases (h : Facts) (hs : s < NN) (b : Ball x) (f : pa s ≠ 0 → Shift (pa s - 1) x) (k : Known s x NG) (p) (hp : p ≤ PH + 1) :
    Known s x (NG + p * BL) := by
  induction p using Nat.strong_induction_on with | _ p ih => ?_
  --> ih : ∀ m < p, m ≤ PH + 1 → Known s x (NG + m * BL)
  obtain _ | p := p; /-> ih : ∀ m < 0, m ≤ PH + 1 → Known s x (NG + m * BL);  hp : 0 ≤ PH + 1  ⊢ Known s x (NG + 0 * BL) -/ · simpa
  --> ih : ∀ m < p + 1, m ≤ PH + 1 → Known s x (NG + m * BL);  hp : p + 1 ≤ PH + 1
  --> ⊢ Known s x (NG + (p + 1) * BL)
  replace ih (m) (_ : m ≤ p) := ih m (by omega) (by omega)
  --> ih : ∀ m ≤ p, Known s x (NG + m * BL)
  intro q hq
  --> q : ℕ;  hq : q < NG + (p + 1) * BL  ⊢ 0 ≤ (dot (NZ + 1) x) (fact s q) + curved q * room x
  refine (lt_or_ge ..).elim (ih p le_rfl q) fun e => ?_
  --> e : NG + p * BL ≤ q
  obtain ⟨r, rfl⟩ := exists_add_of_le e
  --> r : ℕ;  hq : NG + p * BL + r < NG + (p + 1) * BL;  e : NG + p * BL ≤ NG + p * BL + r
  --> ⊢ 0 ≤ (dot (NZ + 1) x) (fact s (NG + p * BL + r)) + curved (NG + p * BL + r) * room x
  have hr : r < BL := by linarith
  have ht : NG + (p * BL + r) < TOP := by grw [← add_assoc, TOP, ← hp]; /-> ⊢ NG + p * BL + r < NG + (p + 1) * BL -/ exact hq
  unfold fact curved block
  simp only [add_assoc, Nat.not_lt.2 (Nat.le_add_right ..), ht, if_true, if_false, Nat.add_sub_cancel_left, grid_div hr, Nat.mul_add_mod_of_lt hr]
  --> ⊢ 0 ≤ ((dot (NZ + 1) x) fun i => if pa s = 0 then 0 else if r < NY then RT (pa s - 1) r i - rl s p r * one i else if r - NY < Numerics.nd s p then (cost s p (r - NY) * one i - ∑ x ∈ range NA, ∑ x_1 ∈ range NU, DL s p (r - NY) x x_1 * GR (pa s - 1) x x_1 i) / cc (pa s - 1) else 0) + (if r < NY then 0 else 1) * room x
  have r0 : 0 ≤ room x := sub_nonneg.2 b.2
  have R (h0 : pa s ≠ 0) (m) (hm : m ≤ p) (r) (hr : r < NA * NU + NA) : rl s m r ≤ dot (NZ + 1) x (RT (pa s - 1) r) := by
    induction m with
    --> hm : 0 ≤ p  ⊢ rl s 0 r ≤ (dot (NZ + 1) x) (RT (pa s - 1) r)
    | zero => exact (f h0).2.1 r hr
    --> i : m ≤ p → rl s m r ≤ (dot (NZ + 1) x) (RT (pa s - 1) r);  hm : m + 1 ≤ p
    --> ⊢ rl s (m + 1) r ≤ (dot (NZ + 1) x) (RT (pa s - 1) r)
    | succ m i => exact (h.rls s hs m (by omega) r hr).elim (i (by omega)).trans' ((ih _ hm).low b _ ·)
  by_cases h0 : pa s = 0; /-> h0 : pa s = 0 -/ · simp [h0]; /-> ⊢ 0 ≤ if r < NY then 0 else room x -/ positivity
  --> h0 : ¬pa s = 0
  split_ifs with h1 h2
  --> h1 : r < NY  ⊢ 0 ≤ ((dot (NZ + 1) x) fun i => RT (pa s - 1) r i - rl s p r * one i) + 0 * room x
  · simpa [dot_one b.1] using R h0 p le_rfl r h1
  --> h1 : ¬r < NY;  h2 : r - NY < Numerics.nd s p  ⊢ 0 ≤ ((dot (NZ + 1) x) fun i => …) + 1 * room x
  · have := (f h0).2.2 (DL s p (r - NY)) fun c hc => have H := h.room s hs p hp _ h2 c hc
      ⟨⟨by beta_reduce; grw [← R h0 p le_rfl _ (by omega), H.1], fun u hu => by beta_reduce; grw [← R h0 p le_rfl _ (by linarith [grid_lt hc hu]), H.2 u hu]⟩, centred h hs hc _⟩
    --> this : profit (pa s - 1) (fun x1 x2 => (dot (NZ + 1) x) (GR (pa s - 1) x1 x2)) (DL s p (r - NY)) ≤ cc (pa s - 1) * room x
    have c0 := (f h0).1
    --> c0 : 0 < cc (pa s - 1)
    simp only [profit, cost, if_pos h2, div_eq_mul_inv, ms_mul', ms_sub] at this ⊢
    --> this : ∑ x_1 ∈ range NA, ∑ x_2 ∈ range NU, DL s p (r - NY) x_1 x_2 * (dot (NZ + 1) x) (GR (pa s - 1) x_1 x_2) - (2.5 * ∑ c ∈ range NA, ∑ u ∈ range NU, DL s p (r - NY) c u * ∑ d ∈ range NA, ∑ v ∈ range NU, DL s p (r - NY) d v * N0 c u d v - 5 * ∑ c ∈ range NA, ∑ k ∈ range (NE + NU), pen (pa s - 1) c k * (∑ u ∈ range NU, DL s p (r - NY) c u * PY (pa s - 1) c k u) ^ 2) ≤ cc (pa s - 1) * room x
    --> ⊢ (long)
    simp only [ms_sum, ms_mul, dot_one b.1]
    --> ⊢ 0 ≤ ((2.5 * ∑ c ∈ range NA, ∑ u ∈ range NU, DL s p (r - NY) c u * ∑ d ∈ range NA, ∑ v ∈ range NU, DL s p (r - NY) d v * N0 c u d v - 5 * ∑ c ∈ range NA, ∑ k ∈ range (NE + NU), pen (pa s - 1) c k * (∑ u ∈ range NU, DL s p (r - NY) c u * PY (pa s - 1) c k u) ^ 2) * 1 - ∑ x_1 ∈ range NA, ∑ x_2 ∈ range NU, DL s p (r - NY) x_1 x_2 * (dot (NZ + 1) x) (GR (pa s - 1) x_1 x_2)) * (cc (pa s - 1))⁻¹ + 1 * room x
    linear_combination (cc (pa s - 1))⁻¹ * this + room x * mul_inv_cancel₀ c0.ne'
  --> h1 : ¬r < NY;  h2 : ¬r - NY < Numerics.nd s p  ⊢ 0 ≤ ((dot (NZ + 1) x) fun i => 0) + 1 * room x
  · simpa

variable (h : Facts) (B : Bad E)
include h B

theorem start_ok {t} (ht : t < NT) :
    ‖term E t - ⟨val E (fre t), val E (fim t)⟩‖ ≤ eps t ∧ ∀ d < 12, pl 0 t d ≤ dx d * val E (fre t) + dy d * val E (fim t) := by
  have H (p : Fin NX × Fd) := h.start t ht _ p.1.2 _ p.2.2
  --> H : ∀ (p : Fin NX × Fd), start t (↑p.1) (↑p.2) (ev (fre t) ↑p.1 ↑p.2) (ev (fim t) ↑p.1 ↑p.2) = 0
  simp only [start, ite_eq_left_iff, one_ne_zero, imp_false, not_not, ← norm_mk] at H
  --> H : ∀ (p : Fin NX × Fd), ‖{ re := Fr (↑p.1) t * Er (↑p.2) t - Fi (↑p.1) t * Ei (↑p.2) t - ev (fre t) ↑p.1 ↑p.2, im := Fr (↑p.1) t * Ei (↑p.2) t + Fi (↑p.1) t * Er (↑p.2) t - ev (fim t) ↑p.1 ↑p.2 }‖ ≤ eps t ∧ ∀ d < 12, pl 0 t d ≤ dx d * ev (fre t) ↑p.1 ↑p.2 + dy d * ev (fim t) ↑p.1 ↑p.2
  refine ⟨?_, fun d hd => by simpa [val] using E.ge fun p => (H p).2 d hd⟩
  --> ⊢ ‖term E t - { re := val E (fre t), im := val E (fim t) }‖ ≤ eps t
  obtain ⟨c, c1, e⟩ := Complex.exists_norm_eq_mul_self (term E t - ⟨val E (fre t), val E (fim t)⟩)
  --> c : ℂ;  c1 : ‖c‖ = 1
  --> e : ↑‖term E t - { re := val E (fre t), im := val E (fim t) }‖ = c * (term E t - { re := val E (fre t), im := val E (fim t) })
  refine (congrArg Complex.re e).trans_le ?_
  --> ⊢ (c * (term E t - { re := val E (fre t), im := val E (fim t) })).re ≤ eps t
  simpa [term, cpx, val, Fx, Eu] using E.le fun p => (Complex.re_le_norm _).trans (norm_mul_le_of_le c1.le (H p).1)

theorem root_ok : (∃ x, Ell E 0 x) ∧ Lin E 0 := by
  have H (p : Fin NX × Fd) := h.ft _ p.1.2 _ p.2.2
  --> H : ∀ (p : Fin NX × Fd), ft 0 ↑p.1 ↑p.2 = 1 ∧ ∑ k ∈ range NZ, (ft (k + 1) ↑p.1 ↑p.2 / rad) ^ 2 ≤ 1
  refine ⟨⟨fun k => E fun p => ft k p.1 p.2 / if k = 0 then 1 else rad, ⟨by simp [H], (E.le (H · |>.2)).trans' ?_⟩, fun k hk => ?_⟩,
    fun g hg => ?_, fun t ht => (start_ok h B ht).2⟩
  --> ⊢ ∑ i ∈ range NZ, (fun k => E.ms fun p => ft k ↑p.1 ↑p.2 / if k = 0 then 1 else rad) (i + 1) ^ 2 ≤ E.ms fun x => ∑ k ∈ range NZ, (ft (k + 1) ↑x.1 ↑x.2 / rad) ^ 2
  · rw [ms_sum]; /-> ⊢ … ≤ ∑ i ∈ range NZ, E.ms fun x => (ft (i + 1) ↑x.1 ↑x.2 / rad) ^ 2 -/ exact sum_le_sum fun k _ => by simpa using E.cs (g := fun p => ft (k + 1) p.1 p.2 / rad) fun _ => one_pos
  --> k : ℕ;  hk : k ∈ range (NZ + 1)
  --> ⊢ (dot (NZ + 1) fun k => E.ms fun p => ft k ↑p.1 ↑p.2 / if k = 0 then 1 else rad) (LL 0 k) = E.ms fun p => ft k ↑p.1 ↑p.2
  · rw [funext (LL.eq_1 0 k)]; /-> ⊢ (… fun x => if 0 = 0 then if k = x then if k = 0 then 1 else rad else 0 else ∑ j ∈ range (NZ + 1), LL (min (ws (node (0 - 1))) (0 - 1)) k j * Tm (0 - 1) j x) = E.ms fun p => ft k ↑p.1 ↑p.2 -/ by_cases e : k = 0 <;> simp [dot, e, mem_range.1 hk, h.par.2.2.2.1.ne']
  --> g : ℕ;  hg : g < NG  ⊢ lb 0 g ≤ val E g
  have := E.mono fun p => h.lb0 g hg _ p.1.2 _ p.2.2
  --> this : (E.ms fun p => lb 0 g + if g = 0 then xx ↑p.2 else 0) ≤ E.ms fun p => ev g ↑p.1 ↑p.2 + cone (↑p.1) (↑p.2) (gam0 g ↑p.1)
  split_ifs at this <;> simp at this <;> linarith! [B.odd, B.cone (gam0 g)]

theorem lin_ok (hs : s < NN) (e : Ell E (pa s) x) (l : Lin E (pa s)) (f : pa s ≠ 0 → Shift (pa s - 1) x)
    (b : ∀ g < NG, bx (node s) g ≤ val E g) : Lin E (s + 1) ∧ ∀ r < NY, 0 ≤ dot (NZ + 1) x (row s r) := by
  have h0 (g) (hg : g < NG) : old s g ≤ val E g := by unfold old; split_ifs; /-> h✝ : lb (pa s) g < bx (node s) g  ⊢ bx (node s) g ≤ val E g -/ exacts [b g hg, l.1 g hg]
  have k : Known s x TOP := phases h hs e.1 f (fun q hq => by unfold fact; simp [curved, hq, e.fl, dot_one e.1.1, h0]) _ le_rfl
  have h1 (g hg) := (h.lbs s hs g hg).elim (h0 g hg).trans' (k.low e.1 (FL s g) · |>.trans_eq (e.fl g))
  --> h1 : ∀ g < NG, lb (s + 1) g ≤ val E g
  have k : Known s x (TOP + NG) := fun q hq => (em _).elim (k q) fun H => by
    --> q : ℕ;  hq : q < TOP + NG;  H : ¬q < TOP  ⊢ 0 ≤ (dot (NZ + 1) x) (fact s q) + curved q * room x
    unfold fact; /-> ⊢ 0 ≤ ((dot (NZ + 1) x) fun i => if q < NG then FL s q i - old s q * one i else if q < TOP then block s ((q - NG) / BL) ((q - NG) % BL) i else FL s (q - TOP) i - lb (s + 1) (q - TOP) * one i) + curved q * room x -/ simp [curved, H, show ¬q < NG by rw [TOP] at H; omega, e.fl, dot_one e.1.1, h1 (q - TOP) (by omega)]
  exact ⟨⟨h1, fun t ht d hd => (h.pls s hs t ht d hd).elim (l.2 t ht d hd).trans' fun H => by
    --> t : ℕ;  ht : t < NT;  d : ℕ;  hd : d < 12;  H : lowP s t d (pl (s + 1) t d) = 0
    --> ⊢ pl (s + 1) t d ≤ dx d * val E (fre t) + dy d * val E (fim t)
    simpa [e.fl] using k.low e.1 (fun i => dx d * FL s (fre t) i + dy d * FL s (fim t) i) H⟩, fun r hr => k.low e.1 _ ((h.rows s hs).1 r hr)⟩

theorem vert_ok (hs : s < NN) (l : Lin E (s + 1)) {a}
    (H : ∀ k < NC, a ≤ exp (0.4 * vv s k) * (1 + 0.4 * ∑ d ∈ range 21, qq d * (ZZ E s k d / zz s k d - 1))) :
    2.5 * a ≤ val E (NF + s) + ∑ t ∈ range NT, quad s t (val E (fre t) - cx s t) (val E (fim t) - cy s t) := by
  have w0 (k) (hk : k ∈ range NC) := (h.ker.1 s hs k (mem_range.1 hk)).2.1
  --> w0 : ∀ k ∈ range NC, 0 < ww s k
  have w1 := sum_pos w0 ⟨0, mem_range.2 h.ker.2⟩
  --> w1 : 0 < ∑ i ∈ range NC, ww s i
  have h1 := sum_le_sum fun k hk => mul_le_mul_of_nonneg_left (H k (mem_range.1 hk)) (div_pos (w0 k hk) w1).le
  --> h1 : ∑ i ∈ range NC, (ww s i / ∑ i ∈ range NC, ww s i) * a ≤ ∑ i ∈ range NC, (ww s i / ∑ i ∈ range NC, ww s i) * (rexp (0.4 * vv s i) * (1 + 0.4 * ∑ d ∈ range 21, qq d * (ZZ E s i d / zz s i d - 1)))
  rw [← sum_mul, ← sum_div, div_self w1.ne'] at h1
  --> h1 : 1 * a ≤ ∑ i ∈ range NC, (ww s i / ∑ i ∈ range NC, ww s i) * (rexp (0.4 * vv s i) * (1 + 0.4 * ∑ d ∈ range 21, qq d * (ZZ E s i d / zz s i d - 1)))
  have h2 := (range NT).sum_le_sum fun t ht => have ht := mem_range.1 ht; cell_le (start_ok h B ht).1 (l.2 t ht) (h.cells t ht s hs)
    (by have a := l.2 t ht 0; have b := l.2 t ht 6; simp [h.dir, abs_le, cx] at a b ⊢; constructor <;> linarith)
    (by have a := l.2 t ht 3; have b := l.2 t ht 9; simp [h.dir, abs_le, cy] at a b ⊢; constructor <;> linarith)
  --> h2 : ∑ i ∈ range NT, (∑ d ∈ range 21, { re := gr s i d, im := gi s i d } * term E i ^ d).re ≤ ∑ i ∈ range NT, quad s i (val E (fre i) - cx s i) (val E (fim i) - cy s i)
  have h3 := E.mono fun p => h.lin _ p.1.2 s hs _ p.2.2
  --> h3 : (E.ms fun p => c0 s + (∑ k ∈ range KB, (Fr (↑p.1) (k * NW) * Hr s (↑p.2) k - Fi (↑p.1) (k * NW) * Hi s (↑p.2) k) + Ha s ↑p.1)) ≤ E.ms fun p => ev (NF + s) ↑p.1 ↑p.2 + cone (↑p.1) (↑p.2) (gam s ↑p.1)
  simp only [lin_eq] at h3
  --> h3 : (E.ms fun p => c0 s + ∑ t ∈ range NT, (Fr (↑p.1) t * (lr s t * Er (↑p.2) t - li s t * Ei (↑p.2) t) - Fi (↑p.1) t * (lr s t * Ei (↑p.2) t + li s t * Er (↑p.2) t))) ≤ …
  grw [ms_add, ms_add, B.cone, Pr.const, ms_sum] at h3
  --> h3 : (c0 s + ∑ i ∈ range NT, E.ms fun p => Fr (↑p.1) i * (lr s i * Er (↑p.2) i - li s i * Ei (↑p.2) i) - Fi (↑p.1) i * (lr s i * Ei (↑p.2) i + li s i * Er (↑p.2) i)) ≤ (E.ms fun p => ev (NF + s) ↑p.1 ↑p.2) + 0
  have e (t) : (∑ d ∈ range 21, ⟨gr s t d, gi s t d⟩ * term E t ^ d).re = ∑ k ∈ range NC, ∑ d ∈ range 21,
      cw s k * qq d / zz s k d * (cf s k d t * term E t ^ d).re - E fun p => Fr p.1 t * (lr s t * Er p.2 t - li s t * Ei p.2 t) - Fi p.1 t * (lr s t * Ei p.2 t + li s t * Er p.2 t) := by
    have e (d) : ⟨gr s t d, gi s t d⟩ = ∑ k ∈ range NC, (cw s k * qq d / zz s k d) • cf s k d t - if d = 1 then ⟨lr s t, li s t⟩ else 0 := by
      split_ifs with h <;> simp [Complex.ext_iff, gr, gi, h, cf, co]
    simp only [e, sub_mul, sum_sub_distrib, sum_mul, smul_mul_assoc, Complex.sub_re, Complex.re_sum, Complex.smul_re]
    --> ⊢ ∑ x ∈ range 21, ∑ x_1 ∈ range NC, (cw s x_1 * qq x / zz s x_1 x) • (cf s x_1 x t * term E t ^ x).re - ∑ i ∈ range 21, ((if i = 1 then { re := lr s t, im := li s t } else 0) * term E t ^ i).re = …
    rw [sum_comm, ms_congr (g := fun p => (⟨lr s t, li s t⟩ * (Fx p.1 t * Eu p.2 t)).re) fun p => by simp [Fx, Eu]; /-> p : Fin NX × Fd  ⊢ … = lr s t * (Fr (↑p.1) t * Er (↑p.2) t - Fi (↑p.1) t * Ei (↑p.2) t) - li s t * (Fr (↑p.1) t * Ei (↑p.2) t + Fi (↑p.1) t * Er (↑p.2) t) -/ ring]
    --> ⊢ ∑ y ∈ range NC, ∑ x ∈ range 21, (cw s y * qq x / zz s y x) • (cf s y x t * term E t ^ x).re - … = … - E.ms fun p => ({ re := lr s t, im := li s t } * (Fx (↑p.1) t * Eu (↑p.2) t)).re
    congr 1; simp [← Complex.re_sum, -Complex.mul_re]; /-> ⊢ ({ re := lr s t, im := li s t } * term E t).re = … -/ simp [term, cpx]
  simp only [e, sum_sub_distrib, sum_comm (s := range NT), ← mul_sum, ← ZZ.eq_1] at h2
  --> h2 : (∑ x ∈ range NC, ∑ x_1 ∈ range 21, cw s x * qq x_1 / zz s x x_1 * ZZ E s x x_1 - ∑ x ∈ range NT, E.ms fun p => Fr (↑p.1) x * (lr s x * Er (↑p.2) x - li s x * Ei (↑p.2) x) - Fi (↑p.1) x * (lr s x * Ei (↑p.2) x + li s x * Er (↑p.2) x)) ≤ …
  have e (k) : cw s k * (1 + 0.4 * ∑ d ∈ range 21, qq d * (ZZ E s k d / zz s k d - 1)) =
      0.4 * (cw s k * (2.5 - ∑ d ∈ range 21, qq d) + ∑ d ∈ range 21, cw s k * qq d / zz s k d * ZZ E s k d) := by
    simp only [div_mul_eq_mul_div, mul_assoc, mul_div_assoc, ← mul_sum, mul_sub_one, sum_sub_distrib]; /-> ⊢ cw s k * (1 + 0.4 * (∑ x ∈ range 21, qq x * (ZZ E s k x / zz s k x) - ∑ x ∈ range 21, qq x)) = 0.4 * (cw s k * (2.5 - ∑ x ∈ range 21, qq x) + cw s k * ∑ i ∈ range 21, qq i * (ZZ E s k i / zz s k i)) -/ ring
  simp only [← mul_assoc (_ / _ : ℝ), ← cw.eq_1, e, ← mul_sum, sum_add_distrib, ← sum_mul] at h1
  --> h1 : 1 * a ≤ 0.4 * ((∑ i ∈ range NC, cw s i) * (2.5 - ∑ d ∈ range 21, qq d) + ∑ x ∈ range NC, ∑ d ∈ range 21, cw s x * qq d / zz s x d * ZZ E s x d)
  rw [val]; rw [c0] at h3; /-> h3 : ((∑ c ∈ range NC, cw s c) * (2.5 - ∑ d ∈ range 21, qq d) + …) ≤ …  ⊢ 2.5 * a ≤ (E.ms fun p => ev (NF + s) ↑p.1 ↑p.2) + … -/ linarith

theorem quad_ok (hs : s < NN) (e : Ell E (pa s) x) (l : Lin E (s + 1)) {D} (hD : Fits (dot (NZ + 1) x <| row s ·) D) :
    profit s (dot (NZ + 1) x <| QG s · ·) D ≤ dot (NZ + 1) x (dot (NZ + 1) x <| QQ s ·) := by
  obtain ⟨r, hr⟩ : ∃ r : ℕ → ℕ → ℝ, ∀ c u, dot (NZ + 1) x (RR s c u) = r c u := ⟨_, fun _ _ => rfl⟩
  let b (c u) := r c u + D c u
  have R (c hc) := ((h.rows s hs).2 c hc).2.2
  --> R : ∀ c < NA, 0 < am s c ∧ ∀ k < NE + NU, lb (s + 1) (fk2 c k) ≤ 0
  unfold row RS at hD
  --> hD : Fits (fun x_1 => (dot (NZ + 1) x) fun i => if x_1 < NA * NU then RR s (x_1 / NU) (x_1 % NU) i else ∑ u ∈ range NU, RR s (x_1 - NA * NU) u i - am s (x_1 - NA * NU) * one i) D
  have a1 (c) (hc : c < NA) : am s c ≤ dot NU (b c) 1 := by
    have := (hD c hc).1.1
    --> this : 0 ≤ (fun x_1 => (dot (NZ + 1) x) fun i => if x_1 < NA * NU then RR s (x_1 / NU) (x_1 % NU) i else ∑ u ∈ range NU, RR s (x_1 - NA * NU) u i - am s (x_1 - NA * NU) * one i) (NA * NU + c) + ∑ u ∈ range NU, D c u
    simp [dot_ap NU, b, hr, dot_one e.1.1, sum_add_distrib] at this ⊢; /-> this : 0 ≤ ∑ x ∈ range NU, r c x - am s c + ∑ u ∈ range NU, D c u  ⊢ am s c ≤ ∑ x ∈ range NU, r c x + ∑ x ∈ range NU, D c x -/ linarith
  have h1 := vert_ok h B hs l (B.lose b (fun c hc => ⟨fun u hu => by
    --> c : ℕ;  hc : c < NA;  u : ℕ;  hu : u < NU  ⊢ 0 ≤ b c u
    simpa [grid_lt hc hu, grid_div hu, Nat.mod_eq_of_lt hu, hr] using (hD c hc).1.2 u hu, (R c hc).1.trans_le (a1 c hc), by
    --> c : ℕ;  hc : c < NA  ⊢ ((dot NU (b c)) fun x => xx x - Xc c) = 0
    have e (i) : ∑ u ∈ range NU, RR s c u i * (xx u - Xc c) = 0 := centred h hs hc (R0 s c · i)
    simp only [dot_ap NU, b, add_mul, sum_add_distrib, (hD c hc).2, ← hr, ← ms_mul', ← ms_sum, e, ms_zero, add_zero]⟩) s hs)
  --> h1 : 2.5 * (2 * ∑ c ∈ range NA, kap E c (dot NU (b c)) - ∑ c ∈ range NA, ∑ u ∈ range NU, b c u * ∑ d ∈ range NA, ∑ v ∈ range NU, b d v * N0 c u d v) ≤ val E (NF + s) + ∑ t ∈ range NT, quad s t (val E (fre t) - cx s t) (val E (fim t) - cy s t)
  grw [← (range NA).sum_le_sum (g := fun c => kap E c _) fun c hc => show
      dot NU (b c) 1 * dot (NZ + 1) x (Q0 s c) + ∑ j ∈ range (NE + NU), ((val E (fk1 c j) + 2 * y0 s c j / 1073741824 * val E (fk2 c j)) *
        dot NU (b c) (PY s c j) + pen s c j * dot NU (b c) (PY s c j) ^ 2) ≤ _ by
    rw [mem_range] at hc
    --> hc : c < NA
    have k (j) : dot NU (b c) (Ps c j) = dot NU (b c) (PY s c j) + dot NU (b c) 1 * y0 s c j := by simp [dot_ap, PY, mul_sub, sum_mul]
    unfold Q0; simp only [kap, pen, k, ms_add, ms_sum, ms_mul, ms_mul', e.fl]
    rw [mul_add, add_assoc, mul_sum, ← sum_add_distrib]; gcongr 2 with j hj
    --> j : ℕ;  hj : j ∈ range (NE + NU)
    --> ⊢ (dot NU (b c)) 1 * ((val E (fk1 c j) + y0 s c j / 1073741824 * val E (fk2 c j)) * y0 s c j) + (… + lb (s + 1) (fk2 c j) / 1073741824 / am s c * (dot NU (b c)) (PY s c j) ^ 2) ≤ (val E (fk1 c j) + val E (fk2 c j) / 1073741824 / (dot NU (b c)) 1 * ((dot NU (b c)) (PY s c j) + (dot NU (b c)) 1 * y0 s c j)) * ((dot NU (b c)) (PY s c j) + (dot NU (b c)) 1 * y0 s c j)
    have h0 := (R c hc).1; have := h0.trans_le (a1 c hc)
    --> h0 : 0 < am s c;  this : 0 < (dot NU (b c)) 1
    grw [show lb (s + 1) (fk2 c j) / 1073741824 / am s c ≤ val E (fk2 c j) / 1073741824 / dot NU (b c) 1 by
      grw [← l.1 (fk2 c j) (mod_ng _)]
      --> ⊢ lb (s + 1) (fk2 c j) / 1073741824 / am s c ≤ lb (s + 1) (fk2 c j) / 1073741824 / (dot NU (b c)) 1
      exact mul_le_mul_of_nonpos_left (inv_anti₀ h0 (a1 c hc)) (by linarith [(R c hc).2 j (mem_range.1 hj)])]
    --> ⊢ … + (… + … * (dot NU (b c)) (PY s c j) ^ 2) ≤ (val E (fk1 c j) + val E (fk2 c j) / 1073741824 / (dot NU (b c)) 1 * …) * …
    field_simp; linarith only] at h1
  --> h1 : 2.5 * (2 * ∑ i ∈ range NA, ((dot NU (b i)) 1 * (dot (NZ + 1) x) (Q0 s i) + ∑ j ∈ range (NE + NU), ((val E (fk1 i j) + 2 * y0 s i j / 1073741824 * val E (fk2 i j)) * (dot NU (b i)) (PY s i j) + pen s i j * (dot NU (b i)) (PY s i j) ^ 2)) - …) ≤ …
  have sw (c) (f g : ℕ → ℝ) : ∑ u ∈ range NU, f u * ∑ j ∈ range (NE + NU), g j * PY s c j u = ∑ j ∈ range (NE + NU), g j * ∑ u ∈ range NU, f u * PY s c j u := by
    simp only [mul_sum, mul_left_comm]; /-> ⊢ ∑ x ∈ range NU, ∑ i ∈ range (NE + NU), f x * (g i * PY s c i x) = ∑ x ∈ range (NE + NU), ∑ x_1 ∈ range NU, f x_1 * (g x * PY s c x x_1) -/ exact sum_comm
  obtain ⟨f, hf⟩ : ∃ f : ℕ → ℕ → ℝ, ∀ c j, val E (fk1 c j) + 2 * y0 s c j / 1073741824 * val E (fk2 c j) = f c j := ⟨_, fun _ _ => rfl⟩
  have h2 (p k) : 0 ≤ dot (NZ + 1) x (GG s · p k) := by
    have h (g) : 0 ≤ dot (NZ + 1) x (gen s g ·) := by simp [gen, e.fl, dot_one e.1.1, l.1 _ (mod_ng g)]
    unfold GG; split_ifs
    --> h✝ : k = 0  ⊢ 0 ≤ (dot (NZ + 1) x) fun x => gen s (lead s p) x
    exacts [h _, by simpa using sum_nonneg' fun _ => mul_nonneg (sq_nonneg _) (h _)]
  have h2 := (range (np s)).sum_nonneg' fun p => mul_nonneg (h2 p 0) (h2 p 1)
  --> h2 : 0 ≤ ∑ i ∈ range (np s), ((dot (NZ + 1) x) fun x => GG s x i 0) * (dot (NZ + 1) x) fun x => GG s x i 1
  unfold profit QQ QE QG QR QY YY; simp only [ms_add, ms_sub, ms_mul, ms_mul', e.form]
  simp only [ms_add, ms_sub, ms_mul, ms_mul', ms_sum, e.fl, dot_one e.1.1, dot_jj e.1.1, QA, QB, ZA, ZB, mul_one, quad, b, hr, hf, dot_ap NU, Pi.one_apply] at h1 ⊢
  simp only [mul_add, add_mul, mul_sub, sq, sum_add_distrib, sum_sub_distrib, mul_left_comm _ (5 : ℝ), mul_left_comm _ (2.5 : ℝ), ← mul_sum, ← sum_mul,
    sw, ← mul_assoc (pen ..), fun c j => mul_right_comm (pen s c j) (∑ u ∈ range NU, D c u * PY s c j u)] at h1 ⊢
  have := @sum_comm _ _ _ _ (range NA ×ˢ range NU) (range NA ×ˢ range NU) fun p q => r p.1 p.2 * (D q.1 q.2 * N0 p.1 p.2 q.1 q.2)
  --> this : ∑ x ∈ range NA ×ˢ range NU, ∑ y ∈ range NA ×ˢ range NU, r x.1 x.2 * (D y.1 y.2 * N0 x.1 x.2 y.1 y.2) = ∑ y ∈ range NA ×ˢ range NU, ∑ x ∈ range NA ×ˢ range NU, r x.1 x.2 * (D y.1 y.2 * N0 x.1 x.2 y.1 y.2)
  --> ⊢ (long)
  conv_rhs at this => simp only [mul_left_comm (r ..)]
  --> this : … = ∑ x ∈ range NA ×ˢ range NU, ∑ x_1 ∈ range NA ×ˢ range NU, D x.1 x.2 * (r x_1.1 x_1.2 * N0 x_1.1 x_1.2 x.1 x.2)
  --> ⊢ (long)
  simp only [sum_product, ← mul_sum] at this
  --> this : ∑ x ∈ range NA, ∑ x_1 ∈ range NU, r x x_1 * ∑ x_2 ∈ range NA, ∑ x_3 ∈ range NU, D x_2 x_3 * N0 x x_1 x_2 x_3 = ∑ x ∈ range NA, ∑ x_1 ∈ range NU, D x x_1 * ∑ x_2 ∈ range NA, ∑ x_3 ∈ range NU, r x_2 x_3 * N0 x_2 x_3 x x_1
  --> ⊢ (long)
  linear_combination 2.5 * this + h1 + h2 + |mJ s| * (id (sub_nonneg.2 e.1.2) : 0 ≤ room x)

theorem ell_ok (hs : s < NN) (e : Ell E (pa s) x) (l : Lin E (s + 1)) (R : ∀ r < NA * NU + NA, 0 ≤ dot (NZ + 1) x (row s r)) :
    cc s ≠ 0 ∧ State E (s + 1) := by
  obtain ⟨c0, hT, H⟩ := h.ell s hs
  --> c0 : 0 ≤ cc s;  hT : ∀ i < NZ + 1, Tm s 0 i = one i ∧ 0 < Tm s i i ∧ ∀ j < i, Tm s j i = 0
  --> H : psd (NZ + 1) fun i j => cc s * JJ i j - 1e-20 * one i * one j - ∑ k ∈ range (NZ + 1), Tm s k i * QT s k j
  obtain ⟨y, hy⟩ := tri _ x _ fun i hi => (hT i hi).2
  --> y : ℕ → ℝ;  hy : ∀ j < NZ + 1, (dot (NZ + 1) y) (Tm s j) = x j
  have y0 : y 0 = 1 := by rw [← e.1.1, ← hy 0 (by simp), dot_ap, sum_congr rfl fun i hi => congrArg (y i * ·) (hT i (mem_range.1 hi)).1]; /-> ⊢ y 0 = ∑ i ∈ range (NZ + 1), y i * one i -/ simp [Numerics.one]
  have ex (g) : dot (NZ + 1) y (fun i => ∑ k ∈ range (NZ + 1), Tm s k i * g k) = dot (NZ + 1) x g := by
    rw [ms_sum, dot_ap _ x]; /-> ⊢ (∑ i ∈ range (NZ + 1), (dot (NZ + 1) y) fun i_1 => Tm s i i_1 * g i) = ∑ i ∈ range (NZ + 1), x i * g i -/ exact sum_congr rfl fun k hk => by rw [ms_mul', hy k (mem_range.1 hk)]
  have h1 : 0 ≤ dot (NZ + 1) y fun i => dot (NZ + 1) y fun j => cc s * JJ i j - 1e-20 * one i * one j - ∑ k ∈ range (NZ + 1), Tm s k i * QT s k j :=
    (H y).trans_eq (by simp only [dot_ap, mul_sum]; congr! 2; /-> a✝¹ : x✝¹ ∈ range (NZ + 1);  a✝ : x✝ ∈ range (NZ + 1)  ⊢ y x✝¹ * (cc s * JJ x✝¹ x✝ - 1e-20 * one x✝¹ * one x✝ - ∑ k ∈ range (NZ + 1), Tm s k x✝¹ * QT s k x✝) * y x✝ = y x✝¹ * (y x✝ * (cc s * JJ x✝¹ x✝ - 1e-20 * one x✝¹ * one x✝ - ∑ k ∈ range (NZ + 1), Tm s k x✝¹ * QT s k x✝)) -/ ring)
  have h2 (i) : dot (NZ + 1) y (fun j => ∑ k ∈ range (NZ + 1), Tm s k i * QT s k j) = ∑ k ∈ range (NZ + 1), Tm s k i * dot (NZ + 1) x (QQ s k) := by
    rw [ms_sum]; /-> ⊢ (∑ i_1 ∈ range (NZ + 1), (dot (NZ + 1) y) fun j => Tm s i_1 i * QT s i_1 j) = … -/ simp only [ms_mul, QT, ex]
  simp only [ms_sub, h2, ex, ms_mul, ms_mul', dot_jj y0, dot_one y0] at h1
  --> h1 : 0 ≤ cc s * room y - 1e-20 * 1 * 1 - (dot (NZ + 1) x) fun k => (dot (NZ + 1) x) (QQ s k)
  have q := quad_ok h B hs e l (D := 0) fun c hc => by
    --> c : ℕ;  hc : c < NA
    --> ⊢ (0 ≤ (fun x_1 => (dot (NZ + 1) x) (row s x_1)) (NA * NU + c) + ∑ u ∈ range NU, 0 c u ∧ ∀ u < NU, 0 ≤ (fun x_1 => (dot (NZ + 1) x) (row s x_1)) (c * NU + u) + 0 c u) ∧ ∑ u ∈ range NU, 0 c u * (xx u - Xc c) = 0
    simpa using ⟨R _ (by omega), fun u hu => R _ (by linarith [grid_lt hc hu])⟩
  --> q : profit s (fun x1 x2 => (dot (NZ + 1) x) (QG s x1 x2)) 0 ≤ (dot (NZ + 1) x) fun x_1 => (dot (NZ + 1) x) (QQ s x_1)
  simp [profit] at q
  --> q : 0 ≤ (dot (NZ + 1) x) fun x_1 => (dot (NZ + 1) x) (QQ s x_1)
  have c1 : cc s ≠ 0 := fun e => by rw [e] at h1; /-> h1 : 0 ≤ 0 * room y - 1e-20 * 1 * 1 - (dot (NZ + 1) x) fun k => (dot (NZ + 1) x) (QQ s k);  e : cc s = 0  ⊢ False -/ linarith
  refine ⟨c1, y, ⟨⟨y0, by rw [room] at h1; nlinarith⟩, fun k hk => ?_⟩, l, fun _ => ⟨c0.lt_of_ne' c1, ?_⟩⟩
  --> k : ℕ;  hk : k ∈ range (NZ + 1)  ⊢ (dot (NZ + 1) y) (LL (s + 1) k) = E.ms fun p => ft k ↑p.1 ↑p.2
  · rw [← e.2 k hk, ← ex]
    --> ⊢ (dot (NZ + 1) y) (LL (s + 1) k) = (dot (NZ + 1) y) fun i => ∑ k_1 ∈ range (NZ + 1), Tm s k_1 i * LL (pa s) k k_1
    exact ms_congr fun i => by rw [LL]; /-> i : ℕ  ⊢ (if s + 1 = 0 then if k = i then if k = 0 then 1 else rad else 0 else ∑ j ∈ range (NZ + 1), LL (min (ws (node (s + 1 - 1))) (s + 1 - 1)) k j * Tm (s + 1 - 1) j i) = … -/ simp [pa, mul_comm]
  --> x✝ : s + 1 ≠ 0
  --> ⊢ (∀ r < NY, 0 ≤ (dot (NZ + 1) y) (RT (s + 1 - 1) r)) ∧ ∀ (D : ℕ → ℕ → ℝ), Fits (fun x => (dot (NZ + 1) y) (RT (s + 1 - 1) x)) D → profit (s + 1 - 1) (fun x1 x2 => (dot (NZ + 1) y) (GR (s + 1 - 1) x1 x2)) D ≤ cc (s + 1 - 1) * room y
  unfold RT GR; simp only [Nat.add_sub_cancel, ex]
  --> ⊢ (∀ r < NY, 0 ≤ (dot (NZ + 1) x) (row s r)) ∧ ∀ (D : ℕ → ℕ → ℝ), Fits (fun x_1 => (dot (NZ + 1) x) (row s x_1)) D → profit s (fun x1 x2 => (dot (NZ + 1) x) (QG s x1 x2)) D ≤ cc s * room y
  exact ⟨R, fun D hD => by linarith [quad_ok h B hs e l hD]⟩

theorem tree_ok {r} (hr : r < NR) (e : State E (ws r)) (b : ∀ g < NG, bx r g ≤ val E g) : False := by
  have go {k s f} (H : child r k s f = 0) (e : State E s) (hf : f < NG → bx (kid r k) f ≤ val E f) : False := by
    simp only [child, ite_eq_left_iff, one_ne_zero, imp_false, not_not] at H
    --> H : r < kid r k ∧ kid r k < NR ∧ ws (kid r k) = s ∧ ∀ g < NG, g = f ∨ bx (kid r k) g ≤ bx r g
    obtain ⟨h1, h2, h3, H⟩ := H
    --> h1 : r < kid r k;  h2 : kid r k < NR;  h3 : ws (kid r k) = s
    --> H : ∀ g < NG, g = f ∨ bx (kid r k) g ≤ bx r g
    exact tree_ok h2 (h3 ▸ e) fun g hg => (H g hg).elim (fun e => e ▸ hf (e ▸ hg)) (b g hg).trans'
  have H := h.tree r hr
  --> H : if op r < NN then node (op r) = r ∧ pa (op r) = ws r ∧ (cc (op r) = 0 ∨ child r 0 (op r + 1) NG = 0) else child r 0 (ws r) (op r - NN) = 0 ∧ child r 1 (ws r) (op r - NN + 1) = 0 ∧ bx (kid r 0) (op r - NN) + bx (kid r 1) (op r - NN + 1) ≤ 0 ∧ ∀ k < NZ + 1, FF (op r - NN + 1) k = -FF (op r - NN) k
  split_ifs at H with hs
  --> hs : op r < NN
  --> H : node (op r) = r ∧ pa (op r) = ws r ∧ (cc (op r) = 0 ∨ child r 0 (op r + 1) NG = 0)
  · obtain ⟨h1, h2, H⟩ := H
    --> h1 : node (op r) = r;  h2 : pa (op r) = ws r;  H : cc (op r) = 0 ∨ child r 0 (op r + 1) NG = 0
    obtain ⟨x, e, l, f⟩ := h2 ▸ e
    --> x : ℕ → ℝ;  e : Ell E (pa (op r)) x;  l : Lin E (pa (op r))
    --> f : pa (op r) ≠ 0 → Shift (pa (op r) - 1) x
    obtain ⟨c0, e⟩ := (lin_ok h B hs e l f (by rwa [h1])).elim (ell_ok h B hs e)
    --> c0 : cc (op r) ≠ 0;  e : State E (op r + 1)
    exact go (H.resolve_left c0) e (by simp)
  --> hs : ¬op r < NN
  --> H : child r 0 (ws r) (op r - NN) = 0 ∧ child r 1 (ws r) (op r - NN + 1) = 0 ∧ bx (kid r 0) (op r - NN) + bx (kid r 1) (op r - NN + 1) ≤ 0 ∧ ∀ k < NZ + 1, FF (op r - NN + 1) k = -FF (op r - NN) k
  obtain ⟨h1, h2, h3, H⟩ := H
  --> h1 : child r 0 (ws r) (op r - NN) = 0;  h2 : child r 1 (ws r) (op r - NN + 1) = 0
  --> h3 : bx (kid r 0) (op r - NN) + bx (kid r 1) (op r - NN + 1) ≤ 0
  --> H : ∀ k < NZ + 1, FF (op r - NN + 1) k = -FF (op r - NN) k
  have : val E (op r - NN + 1) = -val E (op r - NN) := by simp [val, ev_eq, fc, sum_range, H _ (Fin.is_lt _)]
  rcases le_total (bx (kid r 0) (op r - NN)) (val E (op r - NN)) with h | h
  --> h : bx (kid r 0) (op r - NN) ≤ val E (op r - NN)
  exacts [go h1 e fun _ => h, go h2 e fun _ => by linarith]
termination_by NR - r

omit B in
theorem final {L : ℝ} : 0 < L → L < goal → Lower L := game h fun _ B =>
  have ⟨⟨x, e⟩, l⟩ := root_ok h B
  have ⟨h1, h2, h3⟩ := h.root
  tree_ok h B h1 (h2.symm ▸ ⟨x, e, l, by simp⟩) fun g hg => (h3 g hg).trans (l.1 g hg)

end
end L

end

section -- L.Main


theorem main : Facts → Lower (0.435944) :=
  fun h => L.final h (by norm_num) h.goal

end
```

## Numerical facts for the upper bound

The proof assumes some finite numerical facts, as the proposition `Facts`, with their definitions in the namespace `Numerics`. They were checked in ball arithmetic by a generated program, which isn't shown.

Some assertions are random. `Passes d` says that those hold for a draw `d` of independent uniform numbers, whose law is `Chance.law`. Of them, `Facts` says only that they hold with probability above 10⁻⁹.

## Proof for the upper bound

What is the same as in the lower bound's proof, or nearly so, is left out.

```lean
section -- U.Op


/-! Adding a random constraint to an energy landscape. -/
namespace U
open Finset
open scoped BigOperators
noncomputable section

variable {α ι κ : Type} [Fintype ι] [Fintype κ]

def T (c : ι → α → ℕ) : Module.End ℝ ((α → ℕ) → ℝ) where
  toFun F H := 𝔼 i, F (H + c i)
  map_add' F G := by ext H; /-> H : α → ℕ  ⊢ 𝔼 i, (F + G) (H + c i) = ((fun H => 𝔼 i, F (H + c i)) + fun H => 𝔼 i, G (H + c i)) H -/ simp [expect_add_distrib]
  map_smul' a F := by ext H; /-> H : α → ℕ  ⊢ 𝔼 i, (a • F) (H + c i) = ((RingHom.id ℝ) a • fun H => 𝔼 i, F (H + c i)) H -/ simp [mul_expect]

theorem T_apply (c : ι → α → ℕ) (F : (α → ℕ) → ℝ) (H) : T c F H = 𝔼 i, F (H + c i) := rfl

theorem T_comm (c : ι → α → ℕ) (c' : κ → α → ℕ) : Commute (T c) (T c') := by
  apply LinearMap.ext; intro F; ext H
  --> F : (α → ℕ) → ℝ;  H : α → ℕ  ⊢ (T c * T c') F H = (T c' * T c) F H
  simp only [Module.End.mul_apply, T_apply]
  --> ⊢ 𝔼 i, 𝔼 i_1, F (H + c i + c' i_1) = 𝔼 i, 𝔼 i_1, F (H + c' i + c i_1)
  rw [expect_comm]; /-> ⊢ 𝔼 j, 𝔼 i, F (H + c i + c' j) = 𝔼 i, 𝔼 i_1, F (H + c' i + c i_1) -/ simp only [add_right_comm]

theorem T_succ (c : ι → α → ℕ) (m : ℕ) (F : (α → ℕ) → ℝ) (H) :
    (T c ^ (m + 1)) F H = 𝔼 i, (T c ^ m) F (H + c i) := by
  rw [pow_succ']; /-> ⊢ (T c * T c ^ m) F H = 𝔼 i, (T c ^ m) F (H + c i) -/ rfl

theorem T_pow (c : ι → α → ℕ) (m : ℕ) (F : (α → ℕ) → ℝ) (H) :
    (T c ^ m) F H = 𝔼 G : Fin m → ι, F (H + ∑ e, c (G e)) := by
  induction m generalizing H with
  --> ⊢ (T c ^ 0) F H = 𝔼 G, F (H + ∑ e, c (G e))
  | zero => simp
  | succ m ih =>
    --> ih : ∀ (H : α → ℕ), (T c ^ m) F H = 𝔼 G, F (H + ∑ e, c (G e))
    --> ⊢ (T c ^ (m + 1)) F H = 𝔼 G, F (H + ∑ e, c (G e))
    rw [T_succ]; simp only [ih]
    --> ⊢ 𝔼 i, 𝔼 G, F (H + c i + ∑ e, c (G e)) = 𝔼 G, F (H + ∑ e, c (G e))
    rw [← expect_product', univ_product_univ]
    --> ⊢ 𝔼 i, F (H + c i.1 + ∑ e, c (i.2 e)) = 𝔼 G, F (H + ∑ e, c (G e))
    refine Fintype.expect_equiv (Fin.consEquiv fun _ => ι) _ _ fun x => ?_
    --> x : ι × (Fin m → ι)
    --> ⊢ F (H + c x.1 + ∑ e, c (x.2 e)) = F (H + ∑ e, c ((Fin.consEquiv fun x => ι) x e))
    simp [Fin.sum_univ_succ, add_assoc]

theorem T_mono [Nonempty ι] (c : ι → α → ℕ) (m : ℕ) {F G : (α → ℕ) → ℝ} {H H'} {ε : ℝ}
    (h : ∀ X, F (H + X) ≤ G (H' + X) + ε) : (T c ^ m) F H ≤ (T c ^ m) G H' + ε := by
  rw [T_pow, T_pow, ← Fintype.expect_const (ι := Fin m → ι) ε, ← expect_add_distrib]
  --> ⊢ 𝔼 G, F (H + ∑ e, c (G e)) ≤ 𝔼 i, (G (H' + ∑ e, c (i e)) + ε)
  exact expect_le_expect fun _ _ => h _

theorem T_interp [Nonempty ι] [Nonempty κ] (c : ι → α → ℕ) (c' : κ → α → ℕ) {F : (α → ℕ) → ℝ} {ε : ℝ}
    (h : ∀ H, T c F H ≤ T c' F H + ε) (m : ℕ) (H) : (T c ^ m) F H ≤ (T c' ^ m) F H + m * ε := by
  induction m generalizing H with
  --> ⊢ (T c ^ 0) F H ≤ (T c' ^ 0) F H + ↑0 * ε
  | zero => simp
  | succ m ih =>
    --> ih : ∀ (H : α → ℕ), (T c ^ m) F H ≤ (T c' ^ m) F H + ↑m * ε
    --> ⊢ (T c ^ (m + 1)) F H ≤ (T c' ^ (m + 1)) F H + ↑(m + 1) * ε
    have h1 := T_mono c 1 (H := H) (H' := H) fun X => ih _
    --> h1 : (T c ^ 1) ((T c ^ m) F) H ≤ (T c ^ 1) ((T c' ^ m) F) H + ↑m * ε
    have h2 := T_mono c' m (H := H) (H' := H) fun X => h _
    --> h2 : (T c' ^ m) ((T c) F) H ≤ (T c' ^ m) ((T c') F) H + ε
    simp only [← Module.End.mul_apply, pow_one] at h1 h2
    --> h2 : (T c' ^ m * T c) F H ≤ (T c' ^ m * T c') F H + ε
    --> h1 : (T c * T c ^ m) F H ≤ (T c * T c' ^ m) F H + ↑m * ε
    rw [← pow_succ', ((T_comm c c').pow_right m).eq] at h1
    --> h1 : (T c ^ (m + 1)) F H ≤ (T c' ^ m * T c) F H + ↑m * ε
    rw [← pow_succ] at h2
    --> h2 : (T c' ^ m * T c) F H ≤ (T c' ^ (m + 1)) F H + ε
    push_cast; /-> ⊢ (T c ^ (m + 1)) F H ≤ (T c' ^ (m + 1)) F H + (↑m + 1) * ε -/ linarith

def gs (H : α → ℕ) : ℕ := ⨅ σ, H σ

def gsr (H : α → ℕ) : ℝ := gs H

theorem gs_le (H : α → ℕ) (σ : α) : gs H ≤ H σ := ciInf_le' _ _

theorem gs_eq [Nonempty α] (H : α → ℕ) : ∃ σ, H σ = gs H := ciInf_mem H

theorem gs_mono [Nonempty α] (H c : α → ℕ) : gs H ≤ gs (H + c) := by
  obtain ⟨σ, h⟩ := gs_eq (H + c)
  --> σ : α;  h : (H + c) σ = gs (H + c)
  have := gs_le H σ
  --> this : gs H ≤ H σ
  simp at h; /-> h : H σ + c σ = gs (H + c) -/ omega

open Classical in
theorem gs_add [Nonempty α] (H : α → ℕ) (c : α → Bool) :
    gs (H + fun σ => (c σ).toNat) = gs H + if ∀ σ : {σ // H σ = gs H}, c σ then 1 else 0 := by
  obtain ⟨σ, h⟩ := gs_eq (H + fun σ => (c σ).toNat)
  --> σ : α;  h : (H + fun σ => (c σ).toNat) σ = gs (H + fun σ => (c σ).toNat)
  obtain ⟨τ, h'⟩ := gs_eq H
  --> τ : α;  h' : H τ = gs H
  have h1 := gs_le H σ
  --> h1 : gs H ≤ H σ
  have h2 := gs_le (H + fun σ => (c σ).toNat)
  --> h2 : ∀ (σ : α), gs (H + fun σ => (c σ).toNat) ≤ (H + fun σ => (c σ).toNat) σ
  simp only [Pi.add_apply] at h h2
  --> h : H σ + (c σ).toNat = gs (H + fun σ => (c σ).toNat)
  --> h2 : ∀ (σ : α), gs (H + fun σ => (c σ).toNat) ≤ H σ + (c σ).toNat
  split_ifs with hc
  --> hc : ∀ (σ : { σ // H σ = gs H }), c ↑σ = true  ⊢ gs (H + fun σ => (c σ).toNat) = gs H + 1
  · have h3 := h2 τ
    --> h3 : gs (H + fun σ => (c σ).toNat) ≤ H τ + (c τ).toNat
    have := Bool.toNat_le (c τ)
    --> this : (c τ).toNat ≤ 1
    by_cases e : H σ = gs H
    --> e : H σ = gs H
    · rw [hc ⟨σ, e⟩] at h; simp at h; /-> h : H σ + 1 = gs (H + fun σ => (c σ).toNat) -/ omega
    --> e : ¬H σ = gs H
    · omega
  --> hc : ¬∀ (σ : { σ // H σ = gs H }), c ↑σ = true  ⊢ gs (H + fun σ => (c σ).toNat) = gs H + 0
  · obtain ⟨⟨ρ, e⟩, hρ⟩ := not_forall.1 hc
    --> ρ : α;  e : H ρ = gs H;  hρ : ¬c ↑⟨ρ, e⟩ = true
    have h3 := h2 ρ
    --> h3 : gs (H + fun σ => (c σ).toNat) ≤ H ρ + (c ρ).toNat
    simp at hρ; simp [hρ] at h3; /-> hρ : c ρ = false;  h3 : gs (H + fun σ => (c σ).toNat) ≤ H ρ -/ omega

/-- A signed edge. -/
def sg {V : Type} (x : V × V × Bool) (σ : V → Bool) : ℕ := (σ x.1 ^^ σ x.2.1 ^^ x.2.2).toNat

theorem psd {B W X : Type} [Fintype B] [Nonempty B] [Fintype W] [Fintype X] [DecidableEq X]
    (x : B → W → X) (ng : X → X) (hn : Function.Involutive ng) :
    𝔼 b, 𝔼 u, 𝔼 b', 𝔼 v, (if x b u = ng (x b' v) then 1 else 0 : ℝ) ≤
      𝔼 b, 𝔼 u, 𝔼 v, ((if x b u = x b v then 1 else 0) + (if x b u = ng (x b v) then 1 else 0) : ℝ) / 2 := by
  set μ : B → X → ℝ := fun b y => 𝔼 u, if x b u = y then 1 else 0
  have key (b b') (g : X → X) (hg : Function.Involutive g) :
      𝔼 u, 𝔼 v, (if x b u = g (x b' v) then 1 else 0 : ℝ) = ∑ y, μ b y * μ b' (g y) := by
    simp only [μ, expect_mul, ← expect_sum_comm]
    --> ⊢ … = 𝔼 i, ∑ j, (if x b i = j then 1 else 0) * 𝔼 u, if x b' u = g j then 1 else 0
    simp only [ite_mul, one_mul, zero_mul, sum_ite_eq, mem_univ, if_true]
    --> ⊢ (𝔼 u, 𝔼 v, if x b u = g (x b' v) then 1 else 0) = 𝔼 i, 𝔼 u, if x b' u = g (x b i) then 1 else 0
    exact expect_congr rfl fun u _ => expect_congr rfl fun v _ => if_congr (by rw [eq_comm, hg.eq_iff]) rfl rfl
  have k1 (b) := key b b id fun _ => rfl
  --> k1 : ∀ (b : B), (𝔼 u, 𝔼 v, if x b u = id (x b v) then 1 else 0) = ∑ y, μ b y * μ b (id y)
  simp only [id] at k1
  --> k1 : ∀ (b : B), (𝔼 i, 𝔼 i_1, if x b i = x b i_1 then 1 else 0) = ∑ x, μ b x * μ b x
  calc _ = 𝔼 b, 𝔼 b', ∑ y, μ b y * μ b' (ng y) := by
        refine expect_congr rfl fun b _ => ?_
        --> b : B;  x✝ : b ∈ univ
        --> ⊢ (𝔼 u, 𝔼 b', 𝔼 v, if x b u = ng (x b' v) then 1 else 0) = 𝔼 b', ∑ y, μ b y * μ b' (ng y)
        rw [expect_comm]; /-> ⊢ (𝔼 j, 𝔼 i, 𝔼 v, if x b i = ng (x j v) then 1 else 0) = 𝔼 b', ∑ y, μ b y * μ b' (ng y) -/ simp only [key _ _ _ hn]
    _ = ∑ y, (𝔼 b, μ b y) * 𝔼 b, μ b (ng y) := by
        simp only [expect_sum_comm, expect_mul_expect]
    _ ≤ ∑ y, 𝔼 b, (μ b y + μ b (ng y)) ^ 2 / 4 := by
        refine sum_le_sum fun y _ => ?_
        --> y : X;  x✝ : y ∈ univ  ⊢ (𝔼 b, μ b y) * 𝔼 b, μ b (ng y) ≤ 𝔼 b, (μ b y + μ b (ng y)) ^ 2 / 4
        have := expect_mul_sq_le_sq_mul_sq univ (fun b => μ b y + μ b (ng y)) fun _ => 1
        --> this : (𝔼 i, (μ i y + μ i (ng y)) * 1) ^ 2 ≤ (𝔼 i, (μ i y + μ i (ng y)) ^ 2) * 𝔼 i, 1 ^ 2
        simp only [mul_one, one_pow, Fintype.expect_const, expect_add_distrib] at this
        --> this : (𝔼 i, μ i y + 𝔼 i, μ i (ng y)) ^ 2 ≤ 𝔼 i, (μ i y + μ i (ng y)) ^ 2
        rw [← expect_div]
        --> ⊢ (𝔼 b, μ b y) * 𝔼 b, μ b (ng y) ≤ (𝔼 i, (μ i y + μ i (ng y)) ^ 2) / 4
        nlinarith [sq_nonneg ((𝔼 b, μ b y) - 𝔼 b, μ b (ng y))]
    _ = _ := by
        rw [← expect_sum_comm]
        --> ⊢ 𝔼 i, ∑ j, (μ i j + μ i (ng j)) ^ 2 / 4 = …
        refine expect_congr rfl fun b _ => ?_
        --> b : B;  x✝ : b ∈ univ  ⊢ ∑ j, (μ b j + μ b (ng j)) ^ 2 / 4 = …
        simp only [← expect_div, expect_add_distrib, key _ _ _ hn, k1, ← sum_div]
        --> ⊢ (∑ i, (μ b i + μ b (ng i)) ^ 2) / 4 = (∑ x, μ b x * μ b x + ∑ y, μ b y * μ b (ng y)) / 2
        have := hn.bijective.sum_comp fun y => μ b y ^ 2
        --> this : ∑ i, μ b (ng i) ^ 2 = ∑ i, μ b i ^ 2
        simp only [add_sq, sum_add_distrib, this, mul_assoc, ← mul_sum, ← sq]
        --> ⊢ (∑ x, μ b x ^ 2 + 2 * ∑ i, μ b i * μ b (ng i) + ∑ i, μ b i ^ 2) / 4 = (∑ i, μ b i ^ 2 + ∑ y, μ b y * μ b (ng y)) / 2
        ring

theorem expect_pair {A B : Type} [Fintype A] [Fintype B] (f : A × B → ℝ) :
    𝔼 x, f x = 𝔼 a, 𝔼 b, f (a, b) := by
  rw [← univ_product_univ, expect_product]

theorem expect_bool (f : Bool → ℝ) : 𝔼 x, f x = (f true + f false) / 2 := by
  rw [Fintype.expect_eq_sum_div_card]; /-> ⊢ (∑ i, f i) / ↑(Fintype.card Bool) = (f true + f false) / 2 -/ simp

theorem expect_emb {V W : Type} [Fintype V] [Fintype W] [Nonempty W] (j : W ↪ V) (g : V → ℝ)
    (h0 : ∀ v, 0 ≤ g v) (h1 : ∀ v, g v ≤ 1) :
    𝔼 v, g v ≤ 𝔼 w, g (j w) + (1 - Fintype.card W / Fintype.card V) := by
  have : Nonempty V := Nonempty.map j ‹_›
  have hW : (0 : ℝ) < Fintype.card W := by exact_mod_cast Fintype.card_pos
  have hV : (Fintype.card W : ℝ) ≤ Fintype.card V := by exact_mod_cast Fintype.card_le_of_embedding j
  have h := sum_le_sum_of_subset_of_nonneg (subset_univ (univ.map j)) (f := fun v => 1 - g v)
    fun v _ _ => sub_nonneg.2 (h1 v)
  --> h : ∑ i ∈ map j univ, (1 - g i) ≤ ∑ i, (1 - g i)
  simp at h
  --> h : ↑(Fintype.card W) ≤ ↑(Fintype.card V) - ∑ x, g x + ∑ x, g (j x)
  rw [Fintype.expect_eq_sum_div_card, Fintype.expect_eq_sum_div_card]
  --> ⊢ (∑ i, g i) / ↑(Fintype.card V) ≤ (∑ i, g (j i)) / ↑(Fintype.card W) + …
  have hs : 0 ≤ ∑ w, g (j w) := sum_nonneg fun _ _ => h0 _
  calc _ ≤ (∑ w, g (j w) + (Fintype.card V - Fintype.card W)) / Fintype.card V := by gcongr; /-> ⊢ ∑ i, g i ≤ ∑ w, g (j w) + (↑(Fintype.card V) - ↑(Fintype.card W)) -/ linarith
    _ ≤ _ := by rw [add_div, sub_div, div_self (by linarith)]; /-> ⊢ (∑ w, g (j w)) / ↑(Fintype.card V) + … ≤ (∑ i, g (j i)) / ↑(Fintype.card W) + (1 - ↑(Fintype.card W) / ↑(Fintype.card V)) -/ gcongr

theorem one_step {V B W : Type} [Fintype α] [Nonempty α] [Fintype V] [Fintype B] [Nonempty B] [Fintype W]
    [Nonempty W] (j : B × W ↪ V) (sp : α → V → Bool) (H : α → ℕ) :
    T (fun (x : V × V) σ => sg (x.1, x.2, false) (sp σ)) gsr H ≤
      T (fun (x : B × W × W × Bool) σ => sg x.2 fun v => sp σ (j (x.1, v))) gsr H +
        2 * (1 - Fintype.card (B × W) / Fintype.card V) := by
  classical
  have : Nonempty V := Nonempty.map j inferInstance
  set x : V → {σ // H σ = gs H} → Bool := fun v σ => sp σ v
  set ng : ({σ // H σ = gs H} → Bool) → {σ // H σ = gs H} → Bool := fun y σ => !y σ
  set k : V → V → ℝ := fun u v => if x u = ng (x v) then 1 else 0
  have h1 (u v) : gsr (H + fun σ => (sp σ u ^^ sp σ v ^^ false).toNat) = gsr H + k u v := by
    simp only [gsr, gs_add, k]; push_cast; congr 2
    --> ⊢ (∀ (σ : { σ // H σ = gs H }), (sp (↑σ) u ^^ sp (↑σ) v ^^ false) = true) = (x u = ng (x v))
    simp only [funext_iff, x, ng, eq_iff_iff]
    --> ⊢ … ↔ ∀ (x : { σ // H σ = gs H }), sp (↑x) u = !sp (↑x) v
    exact forall_congr' fun σ => by cases sp σ u <;> cases sp σ v <;> simp
  have h2 (u v) : gsr (H + fun σ => (sp σ u ^^ sp σ v ^^ true).toNat) =
      gsr H + if x u = x v then 1 else 0 := by
    simp only [gsr, gs_add]; push_cast; congr 2
    --> ⊢ (∀ (σ : { σ // H σ = gs H }), (sp (↑σ) u ^^ sp (↑σ) v ^^ true) = true) = (x u = x v)
    simp only [funext_iff, x, eq_iff_iff]
    --> ⊢ … ↔ ∀ (x : { σ // H σ = gs H }), sp (↑x) u = sp (↑x) v
    exact forall_congr' fun σ => by cases sp σ u <;> cases sp σ v <;> simp
  have k0 (u v) : 0 ≤ k u v := by positivity
  have k1 (u v) : k u v ≤ 1 := by simp only [k]; /-> ⊢ (if x u = ng (x v) then 1 else 0) ≤ 1 -/ split_ifs <;> simp
  have h3 := psd (fun b u => x (j (b, u))) ng fun y => by simp [ng]
  --> h3 : (𝔼 b, 𝔼 u, 𝔼 b', 𝔼 v, if x (j (b, u)) = ng (x (j (b', v))) then 1 else 0) ≤ 𝔼 b, 𝔼 u, 𝔼 v, ((if x (j (b, u)) = x (j (b, v)) then 1 else 0) + if x (j (b, u)) = ng (x (j (b, v))) then 1 else 0) / 2
  have h4 := expect_emb j (fun u => 𝔼 v, k u v) (fun _ => expect_nonneg fun _ _ => k0 _ _)
    fun _ => expect_le univ_nonempty fun _ _ => k1 _ _
  --> h4 : 𝔼 v, 𝔼 v_1, k v v_1 ≤ 𝔼 w, 𝔼 v, k (j w) v + (1 - ↑(Fintype.card (B × W)) / ↑(Fintype.card V))
  have h5 := expect_le_expect (s := univ) fun w _ => expect_emb j (k (j w)) (k0 _) (k1 _)
  --> h5 : 𝔼 i, 𝔼 v, k (j i) v ≤ 𝔼 i, (𝔼 w, k (j i) (j w) + (1 - ↑(Fintype.card (B × W)) / ↑(Fintype.card V)))
  simp only [T_apply, expect_pair, expect_bool, sg, h1, h2, expect_add_distrib, ← expect_div,
    Fintype.expect_const, k] at h3 h4 h5 ⊢
  --> h3 : … ≤ ((𝔼 i, 𝔼 i_1, 𝔼 i_2, if x (j (i, i_1)) = x (j (i, i_2)) then 1 else 0) + 𝔼 i, 𝔼 i_1, 𝔼 i_2, if x (j (i, i_1)) = ng (x (j (i, i_2))) then 1 else 0) / 2
  --> h4 : (𝔼 i, 𝔼 i_1, if x i = ng (x i_1) then 1 else 0) ≤ (𝔼 a, 𝔼 b, 𝔼 i, if x (j (a, b)) = ng (x i) then 1 else 0) + …
  --> h5 : (𝔼 a, 𝔼 b, 𝔼 i, if x (j (a, b)) = ng (x i) then 1 else 0) ≤ (𝔼 a, 𝔼 b, 𝔼 a_1, 𝔼 b_1, if x (j (a, b)) = ng (x (j (a_1, b_1))) then 1 else 0) + …
  --> ⊢ (gsr H + 𝔼 i, 𝔼 i_1, if x i = ng (x i_1) then 1 else 0) ≤ ((gsr H + 𝔼 i, 𝔼 i_1, 𝔼 i_2, if x (j (i, i_1)) = x (j (i, i_2)) then 1 else 0) + (gsr H + 𝔼 i, 𝔼 i_1, 𝔼 i_2, if x (j (i, i_1)) = ng (x (j (i, i_2))) then 1 else 0)) / 2 + …
  linarith

theorem flips {B : Type} [DecidableEq B] (N : ℕ) (a : B → Bool → ℕ) (h : ∀ b ε, a b ε ≤ N) (s : Finset B) :
    ∃ ε : B → Bool, ∀ t, ∑ b ∈ s, a b (t ^^ ε b) ≤ ∑ b ∈ s, a b (!t ^^ ε b) + N := by
  induction s using Finset.induction_on with
  --> ⊢ ∃ ε, ∀ (t : Bool), ∑ b ∈ ∅, a b (t ^^ ε b) ≤ ∑ b ∈ ∅, a b (!t ^^ ε b) + N
  | empty => simp
  | insert b s hb ih =>
    --> b : B;  hb : b ∉ s;  ih : ∃ ε, ∀ (t : Bool), ∑ b ∈ s, a b (t ^^ ε b) ≤ ∑ b ∈ s, a b (!t ^^ ε b) + N
    --> ⊢ ∃ ε, ∀ (t : Bool), ∑ b ∈ insert b s, a b (t ^^ ε b) ≤ ∑ b ∈ insert b s, a b (!t ^^ ε b) + N
    obtain ⟨ε, hε⟩ := ih
    --> ε : B → Bool;  hε : ∀ (t : Bool), ∑ b ∈ s, a b (t ^^ ε b) ≤ ∑ b ∈ s, a b (!t ^^ ε b) + N
    have e (x t) : ∑ c ∈ s, a c (t ^^ Function.update ε b x c) = ∑ c ∈ s, a c (t ^^ ε c) :=
      sum_congr rfl fun c hc => by rw [Function.update_of_ne (ne_of_mem_of_not_mem hc hb)]
    suffices ∃ x, ∀ t, a b (t ^^ x) + ∑ b ∈ s, a b (t ^^ ε b) ≤ a b (!t ^^ x) + ∑ b ∈ s, a b (!t ^^ ε b) + N by
      --> this : ∃ x, ∀ (t : Bool), a b (t ^^ x) + ∑ b ∈ s, a b (t ^^ ε b) ≤ a b (!t ^^ x) + ∑ b ∈ s, a b (!t ^^ ε b) + N
      obtain ⟨x, hx⟩ := this
      --> x : Bool
      --> hx : ∀ (t : Bool), a b (t ^^ x) + ∑ b ∈ s, a b (t ^^ ε b) ≤ a b (!t ^^ x) + ∑ b ∈ s, a b (!t ^^ ε b) + N
      exact ⟨Function.update ε b x, by simpa only [sum_insert hb, e, Function.update_self]⟩
    have := h b true; have := h b false
    --> this✝ : a b true ≤ N;  this : a b false ≤ N
    simp at hε ⊢; /-> hε : ∑ x ∈ s, a x (ε x) ≤ (∑ x ∈ s, a x !ε x) + N ∧ (∑ x ∈ s, a x !ε x) ≤ ∑ x ∈ s, a x (ε x) + N  ⊢ a b false + ∑ x ∈ s, a x (ε x) ≤ (a b true + ∑ x ∈ s, a x !ε x) + N ∧ (a b true + ∑ x ∈ s, a x !ε x) ≤ a b false + ∑ x ∈ s, a x (ε x) + N ∨ a b true + ∑ x ∈ s, a x (ε x) ≤ (a b false + ∑ x ∈ s, a x !ε x) + N ∧ (a b false + ∑ x ∈ s, a x !ε x) ≤ a b true + ∑ x ∈ s, a x (ε x) + N -/ omega

theorem balance {K N n : ℕ} (j : Fin K × Fin N ↪ Fin (2 * n)) (h : K * N + N ≤ 2 * n)
    (τ : Fin K → Fin N → Bool) :
    ∃ (S : Finset (Fin (2 * n))) (ε : Fin K → Bool), S.card = n ∧ ∀ b v, decide (j (b, v) ∈ S) = (τ b v ^^ ε b) := by
  obtain ⟨ε, hε⟩ := flips N (fun b t => #{v | τ b v = t}) (fun _ _ => card_finset_fin_le _) univ
  --> ε : Fin K → Bool
  --> hε : ∀ (t : Bool), ∑ b, #{v | τ b v = (t ^^ ε b)} ≤ ∑ b, #{v | τ b v = (!t ^^ ε b)} + N
  set A : Bool → Finset (Fin K × Fin N) := fun t => {x | τ x.1 x.2 = (t ^^ ε x.1)}
  have hA (t) : ∑ b, #{v | τ b v = (t ^^ ε b)} = #(A t) := by
    simp only [A, card_filter, Fintype.sum_prod_type]
  simp only [hA] at hε
  --> hε : ∀ (t : Bool), #(A t) ≤ #(A !t) + N
  have hc : A false = (A true)ᶜ := by ext x; /-> x : Fin K × Fin N  ⊢ x ∈ A false ↔ x ∈ (A true)ᶜ -/ simp [A]
  have h1 := card_add_card_compl (A true)
  --> h1 : #(A true) + #(A true)ᶜ = Fintype.card (Fin K × Fin N)
  rw [← hc] at h1
  --> h1 : #(A true) + #(A false) = Fintype.card (Fin K × Fin N)
  simp at h1 hε
  --> h1 : #(A true) + #(A false) = K * N;  hε : #(A false) ≤ #(A true) + N ∧ #(A true) ≤ #(A false) + N
  obtain ⟨S, h2, h3, h4⟩ := exists_subsuperset_card_eq (s := (A true).map j) (t := ((A false).map j)ᶜ) (n := n)
    (by intro x hx; obtain ⟨y, hy, rfl⟩ := mem_map.1 hx; /-> y : Fin K × Fin N;  hy : y ∈ A true;  hx : j y ∈ map j (A true)  ⊢ j y ∈ (map j (A false))ᶜ -/ simpa [hc] using hy)
    (by simp; omega) (by simp [card_compl]; /-> ⊢ n ≤ 2 * n - #(A false) -/ omega)
  --> S : Finset (Fin (2 * n));  h2 : map j (A true) ⊆ S;  h3 : S ⊆ (map j (A false))ᶜ;  h4 : #S = n
  refine ⟨S, ε, h4, fun b v => ?_⟩
  --> b : Fin K;  v : Fin N
  have h2 := @h2 (j (b, v)); have h3 := @h3 (j (b, v))
  --> h2 : j (b, v) ∈ map j (A true) → j (b, v) ∈ S;  h3 : j (b, v) ∈ S → j (b, v) ∈ (map j (A false))ᶜ
  simp only [mem_compl, mem_map', A, mem_filter] at h2 h3
  --> h2 : (b, v) ∈ univ ∧ τ b v = (true ^^ ε b) → j (b, v) ∈ S
  --> h3 : j (b, v) ∈ S → ¬((b, v) ∈ univ ∧ τ b v = (false ^^ ε b))
  revert h2 h3
  --> h2 : map j (A true) ⊆ S;  h3 : S ⊆ (map j (A false))ᶜ
  --> ⊢ ((b, v) ∈ univ ∧ τ b v = (true ^^ ε b) → j (b, v) ∈ S) → (j (b, v) ∈ S → ¬((b, v) ∈ univ ∧ τ b v = (false ^^ ε b))) → …
  cases τ b v <;> cases ε b <;> simp

/-- The mean frustration of a spin glass with `N` vertices and `m` edges. -/
def fr (N m : ℕ) : ℝ := (T (sg (V := Fin N)) ^ m) gsr 0

def bin (M : ℕ) (p : ℝ) (m : ℕ) : ℝ := M.choose m * p ^ m * (1 - p) ^ (M - m)

theorem thin [Nonempty ι] {K : ℕ} (b : Fin K) (c : ι → α → ℕ) (M : ℕ) (F : (α → ℕ) → ℝ) :
    (T (fun x : Fin K × ι => if x.1 = b then c x.2 else 0) ^ M) F 0 =
      ∑ m ∈ range (M + 1), bin M (K : ℝ)⁻¹ m * (T c ^ m) F 0 := by
  have : Nonempty (Fin K) := ⟨b⟩
  have : T (fun x : Fin K × ι => if x.1 = b then c x.2 else 0) = (K : ℝ)⁻¹ • T c + (1 - (K : ℝ)⁻¹) • 1 := by
    apply LinearMap.ext; intro F; ext H
    --> H : α → ℕ  ⊢ (T fun x => if x.1 = b then c x.2 else 0) F H = ((↑K)⁻¹ • T c + (1 - (↑K)⁻¹) • 1) F H
    have (a : Fin K) : 𝔼 i, F (H + if a = b then c i else 0) = F H + if a = b then T c F H - F H else 0 := by
      split_ifs <;> simp [T_apply]
    rw [T_apply]
    --> ⊢ 𝔼 i, F (H + if i.1 = b then c i.2 else 0) = ((↑K)⁻¹ • T c + (1 - (↑K)⁻¹) • 1) F H
    simp only [expect_pair, this, expect_add_distrib]
    --> ⊢ (𝔼 i, F H + 𝔼 i, if i = b then (T c) F H - F H else 0) = ((↑K)⁻¹ • T c + (1 - (↑K)⁻¹) • 1) F H
    simp [NNRat.smul_def]; /-> ⊢ F H + (↑K)⁻¹ * ((T c) F H - F H) = (↑K)⁻¹ * (T c) F H + (1 - (↑K)⁻¹) * F H -/ ring
  rw [this, (((Commute.one_right _).smul_left _).smul_right _).add_pow]
  --> ⊢ (∑ m ∈ range (M + 1), ((↑K)⁻¹ • T c) ^ m * ((1 - (↑K)⁻¹) • 1) ^ (M - m) * ↑(M.choose m)) F 0 = …
  simp only [LinearMap.sum_apply, Finset.sum_apply]
  --> ⊢ ∑ c_1 ∈ range (M + 1), (((↑K)⁻¹ • T c) ^ c_1 * ((1 - (↑K)⁻¹) • 1) ^ (M - c_1) * ↑(M.choose c_1)) F 0 = …
  refine sum_congr rfl fun m _ => ?_
  --> m : ℕ;  x✝ : m ∈ range (M + 1)
  --> ⊢ (((↑K)⁻¹ • T c) ^ m * ((1 - (↑K)⁻¹) • 1) ^ (M - m) * ↑(M.choose m)) F 0 = bin M (↑K)⁻¹ m * (T c ^ m) F 0
  rw [← nsmul_eq_mul']
  --> ⊢ (M.choose m • (((↑K)⁻¹ • T c) ^ m * ((1 - (↑K)⁻¹) • 1) ^ (M - m))) F 0 = bin M (↑K)⁻¹ m * (T c ^ m) F 0
  simp only [smul_pow, one_pow, LinearMap.smul_apply, Module.End.mul_apply, map_smul]
  --> ⊢ (M.choose m • (1 - (↑K)⁻¹) ^ (M - m) • (↑K)⁻¹ ^ m • (T c ^ m) (1 F)) 0 = bin M (↑K)⁻¹ m * (T c ^ m) F 0
  simp [bin]; /-> ⊢ ↑(M.choose m) * ((1 - (↑K)⁻¹) ^ (M - m) * ((↑K ^ m)⁻¹ * (T c ^ m) F 0)) = ↑(M.choose m) * (↑K ^ m)⁻¹ * (1 - (↑K)⁻¹) ^ (M - m) * (T c ^ m) F 0 -/ ring

theorem blocks {K N n : ℕ} [NeZero K] [NeZero N] (h : K * N + N ≤ 2 * n) :
    Problem.meanLeast n ≤ K * ∑ m ∈ range (5 * n + 1), bin (5 * n) (K : ℝ)⁻¹ m * fr N m +
      (5 * n : ℕ) * (2 * (1 - K * N / (2 * n))) := by
  obtain ⟨j⟩ : Nonempty (Fin K × Fin N ↪ Fin (2 * n)) :=
    Function.Embedding.nonempty_of_card_le (by simp; /-> ⊢ K * N ≤ 2 * n -/ omega)
  have : Nonempty (Fin (2 * n)) := Nonempty.map j inferInstance
  have : Nonempty {S : Finset (Fin (2 * n)) // S.card = n} := by
    obtain ⟨S, _, h, _⟩ := balance j h fun _ _ => true
    --> S : Finset (Fin (2 * n));  w✝ : Fin K → Bool;  h : #S = n
    --> right✝ : ∀ (b : Fin K) (v : Fin N), decide (j (b, v) ∈ S) = (true ^^ w✝ b)
    exact ⟨S, h⟩
  have h1 := T_interp _ _ (one_step j fun (S : {S : Finset (Fin (2 * n)) // S.card = n}) v => decide (v ∈ S.1)) (5 * n) 0
  --> h1 : ((T fun x σ => sg (x.1, x.2, false) fun v => decide (v ∈ ↑σ)) ^ (5 * n)) gsr 0 ≤ ((T fun x σ => sg x.2 fun v => decide (j (x.1, v) ∈ ↑σ)) ^ (5 * n)) gsr 0 + ↑(5 * n) * (2 * (1 - ↑(Fintype.card (Fin K × Fin N)) / ↑(Fintype.card (Fin (2 * n)))))
  refine le_trans ?_ (h1.trans (add_le_add ?_ (by simp)))
  --> ⊢ Problem.meanLeast n ≤ ((T fun x σ => sg (x.1, x.2, false) fun v => decide (v ∈ ↑σ)) ^ (5 * n)) gsr 0
  · rw [T_pow]
    --> ⊢ Problem.meanLeast n ≤ 𝔼 G, gsr (0 + ∑ e, fun σ => sg ((G e).1, (G e).2, false) fun v => decide (v ∈ ↑σ))
    refine expect_le_expect fun G _ => Nat.cast_le.2 (le_ciInf fun S => Nat.sInf_le ⟨S.1, S.2, ?_⟩)
    --> G : Problem.Edges n;  x✝ : G ∈ univ;  S : { S // #S = n }
    --> ⊢ Problem.width G ↑S = (0 + ∑ e, fun σ => sg ((G e).1, (G e).2, false) fun v => decide (v ∈ ↑σ)) S
    simp only [Problem.width, card_filter, zero_add, Finset.sum_apply, sg]
    --> ⊢ (∑ i, if ¬((G i).1 ∈ ↑S ↔ (G i).2 ∈ ↑S) then 1 else 0) = ∑ c, (decide ((G c).1 ∈ ↑S) ^^ decide ((G c).2 ∈ ↑S) ^^ false).toNat
    refine sum_congr rfl fun e _ => ?_
    --> e : Fin (5 * n);  x✝ : e ∈ univ
    --> ⊢ (if ¬((G e).1 ∈ ↑S ↔ (G e).2 ∈ ↑S) then 1 else 0) = (decide ((G e).1 ∈ ↑S) ^^ decide ((G e).2 ∈ ↑S) ^^ false).toNat
    by_cases a : (G e).1 ∈ S.1 <;> by_cases b : (G e).2 ∈ S.1 <;> simp [a, b]
  --> ⊢ ((T fun x σ => sg x.2 fun v => decide (j (x.1, v) ∈ ↑σ)) ^ (5 * n)) gsr 0 ≤ …
  · have h2 := sum_congr rfl fun (b : Fin K) (_ : b ∈ univ) => thin b (sg (V := Fin N)) (5 * n) gsr
    --> h2 : ∑ b, ((T fun x => if x.1 = b then sg x.2 else 0) ^ (5 * n)) gsr 0 = ∑ b, ∑ m ∈ range (5 * n + 1), bin (5 * n) (↑K)⁻¹ m * (T sg ^ m) gsr 0
    rw [sum_const, card_univ, Fintype.card_fin, nsmul_eq_mul] at h2
    --> h2 : ∑ b, ((T fun x => if x.1 = b then sg x.2 else 0) ^ (5 * n)) gsr 0 = ↑K * ∑ m ∈ range (5 * n + 1), bin (5 * n) (↑K)⁻¹ m * (T sg ^ m) gsr 0
    unfold fr
    --> ⊢ … ≤ ↑K * ∑ m ∈ range (5 * n + 1), bin (5 * n) (↑K)⁻¹ m * (T sg ^ m) gsr 0
    rw [← h2]
    --> ⊢ … ≤ ∑ b, ((T fun x => if x.1 = b then sg x.2 else 0) ^ (5 * n)) gsr 0
    simp only [T_pow, ← expect_sum_comm, zero_add]
    --> ⊢ 𝔼 i, gsr (∑ e, fun σ => sg (i e).2 fun v => decide (j ((i e).1, v) ∈ ↑σ)) ≤ 𝔼 i, ∑ j, gsr (∑ e, if (i e).1 = j then sg (i e).2 else 0)
    refine expect_le_expect fun G _ => ?_
    --> G : Fin (5 * n) → Fin K × Fin N × Fin N × Bool;  x✝ : G ∈ univ
    --> ⊢ gsr (∑ e, fun σ => sg (G e).2 fun v => decide (j ((G e).1, v) ∈ ↑σ)) ≤ ∑ j, gsr (∑ e, if (G e).1 = j then sg (G e).2 else 0)
    choose τ hτ using fun b : Fin K => gs_eq (∑ e, if (G e).1 = b then sg (G e).2 else 0)
    --> τ : Fin K → Fin N → Bool
    --> hτ : ∀ (b : Fin K), (∑ e, if (G e).1 = b then sg (G e).2 else 0) (τ b) = gs (∑ e, if (G e).1 = b then sg (G e).2 else 0)
    obtain ⟨S, ε, hS, hε⟩ := balance j h τ
    --> S : Finset (Fin (2 * n));  ε : Fin K → Bool;  hS : #S = n
    --> hε : ∀ (b : Fin K) (v : Fin N), decide (j (b, v) ∈ S) = (τ b v ^^ ε b)
    simp only [gsr, ← hτ, ← Nat.cast_sum, Nat.cast_le]
    --> ⊢ gs … ≤ ∑ x, (∑ e, if (G e).1 = x then sg (G e).2 else 0) (τ x)
    refine (gs_le _ ⟨S, hS⟩).trans_eq ?_
    --> ⊢ … ⟨S, hS⟩ = …
    simp only [Finset.sum_apply, hε]
    --> ⊢ (∑ x, sg (G x).2 fun v => τ (G x).1 v ^^ ε (G x).1) = ∑ x, ∑ c, (if (G c).1 = x then sg (G c).2 else 0) (τ x)
    rw [sum_comm]
    --> ⊢ (∑ x, sg (G x).2 fun v => τ (G x).1 v ^^ ε (G x).1) = ∑ y, ∑ x, (if (G y).1 = x then sg (G y).2 else 0) (τ x)
    refine sum_congr rfl fun e _ => ?_
    --> e : Fin (5 * n);  x✝ : e ∈ univ
    --> ⊢ (sg (G e).2 fun v => τ (G e).1 v ^^ ε (G e).1) = ∑ x, (if (G e).1 = x then sg (G e).2 else 0) (τ x)
    simp only [ite_apply, Pi.zero_apply, sum_ite_eq, mem_univ, if_true, sg]
    --> ⊢ (τ (G e).1 (G e).2.1 ^^ ε (G e).1 ^^ (τ (G e).1 (G e).2.2.1 ^^ ε (G e).1) ^^ (G e).2.2.2).toNat = (τ (G e).1 (G e).2.1 ^^ τ (G e).1 (G e).2.2.1 ^^ (G e).2.2.2).toNat
    cases ε (G e).1 <;> simp

end
end U

end

section -- U.Lim


/-! The limit of infinitely many blocks, with stratified edge counts. -/
namespace U
open Finset Filter Topology
open scoped BigOperators
noncomputable section

theorem fr_step (N m : ℕ) [NeZero N] : fr N m ≤ fr N (m + 1) ∧ fr N (m + 1) ≤ fr N m + 1 / 2 := by
  simp only [fr, pow_succ, Module.End.mul_apply]
  --> ⊢ (T sg ^ m) gsr 0 ≤ (T sg ^ m) ((T sg) gsr) 0 ∧ (T sg ^ m) ((T sg) gsr) 0 ≤ (T sg ^ m) gsr 0 + 1 / 2
  refine ⟨(T_mono _ m fun X => ?_).trans_eq (add_zero _), T_mono _ m fun X => ?_⟩
  --> X : (Fin N → Bool) → ℕ  ⊢ gsr (0 + X) ≤ (T sg) gsr (0 + X) + 0
  · rw [add_zero, T_apply]
    --> ⊢ gsr (0 + X) ≤ 𝔼 i, gsr (0 + X + sg i)
    exact le_expect univ_nonempty fun _ _ => Nat.cast_le.2 (gs_mono _ _)
  --> X : (Fin N → Bool) → ℕ  ⊢ (T sg) gsr (0 + X) ≤ gsr (0 + X) + 1 / 2
  · simp only [T_apply, expect_pair, expect_bool, zero_add]
    --> ⊢ 𝔼 i, 𝔼 i_1, (gsr (X + sg (i, i_1, true)) + gsr (X + sg (i, i_1, false))) / 2 ≤ gsr X + 1 / 2
    refine expect_le univ_nonempty fun u _ => expect_le univ_nonempty fun v _ => ?_
    --> u : Fin N;  x✝¹ : u ∈ univ;  v : Fin N;  x✝ : v ∈ univ
    --> ⊢ (gsr (X + sg (u, v, true)) + gsr (X + sg (u, v, false))) / 2 ≤ gsr X + 1 / 2
    obtain ⟨σ, h⟩ := gs_eq X
    --> σ : Fin N → Bool;  h : X σ = gs X
    have h1 (b) := gs_le (X + sg (u, v, b)) σ
    --> h1 : ∀ (b : Bool), gs (X + sg (u, v, b)) ≤ (X + sg (u, v, b)) σ
    have h2 : sg (u, v, true) σ + sg (u, v, false) σ = 1 := by simp only [sg]; /-> ⊢ (σ u ^^ σ v ^^ true).toNat + (σ u ^^ σ v ^^ false).toNat = 1 -/ cases σ u ^^ σ v <;> rfl
    simp only [Pi.add_apply, Bool.forall_bool] at h1
    --> h1 : gs (X + sg (u, v, false)) ≤ X σ + sg (u, v, false) σ ∧ gs (X + sg (u, v, true)) ≤ X σ + sg (u, v, true) σ
    have : gs (X + sg (u, v, true)) + gs (X + sg (u, v, false)) ≤ 2 * gs X + 1 := by omega
    rify at this; simp only [gsr]; /-> this : ↑(gs (X + sg (u, v, true))) + ↑(gs (X + sg (u, v, false))) ≤ 2 * ↑(gs X) + 1  ⊢ (↑(gs (X + sg (u, v, true))) + ↑(gs (X + sg (u, v, false)))) / 2 ≤ ↑(gs X) + 1 / 2 -/ linarith

theorem strata {ι κ : Type} (f : ℕ → ℝ) (hf : ∀ m, f m ≤ f (m + 1) ∧ f (m + 1) ≤ f m + 1 / 2)
    (s : Finset ι) (w : ι → ℝ) (x : ι → ℕ) (t : Finset κ) (v : κ → ℝ) (y : κ → ℕ)
    (w0 : ∀ i, 0 ≤ w i) (v0 : ∀ i, 0 ≤ v i) (w1 : ∑ i ∈ s, w i = 1) (v1 : ∑ i ∈ t, v i = 1) (K : ℕ) :
    ∑ i ∈ s, w i * f (x i) ≤ ∑ i ∈ t, v i * f (y i) + (∑ i ∈ s, w i * x i -
      ∑ k ∈ range K, min (∑ i ∈ s, w i * if k < x i then 1 else 0) (∑ i ∈ t, v i * if k < y i then 1 else 0)) / 2 := by
  have h : ∑ i ∈ s, w i * f (min (x i) K) ≤ ∑ i ∈ t, v i * f (min (y i) K) + (∑ i ∈ s, w i * (min (x i) K : ℕ) -
      ∑ k ∈ range K, min (∑ i ∈ s, w i * if k < x i then 1 else 0) (∑ i ∈ t, v i * if k < y i then 1 else 0)) / 2 := by
    induction K with
    --> ⊢ ∑ i ∈ s, w i * f (min (x i) 0) ≤ ∑ i ∈ t, v i * f (min (y i) 0) + (∑ i ∈ s, w i * ↑(min (x i) 0) - ∑ k ∈ range 0, …) / 2
    | zero => simp [← sum_mul, w1, v1]
    | succ K ih =>
      --> ih : ∑ i ∈ s, w i * f (min (x i) K) ≤ ∑ i ∈ t, v i * f (min (y i) K) + (∑ i ∈ s, w i * ↑(min (x i) K) - ∑ k ∈ range K, min (∑ i ∈ s, w i * if k < x i then 1 else 0) (∑ i ∈ t, v i * if k < y i then 1 else 0)) / 2
      --> ⊢ ∑ i ∈ s, w i * f (min (x i) (K + 1)) ≤ ∑ i ∈ t, v i * f (min (y i) (K + 1)) + (∑ i ∈ s, w i * ↑(min (x i) (K + 1)) - ∑ k ∈ range (K + 1), …) / 2
      have e (g : ℕ → ℝ) (z) : g (min z (K + 1)) = g (min z K) + (if K < z then 1 else 0) * (g (K + 1) - g K) := by
        split_ifs with h
        --> h : K < z  ⊢ g (min z (K + 1)) = g (min z K) + 1 * (g (K + 1) - g K)
        · rw [min_eq_right h, min_eq_right h.le]; /-> ⊢ g (K + 1) = g K + 1 * (g (K + 1) - g K) -/ ring
        --> h : ¬K < z  ⊢ g (min z (K + 1)) = g (min z K) + 0 * (g (K + 1) - g K)
        · rw [min_eq_left (by omega), min_eq_left (by omega)]; /-> ⊢ g z = g z + 0 * (g (K + 1) - g K) -/ ring
      simp only [e f, e Nat.cast, mul_add, sum_add_distrib, ← mul_assoc, ← sum_mul, sum_range_succ]
      --> ⊢ ∑ x_1 ∈ s, w x_1 * f (min (x x_1) K) + (∑ i ∈ s, w i * if K < x i then 1 else 0) * (f (K + 1) - f K) ≤ ∑ x ∈ t, v x * f (min (y x) K) + (∑ i ∈ t, v i * if K < y i then 1 else 0) * (f (K + 1) - f K) + (∑ x_1 ∈ s, w x_1 * ↑(min (x x_1) K) + (∑ i ∈ s, w i * if K < x i then 1 else 0) * (↑(K + 1) - ↑K) - (∑ k ∈ range K, … + min (∑ i ∈ s, w i * if K < x i then 1 else 0) (∑ i ∈ t, v i * if K < y i then 1 else 0))) / 2
      generalize (∑ i ∈ s, w i * if K < x i then 1 else 0) = a
      --> a : ℝ
      --> ⊢ … + a * (f (K + 1) - f K) ≤ … + (∑ x_1 ∈ s, w x_1 * ↑(min (x x_1) K) + a * (↑(K + 1) - ↑K) - (… + min a …)) / 2
      generalize (∑ i ∈ t, v i * if K < y i then 1 else 0) = b
      --> b : ℝ  ⊢ … ≤ ∑ x ∈ t, v x * f (min (y x) K) + b * (f (K + 1) - f K) + (… - (… + min a b)) / 2
      obtain ⟨h1, h2⟩ := hf K
      --> h1 : f K ≤ f (K + 1);  h2 : f (K + 1) ≤ f K + 1 / 2
      rw [Nat.cast_succ]
      --> ⊢ … ≤ … + (∑ x_1 ∈ s, w x_1 * ↑(min (x x_1) K) + a * (↑K + 1 - ↑K) - …) / 2
      rcases min_cases a b with ⟨h3, h4⟩ | ⟨h3, h4⟩ <;> rw [h3] <;> nlinarith
  have h1 := sum_le_sum (s := t) fun i _ =>
    mul_le_mul_of_nonneg_left (monotone_nat_of_le_succ (fun m => (hf m).1) (min_le_left (y i) K)) (v0 i)
  --> h1 : ∑ i ∈ t, v i * f (min (y i) K) ≤ ∑ i ∈ t, v i * f (y i)
  have h2 := sum_le_sum (s := s) fun i _ => mul_le_mul_of_nonneg_left
    (antitone_nat_of_succ_le (f := fun m => f m - m / 2) (fun m => by push_cast; linarith [(hf m).2]) (min_le_left (x i) K)) (w0 i)
  --> h2 : ∑ i ∈ s, w i * (fun m => f m - ↑m / 2) (x i) ≤ ∑ i ∈ s, w i * (fun m => f m - ↑m / 2) (min (x i) K)
  simp only [mul_sub, sum_sub_distrib, ← mul_div_assoc, ← sum_div] at h2
  --> h2 : ∑ x_1 ∈ s, w x_1 * f (x x_1) - (∑ i ∈ s, w i * ↑(x i)) / 2 ≤ ∑ x_1 ∈ s, w x_1 * f (min (x x_1) K) - (∑ i ∈ s, w i * ↑(min (x i) K)) / 2
  linarith

theorem bin_eq (M p m) : bin M p m = (bernsteinPolynomial ℝ M m).eval p := by
  simp [bin, bernsteinPolynomial]

theorem bin_sum (M p) : ∑ m ∈ range (M + 1), bin M p m = 1 := by
  simp [bin_eq, ← Polynomial.eval_finsetSum, bernsteinPolynomial.sum]

theorem bin_mean (M p) : ∑ m ∈ range (M + 1), bin M p m * m = M * p := by
  simpa [bin_eq, Polynomial.eval_finsetSum, mul_comm] using congrArg (Polynomial.eval p) (bernsteinPolynomial.sum_smul ℝ M)

def pois (r : ℝ) (k : ℕ) : ℝ := Real.exp (-r) * r ^ k / k.factorial

theorem bin_tail {M k : ℕ} (p) (h : k ≤ M) :
    ∑ m ∈ range (M + 1), bin M p m * (if k < m then 1 else 0) = 1 - ∑ m ∈ range (k + 1), bin M p m := by
  have := sum_filter_add_sum_filter_not (range (M + 1)) (k < ·) (bin M p)
  --> this : ∑ x ∈ range (M + 1) with k < x, bin M p x + ∑ x ∈ range (M + 1) with ¬k < x, bin M p x = ∑ x ∈ range (M + 1), bin M p x
  rw [bin_sum, sum_filter, show {x ∈ range (M + 1) | ¬k < x} = range (k + 1) by ext; simp; omega] at this
  --> this : (∑ a ∈ range (M + 1), if k < a then bin M p a else 0) + ∑ x ∈ range (k + 1), bin M p x = 1
  simpa using eq_sub_of_add_eq this

theorem value_le (N n L : ℕ) [NeZero N] [NeZero n] (cnt : ℕ → ℕ) :
    value ≤ ((∑ i ∈ range n, fr N (cnt i)) / n + (5 * N / 2 - ∑ k ∈ range L,
      min (1 - ∑ m ∈ range (k + 1), pois (5 * N / 2) m) ((∑ i ∈ range n, if k < cnt i then 1 else 0) / n)) / 2) / N := by
  have hN := NeZero.pos N
  --> hN : 0 < N
  have hn := NeZero.pos n
  --> hn : 0 < n
  set K : ℕ → ℕ := fun M => ⌊(5 * N / 2 : ℝ)⁻¹ * M⌋₊ - 1
  have t0 : Tendsto (fun M : ℕ => ⌊(5 * N / 2 : ℝ)⁻¹ * M⌋₊) atTop atTop := tendsto_nat_floor_mul_atTop _ (by positivity)
  have t1 : Tendsto (fun M => (K M : ℝ) / M) atTop (𝓝 (5 * N / 2 : ℝ)⁻¹) := by
    have := ((tendsto_nat_floor_mul_div_atTop (a := (5 * N / 2 : ℝ)⁻¹) (by positivity)).comp
      tendsto_natCast_atTop_atTop).sub (tendsto_const_div_atTop_nhds_zero_nat 1)
    --> this : Tendsto (fun x => ((fun x => ↑⌊(5 * ↑N / 2)⁻¹ * x⌋₊ / x) ∘ Nat.cast) x - 1 / ↑x) atTop (𝓝 ((5 * ↑N / 2)⁻¹ - 0))
    rw [sub_zero] at this
    --> this : Tendsto (fun x => ((fun x => ↑⌊(5 * ↑N / 2)⁻¹ * x⌋₊ / x) ∘ Nat.cast) x - 1 / ↑x) atTop (𝓝 (5 * ↑N / 2)⁻¹)
    refine this.congr' ((t0.eventually_ge_atTop 1).mono fun M hM => ?_)
    --> M : ℕ;  hM : 1 ≤ ⌊(5 * ↑N / 2)⁻¹ * ↑M⌋₊
    --> ⊢ ((fun x => ↑⌊(5 * ↑N / 2)⁻¹ * x⌋₊ / x) ∘ Nat.cast) M - 1 / ↑M = (fun M => ↑(K M) / ↑M) M
    simp only [K, Nat.cast_sub hM, sub_div, Function.comp, Nat.cast_one]
  have t2 : Tendsto (fun M : ℕ => M * (K M : ℝ)⁻¹) atTop (𝓝 (5 * N / 2 : ℝ)) := by
    simpa only [inv_inv, inv_div, ← div_eq_mul_inv] using t1.inv₀ (by positivity)
  have t3 (m) : Tendsto (fun M => bin M (K M : ℝ)⁻¹ m) atTop (𝓝 (pois (5 * N / 2) m)) :=
    ProbabilityTheory.tendsto_choose_mul_pow_of_tendsto_mul_atTop m t2
  have t4 := (((t1.const_mul (5 / 2)).mul (((t2.sub (tendsto_finsetSum (range L) fun k _ =>
    ((tendsto_finsetSum (range (k + 1)) fun m _ => t3 m).const_sub 1).min
    (tendsto_const_nhds (x := (∑ i ∈ range n, if k < cnt i then (1 : ℝ) else 0) / n)))).div_const 2).const_add
    ((∑ i ∈ range n, fr N (cnt i)) / n))).add (((t1.mul_const (5 * N / 2 : ℝ)).const_sub 1).const_mul 5)).comp
    (tendsto_id.const_mul_atTop' (by norm_num : 0 < 5))
  refine (limsup_le_limsup ?_ (isCoboundedUnder_le_of_le _ (x := 0) fun _ => ?_) t4.isBoundedUnder_le).trans_eq ?_
  --> ⊢ (fun n => Problem.meanLeast n / (2 * ↑n)) ≤ᶠ[atTop] (fun x => 5 / 2 * (↑(K x) / ↑x) * ((∑ i ∈ range n, fr N (cnt i)) / ↑n + (↑x * (↑(K x))⁻¹ - ∑ c ∈ range L, min (1 - ∑ c ∈ range (c + 1), bin x (↑(K x))⁻¹ c) ((∑ i ∈ range n, if c < cnt i then 1 else 0) / ↑n)) / 2) + 5 * (1 - ↑(K x) / ↑x * (5 * ↑N / 2))) ∘ fun x => 5 * id x
  · filter_upwards [eventually_ge_atTop (N + L)] with x hx
    --> x : ℕ;  hx : N + L ≤ x  ⊢ Problem.meanLeast x / (2 * ↑x) ≤ (… ∘ fun x => 5 * id x) x
    have hx0 : 0 < x := by omega
    have e : K (5 * x) = 2 * x / N - 1 := by
      rw [← Nat.floor_div_eq_div (K := ℝ)]; simp only [K]; congr 2; push_cast; /-> ⊢ (5 * ↑N / 2)⁻¹ * (5 * ↑x) = 2 * ↑x / ↑N -/ field_simp
    have h2 : 2 ≤ 2 * x / N := (Nat.le_div_iff_mul_le hN).2 (by omega)
    simp only [Function.comp, id]
    --> ⊢ Problem.meanLeast x / (2 * ↑x) ≤ 5 / 2 * (↑(K (5 * x)) / ↑(5 * x)) * ((∑ i ∈ range n, fr N (cnt i)) / ↑n + (↑(5 * x) * (↑(K (5 * x)))⁻¹ - ∑ x_1 ∈ range L, min (1 - ∑ x_2 ∈ range (x_1 + 1), bin (5 * x) (↑(K (5 * x)))⁻¹ x_2) ((∑ i ∈ range n, if x_1 < cnt i then 1 else 0) / ↑n)) / 2) + 5 * (1 - ↑(K (5 * x)) / ↑(5 * x) * (5 * ↑N / 2))
    generalize K (5 * x) = k at e
    --> k : ℕ;  e : k = 2 * x / N - 1
    --> ⊢ Problem.meanLeast x / (2 * ↑x) ≤ 5 / 2 * (↑k / ↑(5 * x)) * ((∑ i ∈ range n, fr N (cnt i)) / ↑n + (↑(5 * x) * (↑k)⁻¹ - ∑ x_1 ∈ range L, min (1 - ∑ x_2 ∈ range (x_1 + 1), bin (5 * x) (↑k)⁻¹ x_2) …) / 2) + 5 * (1 - ↑k / ↑(5 * x) * (5 * ↑N / 2))
    have : NeZero k := ⟨by omega⟩
    have hk : 0 ≤ 1 - (k : ℝ)⁻¹ := sub_nonneg.2 k.cast_inv_le_one
    have h3 := blocks (K := k) (N := N) (n := x) (by rw [← Nat.succ_mul]; /-> ⊢ k.succ * N ≤ 2 * x -/ exact (Nat.le_div_iff_mul_le hN).1 (by omega))
    --> h3 : Problem.meanLeast x ≤ ↑k * ∑ m ∈ range (5 * x + 1), bin (5 * x) (↑k)⁻¹ m * fr N m + ↑(5 * x) * (2 * (1 - ↑k * ↑N / (2 * ↑x)))
    have h4 := strata _ (fun m => fr_step N m) (range (5 * x + 1)) (bin (5 * x) (k : ℝ)⁻¹) (fun m => m) (range n) (fun _ => (n : ℝ)⁻¹) cnt
      (fun _ => by unfold bin; positivity) (fun _ => by positivity) (bin_sum _ _) (by simp) L
    --> h4 : ∑ i ∈ range (5 * x + 1), bin (5 * x) (↑k)⁻¹ i * fr N i ≤ ∑ i ∈ range n, (↑n)⁻¹ * fr N (cnt i) + (∑ i ∈ range (5 * x + 1), bin (5 * x) (↑k)⁻¹ i * ↑i - ∑ k_1 ∈ range L, min (∑ i ∈ range (5 * x + 1), bin (5 * x) (↑k)⁻¹ i * if k_1 < i then 1 else 0) (∑ i ∈ range n, (↑n)⁻¹ * if k_1 < cnt i then 1 else 0)) / 2
    rw [bin_mean, sum_congr rfl fun k (hk : k ∈ range L) => by rw [bin_tail _ (by simp at hk; omega)]] at h4
    --> h4 : … ≤ … + (↑(5 * x) * (↑k)⁻¹ - ∑ k_1 ∈ range L, min (1 - ∑ m ∈ range (k_1 + 1), bin (5 * x) (↑k)⁻¹ m) …) / 2
    simp only [← mul_sum] at h4
    --> h4 : … ≤ (↑n)⁻¹ * ∑ i ∈ range n, fr N (cnt i) + (↑(5 * x) * (↑k)⁻¹ - ∑ x_1 ∈ range L, min (1 - ∑ m ∈ range (x_1 + 1), bin (5 * x) (↑k)⁻¹ m) ((↑n)⁻¹ * ∑ i ∈ range n, if x_1 < cnt i then 1 else 0)) / 2
    simp only [inv_mul_eq_div] at h4
    --> h4 : … ≤ (∑ i ∈ range n, fr N (cnt i)) / ↑n + (↑(5 * x) * (↑k)⁻¹ - ∑ x_1 ∈ range L, min … ((∑ i ∈ range n, if x_1 < cnt i then 1 else 0) / ↑n)) / 2
    grw [h3, h4]
    apply le_of_eq; push_cast; field_simp
  --> ⊢ 0 ≤ Problem.meanLeast x✝ / (2 * ↑x✝)
  · unfold Problem.meanLeast; /-> ⊢ 0 ≤ (𝔼 G, ↑(Problem.least G)) / (2 * ↑x✝) -/ positivity
  --> ⊢ limsup ((fun x => 5 / 2 * (↑(K x) / ↑x) * ((∑ i ∈ range n, fr N (cnt i)) / ↑n + (↑x * (↑(K x))⁻¹ - ∑ c ∈ range L, min (1 - ∑ c ∈ range (c + 1), bin x (↑(K x))⁻¹ c) ((∑ i ∈ range n, if c < cnt i then 1 else 0) / ↑n)) / 2) + 5 * (1 - ↑(K x) / ↑x * (5 * ↑N / 2))) ∘ fun x => 5 * id x) atTop = …
  · rw [t4.limsup_eq]; field_simp; /-> ⊢ 2 ^ 2 * ∑ i ∈ range n, fr N (cnt i) + ↑n * (5 * ↑N - 2 * ∑ x ∈ range L, min (1 - ∑ x ∈ range (x + 1), pois (5 * ↑N / 2) x) ((∑ i ∈ range n, if x < cnt i then 1 else 0) / ↑n)) + 5 * 2 ^ 2 * ↑N * ↑n * (1 - 1) = 2 ^ 2 * ∑ i ∈ range n, fr N (cnt i) + ↑n * (5 * ↑N - 2 * ∑ x ∈ range L, min (1 - ∑ x ∈ range (x + 1), pois (5 * ↑N / 2) x) ((∑ i ∈ range n, if x < cnt i then 1 else 0) / ↑n)) -/ ring

end
end U

end

section -- U.Twin


/-! The Efron-Stein decomposition as algebra: two copies of a convolution algebra. -/
namespace U
open Finset
open scoped BigOperators TensorProduct
noncomputable section

variable {R ι : Type} [CommRing R] [Algebra ℝ R] [Fintype ι]

def av (f : ι → R) : R := (Fintype.card ι : ℝ)⁻¹ • ∑ i, f i

theorem map_av (I : R →ₗ[ℝ] ℝ) (f : ι → R) : I (av f) = 𝔼 i, I (f i) := by
  simp [av, Fintype.expect_eq_sum_div_card, inv_mul_eq_div]

theorem mul_av (x : R) (f : ι → R) : x * av f = av fun i => x * f i := by simp [av, mul_sum]

theorem av_mul (x : R) (f : ι → R) : av f * x = av fun i => f i * x := by simp [av, sum_mul]

theorem av_pow (f : ι → R) (n : ℕ) : av f ^ n = av fun G : Fin n → ι => ∏ e, f (G e) := by
  simp [av, smul_pow, Fintype.sum_pow]

def tw : R →* R ⊗[ℝ] R := ⟨⟨fun x => x ⊗ₜ x, rfl⟩, by simp⟩

theorem tw_eq (x : R) : tw x = x ⊗ₜ x := rfl

def two (I : R →ₗ[ℝ] ℝ) : R ⊗[ℝ] R →ₗ[ℝ] ℝ := TensorProduct.lift ((LinearMap.mul ℝ ℝ).compl₁₂ I I)

theorem two_tw (I : R →ₗ[ℝ] ℝ) (x : R) : two I (tw x) = I x ^ 2 := (sq _).symm

def ms (y : ι → R) : R ⊗[ℝ] R := av fun i => tw (y i)

theorem ms_pow (y : ι → R) (n : ℕ) : ms y ^ n = ms fun G : Fin n → ι => ∏ e, y (G e) := by
  simp [ms, av_pow]

theorem ms_sub [Nonempty ι] (y : ι → R) : ms y - tw (av y) = ms fun i => y i - av y := by
  have h : ∑ i, y i = (Fintype.card ι : ℝ) • av y := by simp [av]
  generalize av y = t at *
  --> t : R;  h : ∑ i, y i = ↑(Fintype.card ι) • t  ⊢ ms y - tw t = ms fun i => y i - t
  simp only [ms, av, tw_eq, TensorProduct.sub_tmul, TensorProduct.tmul_sub, sum_sub_distrib,
    ← TensorProduct.sum_tmul, ← TensorProduct.tmul_sum, h, sum_const, card_univ, ← Nat.cast_smul_eq_nsmul ℝ,
    TensorProduct.smul_tmul, TensorProduct.tmul_smul]
  --> ⊢ (↑(Fintype.card ι))⁻¹ • ∑ i, y i ⊗ₜ[ℝ] y i - t ⊗ₜ[ℝ] t = (↑(Fintype.card ι))⁻¹ • (∑ x, y x ⊗ₜ[ℝ] y x - ↑(Fintype.card ι) • t ⊗ₜ[ℝ] t - (↑(Fintype.card ι) • t ⊗ₜ[ℝ] t - ↑(Fintype.card ι) • t ⊗ₜ[ℝ] t))
  simp [smul_sub]

theorem ms_bool (y : ι → Bool → R) : (ms fun p : ι × Bool => y p.1 p.2) =
    (ms fun i => (2⁻¹ : ℝ) • (y i true - y i false)) + ms fun i => (2⁻¹ : ℝ) • (y i true + y i false) := by
  simp only [ms, av, Fintype.sum_prod_type, smul_sum, ← sum_add_distrib]
  --> ⊢ ∑ x, ∑ x_1, (↑(Fintype.card (ι × Bool)))⁻¹ • tw (y x x_1) = ∑ x, ((↑(Fintype.card ι))⁻¹ • tw (2⁻¹ • (y x true - y x false)) + (↑(Fintype.card ι))⁻¹ • tw (2⁻¹ • (y x true + y x false)))
  refine sum_congr rfl fun i _ => ?_
  --> i : ι;  x✝ : i ∈ univ
  --> ⊢ ∑ x, (↑(Fintype.card (ι × Bool)))⁻¹ • tw (y i x) = (↑(Fintype.card ι))⁻¹ • tw (2⁻¹ • (y i true - y i false)) + (↑(Fintype.card ι))⁻¹ • tw (2⁻¹ • (y i true + y i false))
  simp only [tw_eq, TensorProduct.sub_tmul, TensorProduct.tmul_sub, TensorProduct.add_tmul,
    TensorProduct.tmul_add, TensorProduct.smul_tmul_smul, Fintype.sum_bool, Fintype.card_prod, Fintype.card_bool]
  --> ⊢ (↑(Fintype.card ι * 2))⁻¹ • y i true ⊗ₜ[ℝ] y i true + (↑(Fintype.card ι * 2))⁻¹ • y i false ⊗ₜ[ℝ] y i false = (↑(Fintype.card ι))⁻¹ • (2⁻¹ * 2⁻¹) • (y i true ⊗ₜ[ℝ] y i true - y i false ⊗ₜ[ℝ] y i true - (y i true ⊗ₜ[ℝ] y i false - y i false ⊗ₜ[ℝ] y i false)) + (↑(Fintype.card ι))⁻¹ • (2⁻¹ * 2⁻¹) • (y i true ⊗ₜ[ℝ] y i true + y i false ⊗ₜ[ℝ] y i true + (y i true ⊗ₜ[ℝ] y i false + y i false ⊗ₜ[ℝ] y i false))
  module

def cone : Subsemiring (R ⊗[ℝ] R) where
  carrier := {X | ∀ L : R ⊗[ℝ] R →ₗ[ℝ] ℝ, (∀ x, 0 ≤ L (tw x)) → 0 ≤ L X}
  zero_mem' := by simp
  one_mem' L h := h 1
  add_mem' a b L h := (add_nonneg (a L h) (b L h)).trans_eq (L.map_add ..).symm
  mul_mem' {_ Y} a b L h := a (L ∘ₗ .mulRight ℝ Y) fun x => b (L ∘ₗ .mulLeft ℝ (tw x)) fun y => by simpa using h (x * y)

theorem tw_mem (x : R) : tw x ∈ cone := fun _ h => h x

theorem ms_mem (y : ι → R) : ms y ∈ cone := fun L h => (expect_nonneg fun _ _ => h _).trans_eq (map_av L _).symm

variable (I : R →ₗ[ℝ] ℝ) {x y z : R ⊗[ℝ] R}

theorem two_nonneg (h : x ∈ cone) : 0 ≤ two I x := h _ fun _ => mul_self_nonneg _

theorem two_mono (hx : x ∈ cone) (hy : y ∈ cone) (hz : z ∈ cone) (n : ℕ) : two I (y ^ n * z) ≤ two I ((x + y) ^ n * z) := by
  rw [add_pow, sum_mul, map_sum]
  --> ⊢ (two I) (y ^ n * z) ≤ ∑ x_1 ∈ range (n + 1), (two I) (x ^ x_1 * y ^ (n - x_1) * ↑(n.choose x_1) * z)
  refine le_trans (by simp) (single_le_sum (fun i _ => two_nonneg I ?_) (mem_range.2 n.succ_pos))
  --> i : ℕ;  x✝ : i ∈ range (n + 1)  ⊢ x ^ i * y ^ (n - i) * ↑(n.choose i) * z ∈ cone
  exact mul_mem (mul_mem (mul_mem (pow_mem hx _) (pow_mem hy _)) (natCast_mem ..)) hz

theorem spectrum (hx : x ∈ cone) (hy : y ∈ cone) {k m : ℕ} (h : k ≤ m + 1) :
    (k + 1) * (two I ((x + y) ^ (m + 1)) - two I (y ^ (m + 1))) ≤ (m + 1) * two I ((x + y) ^ m * x) +
      ∑ j ∈ range k, (k - j : ℕ) * (m + 1).choose (j + 1) * two I (y ^ (m - j) * x ^ (j + 1)) := by
  set a := fun j => two I (y ^ (m - j) * x ^ (j + 1))
  have e (n : ℕ) (z) : two I (z * n) = n * two I z := by simp only [mul_comm z, ← nsmul_eq_mul, map_nsmul]
  have e1 : two I ((x + y) ^ (m + 1)) - two I (y ^ (m + 1)) = ∑ j ∈ range (m + 1), (m + 1).choose (j + 1) * a j := by
    rw [add_pow, map_sum, sum_range_succ']; /-> ⊢ ∑ k ∈ range (m + 1), (two I) (x ^ (k + 1) * y ^ (m + 1 - (k + 1)) * ↑((m + 1).choose (k + 1))) + (two I) (x ^ 0 * y ^ (m + 1 - 0) * ↑((m + 1).choose 0)) - (two I) (y ^ (m + 1)) = … -/ simp [e, a, mul_comm (y ^ _)]
  have e2 : two I ((x + y) ^ m * x) = ∑ j ∈ range (m + 1), m.choose j * a j := by
    simp only [add_pow, sum_mul, map_sum, a, ← e]; congr! 2; /-> a✝ : x✝ ∈ range (m + 1)  ⊢ x ^ x✝ * y ^ (m - x✝) * ↑(m.choose x✝) * x = y ^ (m - x✝) * x ^ (x✝ + 1) * ↑(m.choose x✝) -/ ring
  rw [e1, e2, sum_subset (range_mono h) fun j _ hj => by simp_all, mul_sum, mul_sum, ← sum_add_distrib]
  --> ⊢ ∑ i ∈ range (m + 1), (↑k + 1) * (↑((m + 1).choose (i + 1)) * a i) ≤ ∑ x_1 ∈ range (m + 1), ((↑m + 1) * (↑(m.choose x_1) * a x_1) + ↑(k - x_1) * ↑((m + 1).choose (x_1 + 1)) * (two I) (y ^ (m - x_1) * x ^ (x_1 + 1)))
  refine sum_le_sum fun j _ => ?_
  --> j : ℕ;  x✝ : j ∈ range (m + 1)
  --> ⊢ (↑k + 1) * (↑((m + 1).choose (j + 1)) * a j) ≤ (↑m + 1) * (↑(m.choose j) * a j) + ↑(k - j) * ↑((m + 1).choose (j + 1)) * (two I) (y ^ (m - j) * x ^ (j + 1))
  rw [← mul_assoc, ← mul_assoc, ← add_mul]
  --> ⊢ (↑k + 1) * ↑((m + 1).choose (j + 1)) * a j ≤ ((↑m + 1) * ↑(m.choose j) + …) * a j
  refine mul_le_mul_of_nonneg_right ?_ (two_nonneg I (mul_mem (pow_mem hy _) (pow_mem hx _)))
  --> ⊢ (↑k + 1) * ↑((m + 1).choose (j + 1)) ≤ (↑m + 1) * ↑(m.choose j) + ↑(k - j) * ↑((m + 1).choose (j + 1))
  norm_cast
  --> ⊢ (k + 1) * (m + 1).choose (j + 1) ≤ (m + 1) * m.choose j + (k - j) * (m + 1).choose (j + 1)
  rw [Nat.add_one_mul_choose_eq m, mul_comm _ (j + 1), ← add_mul]
  --> ⊢ (k + 1) * (m + 1).choose (j + 1) ≤ (j + 1 + (k - j)) * (m + 1).choose (j + 1)
  exact Nat.mul_le_mul_right _ (by omega)

end
end U

end

section -- U.Poin


/-! A Poincaré inequality for the ground state energy, sharpened by gauge and permutation symmetry. -/
namespace U
open Finset
open scoped BigOperators TensorProduct
noncomputable section

variable {V R : Type} [Fintype V] [DecidableEq V] [CommRing R] [Algebra ℝ R]

variable (V) in
def Ex (m : ℕ) (g : ℕ → ℝ) : ℝ := 𝔼 G : Fin m → V × V × Bool, g (gs (∑ e, sg (G e)))

variable (V R) in
/-- Signed measures on landscapes, and the integral of `f` of the ground state energy. -/
structure Conv (f : ℕ → ℝ) where
  δ : ((V → Bool) → ℕ) → R
  I : R →ₗ[ℝ] ℝ
  zero : δ 0 = 1
  add (H K) : δ H * δ K = δ (H + K)
  val (H) : I (δ H) = f (gs H)
  sym (π : (V → Bool) → V → Bool) : π.Surjective → ∃ γ : R →ₐ[ℝ] R, (∀ x, I (γ x) = I x) ∧ ∀ H, γ (δ H) = δ (H ∘ π)

open AddMonoidAlgebra in
def conv (f) : Conv V (AddMonoidAlgebra ℝ ((V → Bool) → ℕ)) f where
  δ H := single H 1
  I := Finsupp.linearCombination ℝ (fun H => f (gs H)) ∘ₗ (coeffLinearEquiv ℝ).toLinearMap
  zero := rfl
  add := by simp
  val := by simp
  sym π h := by
    --> ⊢ ∃ γ, (∀ (x : ℝ[(V → Bool) → ℕ]), ((Finsupp.linearCombination ℝ fun H => f (gs H)) ∘ₗ ↑(coeffLinearEquiv ℝ)) (γ x) = ((Finsupp.linearCombination ℝ fun H => f (gs H)) ∘ₗ ↑(coeffLinearEquiv ℝ)) x) ∧ ∀ (H : (V → Bool) → ℕ), γ (single H 1) = single (H ∘ π) 1
    refine ⟨mapDomainAlgHom ℝ ℝ ⟨⟨(· ∘ π), rfl⟩, fun _ _ => rfl⟩, fun x => ?_, by simp⟩
    --> x : ℝ[(V → Bool) → ℕ]
    --> ⊢ … ((mapDomainAlgHom ℝ ℝ { toFun := fun x => x ∘ π, map_zero' := ⋯, map_add' := ⋯ }) x) = …
    have : ∀ H, gs (H ∘ π) = gs H := h.iInf_comp
    induction x using induction_linear with
    --> a b : ℝ[(V → Bool) → ℕ]
    --> ha : ((Finsupp.linearCombination ℝ fun H => f (gs H)) ∘ₗ ↑(coeffLinearEquiv ℝ)) ((mapDomainAlgHom ℝ ℝ { toFun := fun x => x ∘ π, map_zero' := ⋯, map_add' := ⋯ }) a) = ((Finsupp.linearCombination ℝ fun H => f (gs H)) ∘ₗ ↑(coeffLinearEquiv ℝ)) a
    --> hb : ((Finsupp.linearCombination ℝ fun H => f (gs H)) ∘ₗ ↑(coeffLinearEquiv ℝ)) ((mapDomainAlgHom ℝ ℝ { toFun := fun x => x ∘ π, map_zero' := ⋯, map_add' := ⋯ }) b) = ((Finsupp.linearCombination ℝ fun H => f (gs H)) ∘ₗ ↑(coeffLinearEquiv ℝ)) b
    --> ⊢ … (… (a + b)) = … (a + b)
    | add a b ha hb => simp only [map_add, ha, hb]
    | _ => simp [this]

theorem gs_sum (H : (V → Bool) → ℕ) {j} (G : Fin j → V × V × Bool) : gs (H + ∑ e, sg (G e)) ≤ gs H + j := by
  obtain ⟨σ, h⟩ := gs_eq H
  --> σ : V → Bool;  h : H σ = gs H
  refine (gs_le _ σ).trans ?_
  --> ⊢ (H + ∑ e, sg (G e)) σ ≤ gs H + j
  simpa [h] using sum_le_card_nsmul univ (fun e => sg (G e) σ) 1 fun _ _ => Bool.toNat_le _

theorem gs_pair (H : (V → Bool) → ℕ) (u v) : gs H ≤ gs (H + sg (u, v, true)) ∧ gs H ≤ gs (H + sg (u, v, false)) ∧
    gs (H + sg (u, v, true)) + gs (H + sg (u, v, false)) ≤ 2 * gs H + 1 := by
  refine ⟨gs_mono .., gs_mono .., ?_⟩
  --> ⊢ gs (H + sg (u, v, true)) + gs (H + sg (u, v, false)) ≤ 2 * gs H + 1
  obtain ⟨σ, h⟩ := gs_eq H
  --> σ : V → Bool;  h : H σ = gs H
  have h1 (b) := gs_le (H + sg (u, v, b)) σ
  --> h1 : ∀ (b : Bool), gs (H + sg (u, v, b)) ≤ (H + sg (u, v, b)) σ
  have h2 : sg (u, v, true) σ + sg (u, v, false) σ = 1 := by simp only [sg]; cases σ u ^^ σ v <;> rfl
  simp only [Pi.add_apply, Bool.forall_bool] at h1
  --> h1 : gs (H + sg (u, v, false)) ≤ H σ + sg (u, v, false) σ ∧ gs (H + sg (u, v, true)) ≤ H σ + sg (u, v, true) σ
  omega

def chi (τ : Finset V) (v : V) : ℝ := if v ∈ τ then -1 else 1

def mom (N j : ℕ) : ℝ := (∑ k ∈ range (N + 1), N.choose k * (1 - 2 * (k / N : ℝ)) ^ (2 * j)) / 2 ^ N

def chis {j} (P : Fin j → V × V) (τ : Finset V) : ℝ := ∏ e, chi τ (P e).1 * chi τ (P e).2

theorem chis_mean [Nonempty V] (j) : 𝔼 P : Fin j → V × V, 𝔼 τ, chis P τ = mom (Fintype.card V) j := by
  have h (τ : Finset V) : 𝔼 P : Fin j → V × V, chis P τ = (1 - 2 * (#τ / Fintype.card V : ℝ)) ^ (2 * j) := by
    have e (v) : chi τ v = 1 - 2 * if v ∈ τ then 1 else 0 := by grind [chi]
    have : 𝔼 v, chi τ v = 1 - 2 * (#τ / Fintype.card V : ℝ) := by
      simp only [e, expect_sub_distrib, Fintype.expect_const, ← mul_expect]
      --> ⊢ (1 - 2 * 𝔼 i, if i ∈ τ then 1 else 0) = 1 - 2 * (↑(#τ) / ↑(Fintype.card V))
      rw [Fintype.expect_eq_sum_div_card]; /-> ⊢ 1 - 2 * ((∑ i, if i ∈ τ then 1 else 0) / ↑(Fintype.card V)) = 1 - 2 * (↑(#τ) / ↑(Fintype.card V)) -/ simp
    rw [← this, pow_mul, sq, expect_mul_expect, ← expect_product', expect_pow]; /-> ⊢ 𝔼 P, chis P τ = 𝔼 p ∈ Fintype.piFinset fun x => univ ×ˢ univ, ∏ i, chi τ (p i).1 * chi τ (p i).2 -/ rfl
  rw [expect_comm, expect_congr rfl fun τ _ => h τ, Fintype.expect_eq_sum_div_card, ← powerset_univ,
    sum_powerset_apply_card fun k : ℕ => (1 - 2 * (k / Fintype.card V : ℝ)) ^ (2 * j)]
  --> ⊢ (∑ m ∈ range (#univ + 1), (#univ).choose m • (1 - 2 * (↑m / ↑(Fintype.card V))) ^ (2 * j)) / ↑(Fintype.card (Finset V)) = mom (Fintype.card V) j
  simp [mom]

theorem chis_le {j} (P : Fin j → V × V) {X b : ℝ} (h : X ≤ b) (h0 : ∀ τ, chis P τ ≠ 1 → X = 0) : X ≤ (𝔼 τ, chis P τ) * b := by
  by_cases! h1 : ∀ τ, chis P τ = 1
  --> h1 : ∀ (τ : Finset V), chis P τ = 1
  · simpa [h1]
  --> h1 : ∃ τ, chis P τ ≠ 1
  obtain ⟨ρ, hρ⟩ := h1
  --> ρ : Finset V;  hρ : chis P ρ ≠ 1
  have : chis P ρ * 𝔼 τ, chis P τ = 𝔼 τ, chis P τ := by
    rw [mul_expect]
    --> ⊢ 𝔼 i, chis P ρ * chis P i = 𝔼 τ, chis P τ
    refine Fintype.expect_bijective _ (symmDiff_right_involutive ρ).bijective _ _ fun τ => ?_
    --> τ : Finset V  ⊢ chis P ρ * chis P τ = chis P (symmDiff ρ τ)
    rw [chis, chis, ← prod_mul_distrib]
    --> ⊢ ∏ x, chi ρ (P x).1 * chi ρ (P x).2 * (chi τ (P x).1 * chi τ (P x).2) = chis P (symmDiff ρ τ)
    exact prod_congr rfl fun e _ => by simp only [chi, mem_symmDiff]; /-> e : Fin j;  x✝ : e ∈ univ  ⊢ ((if (P e).1 ∈ ρ then -1 else 1) * if (P e).2 ∈ ρ then -1 else 1) * ((if (P e).1 ∈ τ then -1 else 1) * if (P e).2 ∈ τ then -1 else 1) = (if (P e).1 ∈ ρ ∧ (P e).1 ∉ τ ∨ (P e).1 ∈ τ ∧ (P e).1 ∉ ρ then -1 else 1) * if (P e).2 ∈ ρ ∧ (P e).2 ∉ τ ∨ (P e).2 ∈ τ ∧ (P e).2 ∉ ρ then -1 else 1 -/ grind
  simp [h0 ρ hρ, eq_zero_of_mul_eq_self_left hρ this]

namespace Conv
variable {f g₁ g₂ : ℕ → ℝ} (c : Conv V R f)

def ev (p : V × V) : R := (2⁻¹ : ℝ) • (c.δ (sg (p.1, p.2, true)) + c.δ (sg (p.1, p.2, false)))

def od (p : V × V) : R := (2⁻¹ : ℝ) • (c.δ (sg (p.1, p.2, true)) - c.δ (sg (p.1, p.2, false)))

theorem act (ρ : Equiv.Perm V) (τ : Finset V) : ∃ γ : R →ₐ[ℝ] R, (∀ x, c.I (γ x) = c.I x) ∧
    ∀ p, γ (c.ev p) = c.ev (ρ p.1, ρ p.2) ∧ γ (c.od p) = (chi τ p.1 * chi τ p.2) • c.od (ρ p.1, ρ p.2) := by
  obtain ⟨γ, h1, h2⟩ := c.sym (fun σ v => σ (ρ v) ^^ decide (v ∈ τ)) fun σ => ⟨fun v => σ (ρ.symm v) ^^ decide (ρ.symm v ∈ τ), by simp⟩
  --> γ : R →ₐ[ℝ] R;  h1 : ∀ (x : R), c.I (γ x) = c.I x
  --> h2 : ∀ (H : (V → Bool) → ℕ), γ (c.δ H) = c.δ (H ∘ fun σ v => σ (ρ v) ^^ decide (v ∈ τ))
  have e (u v b) : γ (c.δ (sg (u, v, b))) = c.δ (sg (ρ u, ρ v, decide (u ∈ τ) ^^ decide (v ∈ τ) ^^ b)) := by
    rw [h2]; congr 1; ext σ; simp only [sg, Function.comp]
    --> σ : V → Bool
    --> ⊢ (σ (ρ u) ^^ decide (u ∈ τ) ^^ (σ (ρ v) ^^ decide (v ∈ τ)) ^^ b).toNat = (σ (ρ u) ^^ σ (ρ v) ^^ (decide (u ∈ τ) ^^ decide (v ∈ τ) ^^ b)).toNat
    generalize σ (ρ u) = w, σ (ρ v) = x, decide (u ∈ τ) = y, decide (v ∈ τ) = z
    --> w x y z : Bool  ⊢ (w ^^ y ^^ (x ^^ z) ^^ b).toNat = (w ^^ x ^^ (y ^^ z ^^ b)).toNat
    revert w x y z b; /-> ⊢ ∀ (b w x y z : Bool), (w ^^ y ^^ (x ^^ z) ^^ b).toNat = (w ^^ x ^^ (y ^^ z ^^ b)).toNat -/ decide
  refine ⟨γ, h1, fun (u, v) => ?_⟩
  --> x✝ : V × V;  u v : V
  --> ⊢ γ (c.ev (u, v)) = c.ev (ρ (u, v).1, ρ (u, v).2) ∧ γ (c.od (u, v)) = (chi τ (u, v).1 * chi τ (u, v).2) • c.od (ρ (u, v).1, ρ (u, v).2)
  by_cases hu : u ∈ τ <;> by_cases hv : v ∈ τ <;> simp [ev, od, e, chi, hu, hv, add_comm, sub_eq_add_neg]

theorem prod {ι : Type} (s : Finset ι) (H : ι → _) : ∏ i ∈ s, c.δ (H i) = c.δ (∑ i ∈ s, H i) := by
  induction s using cons_induction <;> simp [c.zero, c.add, *]

theorem pow (n X) : two c.I ((ms c.od + ms c.ev) ^ n * X) = 𝔼 G : Fin n → V × V × Bool, two c.I (tw (c.δ (∑ e, sg (G e))) * X) := by
  have : ms c.od + ms c.ev = ms fun i => c.δ (sg i) :=
    (ms_bool fun (p : V × V) b => c.δ (sg (p.1, p.2, b))).symm.trans (by simp [ms, av, Fintype.sum_prod_type, mul_assoc])
  rw [this, ms_pow, ms, av_mul, map_av]; /-> ⊢ 𝔼 i, (two c.I) (tw (∏ e, c.δ (sg (i e))) * X) = 𝔼 G, (two c.I) (tw (c.δ (∑ e, sg (G e))) * X) -/ simp only [prod]

theorem mean (n) : c.I (av c.ev ^ n) = Ex V n f := by
  have : av c.ev = av fun i => c.δ (sg i) := by
    simp only [av, ev, Fintype.sum_prod_type, ← smul_sum, Fintype.sum_bool, Fintype.card_prod, Fintype.card_bool]; /-> ⊢ (↑(Fintype.card V * Fintype.card V))⁻¹ • 2⁻¹ • ∑ x, ∑ x_1, (c.δ (sg (x, x_1, true)) + c.δ (sg (x, x_1, false))) = (↑(Fintype.card V * (Fintype.card V * 2)))⁻¹ • ∑ x, ∑ x_1, (c.δ (sg (x, x_1, true)) + c.δ (sg (x, x_1, false))) -/ module
  simp only [this, av_pow, map_av, prod, c.val, Ex]

variable [Nontrivial V]

theorem bound {n j X} {g : ℕ → ℝ} (a : ℝ) (h : ∀ H y, gs H ≤ y → y ≤ gs H + j → two c.I (tw (c.δ H) * X) ≤ a * g y) :
    two c.I ((ms c.od + ms c.ev) ^ n * X) ≤ a * Ex V (n + j) g := by
  have := T_pow (sg (V := V)) (n + j) (fun H => g (gs H)) 0
  --> this : (T sg ^ (n + j)) (fun H => g (gs H)) 0 = 𝔼 G, g (gs (0 + ∑ e, sg (G e)))
  simp only [pow_add, Module.End.mul_apply, T_pow, zero_add] at this
  --> this : 𝔼 i, 𝔼 G, g (gs (∑ e, sg (i e) + ∑ e, sg (G e))) = 𝔼 i, g (gs (∑ e, sg (i e)))
  simp only [Ex, ← this, pow, mul_expect]
  --> ⊢ 𝔼 G, (two c.I) (tw (c.δ (∑ e, sg (G e))) * X) ≤ 𝔼 i, 𝔼 i_1, a * g (gs (∑ e, sg (i e) + ∑ e, sg (i_1 e)))
  exact expect_le_expect fun G _ => le_expect univ_nonempty fun _ _ => h _ _ (gs_mono ..) (gs_sum ..)

theorem step (H p) : ∃ r : ℝ, (r = 0 ∨ r = 1) ∧ c.I (c.δ H * c.ev p) = f (gs H) + (f (gs H + 1) - f (gs H)) / 2 * r ∧
    c.I (c.δ H * c.od p) ^ 2 = (f (gs H + 1) - f (gs H)) ^ 2 / 4 * r := by
  simp only [ev, od, mul_smul_comm, mul_add, mul_sub, c.add, map_smul, map_add, map_sub, c.val, smul_eq_mul]
  --> ⊢ ∃ r, (r = 0 ∨ r = 1) ∧ 2⁻¹ * f (gs (H + sg (p.1, p.2, true))) + 2⁻¹ * f (gs (H + sg (p.1, p.2, false))) = … ∧ (2⁻¹ * f (gs (H + sg (p.1, p.2, true))) - 2⁻¹ * f (gs (H + sg (p.1, p.2, false)))) ^ 2 = …
  have := gs_pair H p.1 p.2
  --> this : gs H ≤ gs (H + sg (p.1, p.2, true)) ∧ gs H ≤ gs (H + sg (p.1, p.2, false)) ∧ gs (H + sg (p.1, p.2, true)) + gs (H + sg (p.1, p.2, false)) ≤ 2 * gs H + 1
  generalize gs (H + sg (_, _, true)) = a, gs (H + sg (_, _, false)) = b, gs H = y at *
  --> a b y : ℕ;  this : y ≤ a ∧ y ≤ b ∧ a + b ≤ 2 * y + 1
  --> ⊢ ∃ r, (r = 0 ∨ r = 1) ∧ 2⁻¹ * f a + 2⁻¹ * f b = f y + (f (y + 1) - f y) / 2 * r ∧ (2⁻¹ * f a - 2⁻¹ * f b) ^ 2 = (f (y + 1) - f y) ^ 2 / 4 * r
  obtain ⟨h, k⟩ | ⟨h, k⟩ | ⟨h, k⟩ : a = y ∧ b = y ∨ a = y + 1 ∧ b = y ∨ a = y ∧ b = y + 1 := by omega
  exacts [⟨0, by grind⟩, ⟨1, by grind⟩, ⟨1, by grind⟩]

theorem odds {j} (P : Fin (j + 1) → V × V) (H) {b : ℝ} (h : ∀ z, gs H ≤ z → z ≤ gs H + j → (f (z + 1) - f z) ^ 2 ≤ b) :
    c.I (c.δ H * ∏ e, c.od (P e)) ^ 2 ≤ 4⁻¹ * b := by
  induction j generalizing H with
  | zero =>
    --> P : Fin (0 + 1) → V × V;  h : ∀ (z : ℕ), gs H ≤ z → z ≤ gs H + 0 → (f (z + 1) - f z) ^ 2 ≤ b
    obtain ⟨r, hr, -, e⟩ := c.step H (P 0)
    --> r : ℝ;  hr : r = 0 ∨ r = 1;  e : c.I (c.δ H * c.od (P 0)) ^ 2 = (f (gs H + 1) - f (gs H)) ^ 2 / 4 * r
    rw [Fin.prod_univ_one, e]
    --> ⊢ (f (gs H + 1) - f (gs H)) ^ 2 / 4 * r ≤ 4⁻¹ * b
    rcases hr with rfl | rfl <;> linarith [h _ le_rfl le_rfl, sq_nonneg (f (gs H + 1) - f (gs H))]
  | succ j ih =>
    --> ih : ∀ (P : Fin (j + 1) → V × V) (H : (V → Bool) → ℕ), (∀ (z : ℕ), gs H ≤ z → z ≤ gs H + j → (f (z + 1) - f z) ^ 2 ≤ b) → c.I (c.δ H * ∏ e, c.od (P e)) ^ 2 ≤ 4⁻¹ * b
    --> P : Fin (j + 1 + 1) → V × V;  h : ∀ (z : ℕ), gs H ≤ z → z ≤ gs H + (j + 1) → (f (z + 1) - f z) ^ 2 ≤ b
    have := gs_pair H (P 0).1 (P 0).2
    --> this : gs H ≤ gs (H + sg ((P 0).1, (P 0).2, true)) ∧ gs H ≤ gs (H + sg ((P 0).1, (P 0).2, false)) ∧ gs (H + sg ((P 0).1, (P 0).2, true)) + gs (H + sg ((P 0).1, (P 0).2, false)) ≤ 2 * gs H + 1
    have k (t) := ih (P ·.succ) (H + sg ((P 0).1, (P 0).2, t)) (by cases t <;> grind)
    --> k : ∀ (t : Bool), c.I (c.δ (H + sg ((P 0).1, (P 0).2, t)) * ∏ e, c.od (P e.succ)) ^ 2 ≤ 4⁻¹ * b
    rw [Fin.prod_univ_succ, ← mul_assoc]
    --> ⊢ c.I (c.δ H * c.od (P 0) * ∏ i, c.od (P i.succ)) ^ 2 ≤ 4⁻¹ * b
    generalize ∏ e : Fin (j + 1), c.od (P e.succ) = x at k
    --> x : R;  k : ∀ (t : Bool), c.I (c.δ (H + sg ((P 0).1, (P 0).2, t)) * x) ^ 2 ≤ 4⁻¹ * b
    --> ⊢ c.I (c.δ H * c.od (P 0) * x) ^ 2 ≤ 4⁻¹ * b
    simp only [od, mul_smul_comm, smul_mul_assoc, sub_mul, mul_sub, c.add, map_smul, map_sub, smul_eq_mul]
    --> ⊢ (2⁻¹ * c.I (c.δ (H + sg ((P 0).1, (P 0).2, true)) * x) - 2⁻¹ * c.I (c.δ (H + sg ((P 0).1, (P 0).2, false)) * x)) ^ 2 ≤ 4⁻¹ * b
    exact (fun u v (_ : u ^ 2 ≤ 4⁻¹ * b) (_ : v ^ 2 ≤ 4⁻¹ * b) => show (2⁻¹ * u - 2⁻¹ * v) ^ 2 ≤ 4⁻¹ * b by
      linarith [sq_nonneg (u + v)]) _ _ (k _) (k _)

theorem cycles (h : ∀ z y, z ≤ y + 8 → y ≤ z + 8 → (f (z + 1) - f z) ^ 2 ≤ g₂ y) (n) {j} (hj : j < 7) :
    two c.I (ms c.ev ^ n * ms c.od ^ (j + 1)) ≤ mom (Fintype.card V) (j + 1) * (4⁻¹ * Ex V (n + (j + 1)) g₂) := by
  rw [ms_pow c.od, ms.eq_1 fun _ => ∏ _, _, mul_av, map_av, ← chis_mean, expect_mul]
  --> ⊢ 𝔼 i, (two c.I) (ms c.ev ^ n * tw (∏ x, c.od (i x))) ≤ 𝔼 i, (𝔼 τ, chis i τ) * (4⁻¹ * Ex V (n + (j + 1)) g₂)
  refine expect_le_expect fun P _ => chis_le P ?_ fun τ hτ => ?_
  --> P : Fin (j + 1) → V × V;  x✝ : P ∈ univ
  --> ⊢ (two c.I) (ms c.ev ^ n * tw (∏ x, c.od (P x))) ≤ 4⁻¹ * Ex V (n + (j + 1)) g₂
  · refine (two_mono _ (ms_mem c.od) (ms_mem _) (tw_mem _) _).trans (c.bound _ fun H y _ _ => ?_)
    --> H : (V → Bool) → ℕ;  y : ℕ;  x✝¹ : gs H ≤ y;  x✝ : y ≤ gs H + (j + 1)
    --> ⊢ (two c.I) (tw (c.δ H) * tw (∏ x, c.od (P x))) ≤ 4⁻¹ * g₂ y
    rw [← map_mul, two_tw]
    --> ⊢ c.I (c.δ H * ∏ x, c.od (P x)) ^ 2 ≤ 4⁻¹ * g₂ y
    exact c.odds _ _ fun z _ _ => h _ _ (by omega) (by omega)
  --> P : Fin (j + 1) → V × V;  x✝ : P ∈ univ;  τ : Finset V;  hτ : chis P τ ≠ 1
  --> ⊢ (two c.I) (ms c.ev ^ n * tw (∏ x, c.od (P x))) = 0
  · rw [ms_pow, ms, av_mul, map_av]
    --> ⊢ 𝔼 i, (two c.I) (tw (∏ e, c.ev (i e)) * tw (∏ x, c.od (P x))) = 0
    refine expect_eq_zero fun G _ => ?_
    --> G : Fin n → V × V;  x✝ : G ∈ univ  ⊢ (two c.I) (tw (∏ e, c.ev (G e)) * tw (∏ x, c.od (P x))) = 0
    obtain ⟨γ, h1, h2⟩ := c.act 1 τ
    --> γ : R →ₐ[ℝ] R;  h1 : ∀ (x : R), c.I (γ x) = c.I x
    --> h2 : ∀ (p : V × V), γ (c.ev p) = c.ev (1 p.1, 1 p.2) ∧ γ (c.od p) = (chi τ p.1 * chi τ p.2) • c.od (1 p.1, 1 p.2)
    rw [← map_mul, two_tw, sq_eq_zero_iff]
    --> ⊢ c.I ((∏ e, c.ev (G e)) * ∏ x, c.od (P x)) = 0
    refine eq_zero_of_mul_eq_self_left hτ (.trans ?_ (h1 _))
    --> ⊢ chis P τ * c.I ((∏ e, c.ev (G e)) * ∏ x, c.od (P x)) = c.I (γ ((∏ e, c.ev (G e)) * ∏ x, c.od (P x)))
    simp [h2, prod_smul, chis]

theorem loops (h : ∀ z y, z ≤ y → y ≤ z + 1 → (f (z + 1) - f z) ^ 2 ≤ g₁ y) (n) :
    two c.I (tw (av c.ev) ^ n * (ms c.ev - tw (av c.ev))) ≤ 4⁻¹ * Ex V (n + 1) g₁ / Fintype.card V := by
  obtain ⟨a, b, ab⟩ := exists_pair_ne V
  --> a b : V;  ab : a ≠ b
  set z := fun p => c.I (av c.ev ^ n * c.ev p)
  have key (p) : (z p - z (a, b)) ^ 2 ≤ if p.1 = p.2 then 4⁻¹ * Ex V (n + 1) g₁ else 0 := by
    split_ifs with hp
    --> hp : p.1 = p.2  ⊢ (z p - z (a, b)) ^ 2 ≤ 4⁻¹ * Ex V (n + 1) g₁
    · have := two_mono c.I (add_mem (ms_mem c.od) (ms_mem (c.ev · - av c.ev))) (tw_mem (av c.ev)) (tw_mem (c.ev p - c.ev (a, b))) n
      --> this : (two c.I) (tw (av c.ev) ^ n * tw (c.ev p - c.ev (a, b))) ≤ (two c.I) (((ms c.od + ms fun x => c.ev x - av c.ev) + tw (av c.ev)) ^ n * tw (c.ev p - c.ev (a, b)))
      rw [← ms_sub, add_assoc, sub_add_cancel, ← map_pow, ← map_mul, two_tw, mul_sub, map_sub] at this
      --> this : (c.I (av c.ev ^ n * c.ev p) - c.I (av c.ev ^ n * c.ev (a, b))) ^ 2 ≤ (two c.I) ((ms c.od + ms c.ev) ^ n * tw (c.ev p - c.ev (a, b)))
      refine this.trans (c.bound _ fun H y h1 h2 => ?_)
      --> H : (V → Bool) → ℕ;  y : ℕ;  h1 : gs H ≤ y;  h2 : y ≤ gs H + 1
      --> ⊢ (two c.I) (tw (c.δ H) * tw (c.ev p - c.ev (a, b))) ≤ 4⁻¹ * g₁ y
      obtain ⟨r, hr, e, -⟩ := c.step H p
      --> r : ℝ;  hr : r = 0 ∨ r = 1;  e : c.I (c.δ H * c.ev p) = f (gs H) + (f (gs H + 1) - f (gs H)) / 2 * r
      obtain ⟨r', hr', e', -⟩ := c.step H (a, b)
      --> r' : ℝ;  hr' : r' = 0 ∨ r' = 1
      --> e' : c.I (c.δ H * c.ev (a, b)) = f (gs H) + (f (gs H + 1) - f (gs H)) / 2 * r'
      rw [← map_mul, two_tw, mul_sub, map_sub, e, e']
      --> ⊢ (f (gs H) + (f (gs H + 1) - f (gs H)) / 2 * r - (f (gs H) + (f (gs H + 1) - f (gs H)) / 2 * r')) ^ 2 ≤ 4⁻¹ * g₁ y
      rcases hr with rfl | rfl <;> rcases hr' with rfl | rfl <;> linarith [h _ _ h1 h2, sq_nonneg (f (gs H + 1) - f (gs H))]
    --> hp : ¬p.1 = p.2  ⊢ (z p - z (a, b)) ^ 2 ≤ 0
    · obtain ⟨ρ, ha, hb⟩ : ∃ ρ : Equiv.Perm V, ρ p.1 = a ∧ ρ p.2 = b :=
        ⟨(Equiv.swap p.1 a).trans (.swap (Equiv.swap p.1 a p.2) b), by simp; /-> ⊢ (Equiv.swap ((Equiv.swap p.1 a) p.2) b) a = a -/ grind⟩
      obtain ⟨γ, h1, h2⟩ := c.act ρ ∅
      --> γ : R →ₐ[ℝ] R;  h1 : ∀ (x : R), c.I (γ x) = c.I x
      --> h2 : ∀ (p : V × V), γ (c.ev p) = c.ev (ρ p.1, ρ p.2) ∧ γ (c.od p) = (chi ∅ p.1 * chi ∅ p.2) • c.od (ρ p.1, ρ p.2)
      have : γ (av c.ev) = av c.ev := by
        simp only [av, map_smul, map_sum, h2]; congr 1; /-> ⊢ ∑ x, c.ev (ρ x.1, ρ x.2) = ∑ i, c.ev i -/ exact (ρ.prodCongr ρ).sum_comp c.ev
      simp only [z]; rw [← h1]; /-> ⊢ (c.I (γ (av c.ev ^ n * c.ev p)) - c.I (av c.ev ^ n * c.ev (a, b))) ^ 2 ≤ 0 -/ simp [this, h2, ha, hb]
  refine le_trans ?_ ((expect_le_expect (s := univ) fun p _ => key p).trans_eq ?_)
  --> ⊢ (two c.I) (tw (av c.ev) ^ n * (ms c.ev - tw (av c.ev))) ≤ 𝔼 i, (z i - z (a, b)) ^ 2
  · rw [← map_pow, mul_sub, map_sub, ms, mul_av, map_av]
    --> ⊢ 𝔼 i, (two c.I) (tw (av c.ev ^ n) * tw (c.ev i)) - (two c.I) (tw (av c.ev ^ n) * tw (av c.ev)) ≤ 𝔼 i, (z i - z (a, b)) ^ 2
    simp only [← map_mul, two_tw, mul_av, map_av, sub_sq, expect_add_distrib, expect_sub_distrib, ← expect_mul, ← mul_expect, Fintype.expect_const]
    --> ⊢ 𝔼 i, c.I (av c.ev ^ n * c.ev i) ^ 2 - (𝔼 i, c.I (av c.ev ^ n * c.ev i)) ^ 2 ≤ 𝔼 i, z i ^ 2 - (2 * 𝔼 i, z i) * z (a, b) + z (a, b) ^ 2
    linarith [sq_nonneg (𝔼 p, z p - z (a, b))]
  --> ⊢ (𝔼 i, if i.1 = i.2 then 4⁻¹ * Ex V (n + 1) g₁ else 0) = 4⁻¹ * Ex V (n + 1) g₁ / ↑(Fintype.card V)
  · simp only [← univ_product_univ, expect_product, Fintype.expect_eq_sum_div_card fun _ => ite ..]; /-> ⊢ 𝔼 i, (∑ i_1, if i = i_1 then 4⁻¹ * Ex V (n + 1) g₁ else 0) / ↑(Fintype.card V) = … -/ simp

theorem poincare (c : Conv V R f) (h1 : ∀ z y, z ≤ y → y ≤ z + 1 → (f (z + 1) - f z) ^ 2 ≤ g₁ y)
    (h2 : ∀ z y, z ≤ y + 8 → y ≤ z + 8 → (f (z + 1) - f z) ^ 2 ≤ g₂ y) {m} (hm : 7 ≤ m) :
    Ex V m (f · ^ 2) - Ex V m f ^ 2 ≤ m * (25 / 512 + 1 / 8 / Fintype.card V) * Ex V m g₁ +
      (∑ j ∈ range 7, (7 - j : ℕ) * m.choose (j + 1) * mom (Fintype.card V) (j + 1)) / 32 * Ex V m g₂ := by
  obtain _ | m := m; /-> hm : 7 ≤ 0  ⊢ (Ex V 0 fun x => f x ^ 2) - Ex V 0 f ^ 2 ≤ ↑0 * … * Ex V 0 g₁ + (∑ j ∈ range 7, ↑(7 - j) * ↑(Nat.choose 0 (j + 1)) * mom (Fintype.card V) (j + 1)) / 32 * Ex V 0 g₂ -/ · omega
  --> hm : 7 ≤ m + 1
  --> ⊢ (Ex V (m + 1) fun x => f x ^ 2) - Ex V (m + 1) f ^ 2 ≤ ↑(m + 1) * … * Ex V (m + 1) g₁ + (∑ j ∈ range 7, ↑(7 - j) * ↑((m + 1).choose (j + 1)) * mom (Fintype.card V) (j + 1)) / 32 * Ex V (m + 1) g₂
  have hu : ms c.ev - tw (av c.ev) ∈ cone := ms_sub c.ev ▸ ms_mem _
  have a1 := spectrum c.I (ms_mem c.od) (ms_mem c.ev) hm
  --> a1 : (↑7 + 1) * ((two c.I) ((ms c.od + ms c.ev) ^ (m + 1)) - (two c.I) (ms c.ev ^ (m + 1))) ≤ (↑m + 1) * (two c.I) ((ms c.od + ms c.ev) ^ m * ms c.od) + ∑ j ∈ range 7, ↑(7 - j) * ↑((m + 1).choose (j + 1)) * (two c.I) (ms c.ev ^ (m - j) * ms c.od ^ (j + 1))
  have a2 := spectrum c.I hu (tw_mem (av c.ev)) (Nat.le_add_left 1 m)
  --> a2 : (↑1 + 1) * ((two c.I) ((ms c.ev - tw (av c.ev) + tw (av c.ev)) ^ (m + 1)) - (two c.I) (tw (av c.ev) ^ (m + 1))) ≤ (↑m + 1) * (two c.I) ((ms c.ev - tw (av c.ev) + tw (av c.ev)) ^ m * (ms c.ev - tw (av c.ev))) + ∑ j ∈ range 1, ↑(1 - j) * ↑((m + 1).choose (j + 1)) * (two c.I) (tw (av c.ev) ^ (m - j) * (ms c.ev - tw (av c.ev)) ^ (j + 1))
  grw [two_mono _ (ms_mem c.od) (add_mem hu (tw_mem _)) hu, sub_add_cancel, sum_range_one, pow_one, c.loops h1, ← map_pow, two_tw, mean] at a2
  --> a2 : (↑1 + 1) * ((two c.I) (ms c.ev ^ (m + 1)) - Ex V (m + 1) f ^ 2) ≤ (↑m + 1) * (two c.I) ((ms c.od + ms c.ev) ^ m * (ms c.ev - tw (av c.ev))) + ↑(1 - 0) * ↑((m + 1).choose (0 + 1)) * (4⁻¹ * Ex V (m - 0 + 1) g₁ / ↑(Fintype.card V))
  grw [sum_le_sum fun j hj => mul_le_mul_of_nonneg_left ((c.cycles h2 (m - j) (mem_range.1 hj)).trans_eq
    (by rw [show m - j + (j + 1) = m + 1 by grind])) (by positivity)] at a1
  --> a1 : … ≤ … + ∑ i ∈ range 7, ↑(7 - i) * ↑((m + 1).choose (i + 1)) * (mom (Fintype.card V) (i + 1) * (4⁻¹ * Ex V (m + 1) g₂))
  have a3 := c.pow (m + 1) 1
  --> a3 : (two c.I) ((ms c.od + ms c.ev) ^ (m + 1) * 1) = 𝔼 G, (two c.I) (tw (c.δ (∑ e, sg (G e))) * 1)
  have a4 := c.bound (n := m) (j := 1) (g := g₁) (X := ms c.od + (4 : ℝ) • (ms c.ev - tw (av c.ev))) (25 / 64) fun H y y1 y2 => by
    --> H : (V → Bool) → ℕ;  y : ℕ;  y1 : gs H ≤ y;  y2 : y ≤ gs H + 1
    --> ⊢ (two c.I) (tw (c.δ H) * (ms c.od + 4 • (ms c.ev - tw (av c.ev)))) ≤ 25 / 64 * g₁ y
    choose r hr e1 e2 using c.step H
    --> r : V × V → ℝ;  hr : ∀ (p : V × V), r p = 0 ∨ r p = 1
    --> e1 : ∀ (p : V × V), c.I (c.δ H * c.ev p) = f (gs H) + (f (gs H + 1) - f (gs H)) / 2 * r p
    --> e2 : ∀ (p : V × V), c.I (c.δ H * c.od p) ^ 2 = (f (gs H + 1) - f (gs H)) ^ 2 / 4 * r p
    have e3 (p) (a b : ℝ) : (a + b * r p) ^ 2 = a ^ 2 + (2 * a * b + b ^ 2) * r p := by rcases hr p with h | h <;> rw [h] <;> ring
    rw [mul_add, mul_smul_comm, mul_sub]
    --> ⊢ (two c.I) (tw (c.δ H) * ms c.od + 4 • (tw (c.δ H) * ms c.ev - tw (c.δ H) * tw (av c.ev))) ≤ 25 / 64 * g₁ y
    simp only [ms, mul_av, map_add, map_smul, map_sub, map_av, ← map_mul, two_tw, e1, e2, e3, expect_add_distrib, ← mul_expect,
      Fintype.expect_const, smul_eq_mul]
    --> ⊢ (f (gs H + 1) - f (gs H)) ^ 2 / 4 * 𝔼 i, r i + 4 * (f (gs H) ^ 2 + (2 * f (gs H) * ((f (gs H + 1) - f (gs H)) / 2) + ((f (gs H + 1) - f (gs H)) / 2) ^ 2) * 𝔼 i, r i - (f (gs H) + (f (gs H + 1) - f (gs H)) / 2 * 𝔼 i, r i) ^ 2) ≤ 25 / 64 * g₁ y
    linarith [h1 _ _ y1 y2, sq_nonneg ((f (gs H + 1) - f (gs H)) * (𝔼 p, r p - 5 / 8))]
  --> a4 : (two c.I) ((ms c.od + ms c.ev) ^ m * (ms c.od + 4 • (ms c.ev - tw (av c.ev)))) ≤ 25 / 64 * Ex V (m + 1) g₁
  simp only [mul_add _ (ms _), mul_smul_comm, map_add, map_smul, smul_eq_mul, mul_one, two_tw, c.val, ← mul_assoc, ← sum_mul] at a1 a3 a4
  --> a1 : … ≤ … + (∑ i ∈ range 7, … * mom (Fintype.card V) (i + 1)) * 4⁻¹ * Ex V (m + 1) g₂
  --> a3 : (two c.I) ((ms c.od + ms c.ev) ^ (m + 1)) = 𝔼 i, f (gs (∑ e, sg (i e))) ^ 2
  --> a4 : (two c.I) ((ms c.od + ms c.ev) ^ m * ms c.od) + 4 * (two c.I) ((ms c.od + ms c.ev) ^ m * (ms c.ev - tw (av c.ev))) ≤ 25 / 64 * Ex V (m + 1) g₁
  norm_num at a2
  --> a2 : 2 * … ≤ … + (↑m + 1) * (1 / 4 * Ex V (m + 1) g₁ / ↑(Fintype.card V))
  rw [Ex, ← a3, Nat.cast_succ]
  --> ⊢ (two c.I) ((ms c.od + ms c.ev) ^ (m + 1)) - Ex V (m + 1) f ^ 2 ≤ (↑m + 1) * … * Ex V (m + 1) g₁ + …
  linear_combination a1 / 8 + a2 / 2 + (m + 1) / 8 * a4

end Conv
end
end U

end

section -- U.Conc


/-! Concentration of the ground state energy. -/
namespace U
open Finset Real
open scoped BigOperators
noncomputable section

theorem exp_le_quad {z : ℝ} (h : |z| ≤ 0.02) : exp z ≤ 1 + z + 0.505 * z ^ 2 := by
  have := (abs_le.1 (exp_bound (x := z) (by linarith) (n := 3) (by norm_num))).2
  --> this : rexp z - ∑ m ∈ range 3, z ^ m / ↑m.factorial ≤ |z| ^ 3 * (↑(Nat.succ 3) / (↑(Nat.factorial 3) * ↑3))
  rw [pow_succ, sq_abs] at this
  --> this : rexp z - ∑ m ∈ range 3, z ^ m / ↑m.factorial ≤ z ^ 2 * |z| * (↑(Nat.succ 3) / (↑(Nat.factorial 3) * ↑3))
  norm_num [sum_range_succ, Nat.factorial] at this
  --> this : rexp z ≤ z ^ 2 * |z| * (2 / 9) + (1 + z + z ^ 2 / 2)
  nlinarith [sq_nonneg z]

variable {α ι : Type} [Fintype ι] [Nonempty ι] [Nonempty α]

theorem hoeffding {a b : ℝ} (ha : |a| ≤ 0.02) (x : ι → ℝ) (h : ∀ i, b ≤ x i + 0 ∧ x i ≤ b + 1) (u) :
    𝔼 i, exp (u - a * x i) ≤ exp (u - a * 𝔼 i, x i + 0.13 * a ^ 2) := by
  have m0 : b ≤ 𝔼 i, x i := le_expect univ_nonempty fun i _ => by linarith [h i]
  have m1 := expect_le univ_nonempty fun i _ => (h i).2
  --> m1 : 𝔼 i, x i ≤ b + 1
  generalize hm : 𝔼 i, x i = m at *
  --> m : ℝ;  hm : 𝔼 i, x i = m;  m0 : b ≤ m;  m1 : m ≤ b + 1
  --> ⊢ 𝔼 i, rexp (u - a * x i) ≤ rexp (u - a * m + 0.13 * a ^ 2)
  have key (i) : exp (u - a * x i) ≤ exp (u - a * m) * (0.13 * a ^ 2 + 1 + (a + 0.505 * a ^ 2 * (2 * (m - b) - 1)) * (m - x i)) := by
    obtain ⟨x0, x1⟩ := h i
    --> x0 : b ≤ x i + 0;  x1 : x i ≤ b + 1
    rw [show u - a * x i = u - a * m + a * (m - x i) by ring, exp_add]
    --> ⊢ rexp (u - a * m) * rexp (a * (m - x i)) ≤ …
    gcongr
    --> ⊢ rexp (a * (m - x i)) ≤ 0.13 * a ^ 2 + 1 + (a + 0.505 * a ^ 2 * (2 * (m - b) - 1)) * (m - x i)
    have h1 : |m - x i| ≤ 1 := abs_le.2 ⟨by linarith, by linarith⟩
    have h2 : 0 ≤ (x i - b) * (b + 1 - x i) + (m - b - 1 / 2) ^ 2 := by nlinarith [sq_nonneg (m - b - 1 / 2)]
    linarith [@exp_le_quad (a * (m - x i)) (by grw [abs_mul, h1, ha, mul_one]), mul_nonneg h2 (sq_nonneg a), sq_nonneg a]
  refine (expect_le_expect fun i _ => key i).trans ?_
  --> ⊢ 𝔼 i, rexp (u - a * m) * (0.13 * a ^ 2 + 1 + (a + 0.505 * a ^ 2 * (2 * (m - b) - 1)) * (m - x i)) ≤ rexp (u - a * m + 0.13 * a ^ 2)
  simp only [← mul_expect, expect_add_distrib, expect_sub_distrib, Fintype.expect_const, hm, sub_self, mul_zero, add_zero]
  --> ⊢ rexp (u - a * m) * (0.13 * a ^ 2 + 1) ≤ rexp (u - a * m + 0.13 * a ^ 2)
  grw [add_one_le_exp]; /-> ⊢ rexp (u - a * m) * rexp (0.13 * a ^ 2) ≤ rexp (u - a * m + 0.13 * a ^ 2) -/ rw [exp_add]

theorem azuma (c : ι → α → ℕ) (hc : ∀ i σ, c i σ ≤ 1) {a : ℝ} (ha : |a| ≤ 0.02) (m : ℕ) (H) :
    (T c ^ m) (fun H => exp (-a * gsr H)) H ≤ exp (0.13 * a ^ 2 * m - a * (T c ^ m) gsr H) := by
  induction m generalizing H with
  --> ⊢ (T c ^ 0) (fun H => rexp (-a * gsr H)) H ≤ rexp (0.13 * a ^ 2 * ↑0 - a * (T c ^ 0) gsr H)
  | zero => simp
  | succ m ih =>
    --> ih : ∀ (H : α → ℕ), (T c ^ m) (fun H => rexp (-a * gsr H)) H ≤ rexp (0.13 * a ^ 2 * ↑m - a * (T c ^ m) gsr H)
    --> ⊢ (T c ^ (m + 1)) (fun H => rexp (-a * gsr H)) H ≤ rexp (0.13 * a ^ 2 * ↑(m + 1) - a * (T c ^ (m + 1)) gsr H)
    rw [T_succ, T_succ]
    --> ⊢ 𝔼 i, (T c ^ m) (fun H => rexp (-a * gsr H)) (H + c i) ≤ rexp (0.13 * a ^ 2 * ↑(m + 1) - a * 𝔼 i, (T c ^ m) gsr (H + c i))
    refine (expect_le_expect fun i _ => ih _).trans ((hoeffding (b := (T c ^ m) gsr H) ha _
      (fun i => ⟨T_mono c m fun X => ?_, T_mono c m fun X => ?_⟩) _).trans_eq (by push_cast; ring_nf)) <;>
      rw [add_right_comm H, gsr, gsr] <;> norm_cast
    --> i : ι;  X : α → ℕ  ⊢ gs (H + X) ≤ gs (H + X + c i) + 0
    · exact gs_mono ..
    --> i : ι;  X : α → ℕ  ⊢ gs (H + X + c i) ≤ gs (H + X) + 1
    · obtain ⟨σ, h⟩ := gs_eq (H + X)
      --> σ : α;  h : (H + X) σ = gs (H + X)
      exact (gs_le _ σ).trans (Nat.add_le_add h.le (hc ..))

def wm (f : ℕ → ℝ) (a : ℕ) : ℕ → ℝ
  | 0 => 0
  | k + 1 => max (wm f a k) ((f (a + k + 1) - f (a + k)) ^ 2)

theorem wm_mono (f a) : Monotone (wm f a) := monotone_nat_of_le_succ fun _ => le_max_left ..

theorem wm_nonneg (f a k) : 0 ≤ wm f a k := wm_mono f a k.zero_le

theorem le_wm (f : ℕ → ℝ) {a k z b} (h : a ≤ z - b ∧ z - b < a + k) : (f (z + 1 - b) - f (z - b)) ^ 2 ≤ wm f a k := by
  obtain e | e : z + 1 - b = z - b ∨ z + 1 - b = z - b + 1 := by omega
  · simp [e, wm_nonneg]
  · exact le_trans (by simp [wm, e, h]) (wm_mono f a (show z - b - a + 1 ≤ k by omega))

def slack (C D : ℝ) (f : ℕ → ℝ) (y : ℕ) : ℝ := f y ^ 2 - C * wm f (y - 1) 2 - D * wm f (y - 8) 17

def wing (f : ℕ → ℝ) (a k y : ℕ) : ℝ := if k = 0 ∧ y < a ∨ k = 1 ∧ a < y then f y else 0

variable {C D : ℝ}

theorem hardy (hC : 0 ≤ C) (hD : 0 ≤ D) (x : ι → ℕ) (h : ∀ f, 𝔼 i, slack C D f (x i) ≤ (𝔼 i, f (x i)) ^ 2) (f a) :
    𝔼 i, slack C D (wing f a 0) (x i) ≤ 0 ∨ 𝔼 i, slack C D (wing f a 1) (x i) ≤ 0 := by
  have e (y z) (h : z ≤ y + 1) : wing f a 0 y * wing f a 1 z = 0 := by simp [wing]; /-> ⊢ a < z → y < a → f y = 0 ∨ f z = 0 -/ omega
  generalize wing f a 0 = L, wing f a 1 = R at *
  --> L R : ℕ → ℝ;  e : ∀ (y z : ℕ), z ≤ y + 1 → L y * R z = 0
  --> ⊢ 𝔼 i, slack C D L (x i) ≤ 0 ∨ 𝔼 i, slack C D R (x i) ≤ 0
  have key (u v : ℝ) (y) : u ^ 2 * slack C D L y + v ^ 2 * slack C D R y ≤ slack C D (fun y => u * L y - v * R y) y := by
    have w (b k) : wm (fun y => u * L y - v * R y) b k ≤ u ^ 2 * wm L b k + v ^ 2 * wm R b k := by
      induction k with
      --> ⊢ wm (fun y => u * L y - v * R y) b 0 ≤ u ^ 2 * wm L b 0 + v ^ 2 * wm R b 0
      | zero => simp [wm]
      | succ k ih =>
        --> ih : wm (fun y => u * L y - v * R y) b k ≤ u ^ 2 * wm L b k + v ^ 2 * wm R b k
        --> ⊢ wm (fun y => u * L y - v * R y) b (k + 1) ≤ u ^ 2 * wm L b (k + 1) + v ^ 2 * wm R b (k + 1)
        refine max_le (ih.trans (by gcongr <;> apply le_max_left)) ?_
        --> ⊢ ((fun y => u * L y - v * R y) (b + k + 1) - (fun y => u * L y - v * R y) (b + k)) ^ 2 ≤ …
        grw [wm, wm, ← le_max_right, ← le_max_right]
        --> ⊢ … ≤ u ^ 2 * (L (b + k + 1) - L (b + k)) ^ 2 + v ^ 2 * (R (b + k + 1) - R (b + k)) ^ 2
        generalize b + k = z
        --> z : ℕ
        --> ⊢ ((fun y => u * L y - v * R y) (z + 1) - (fun y => u * L y - v * R y) z) ^ 2 ≤ u ^ 2 * (L (z + 1) - L z) ^ 2 + v ^ 2 * (R (z + 1) - R z) ^ 2
        linear_combination 2 * u * v * (e z _ le_rfl + e (z + 1) z (by omega) - e z z (by omega) - e (z + 1) (z + 1) (by omega))
    grw [slack, slack, slack, w, w]
    --> ⊢ u ^ 2 * (L y ^ 2 - C * wm L (y - 1) 2 - D * wm L (y - 8) 17) + v ^ 2 * (R y ^ 2 - C * wm R (y - 1) 2 - D * wm R (y - 8) 17) ≤ (u * L y - v * R y) ^ 2 - C * (u ^ 2 * wm L (y - 1) 2 + v ^ 2 * wm R (y - 1) 2) - D * (u ^ 2 * wm L (y - 8) 17 + v ^ 2 * wm R (y - 8) 17)
    linear_combination 2 * u * v * e y y (by omega)
  have k (u v) := (expect_le_expect fun i _ => key u v (x i)).trans (h _)
  --> k : ∀ (u v : ℝ), 𝔼 i, (u ^ 2 * slack C D L (x i) + v ^ 2 * slack C D R (x i)) ≤ (𝔼 i, (u * L (x i) - v * R (x i))) ^ 2
  simp only [expect_add_distrib, expect_sub_distrib, ← mul_expect] at k
  --> k : ∀ (u v : ℝ), u ^ 2 * 𝔼 i, slack C D L (x i) + v ^ 2 * 𝔼 i, slack C D R (x i) ≤ (u * 𝔼 i, L (x i) - v * 𝔼 i, R (x i)) ^ 2
  by_contra! ⟨p, q⟩
  --> p : 0 < 𝔼 i, slack C D L (x i);  q : 0 < 𝔼 i, slack C D R (x i)  ⊢ False
  generalize 𝔼 i, L (x i) = l, 𝔼 i, R (x i) = r at k
  --> l r : ℝ
  --> k : ∀ (u v : ℝ), u ^ 2 * 𝔼 i, slack C D L (x i) + v ^ 2 * 𝔼 i, slack C D R (x i) ≤ (u * l - v * r) ^ 2
  linarith [k r l, mul_pos q (show 0 < l ^ 2 by linarith [k 1 0]), mul_nonneg p.le (sq_nonneg r)]

theorem slack_line {f : ℕ → ℝ} {X u s} (h : ∀ y, f (X + y) = u + s * y) (y) :
    slack C D f (X + (y + 8)) = (u + s * (y + 8)) ^ 2 - C * s ^ 2 - D * s ^ 2 := by
  have e (z) : f (X + z + 1) - f (X + z) = s := by rw [add_assoc, h, h]; push_cast; /-> ⊢ u + s * (↑z + 1) - (u + s * ↑z) = s -/ ring
  have w (z k) : wm f (X + z) (k + 1) = s ^ 2 := by
    induction k with
    --> ⊢ wm f (X + z) (0 + 1) = s ^ 2
    | zero => simp [wm, e, sq_nonneg]
    --> ih : wm f (X + z) (k + 1) = s ^ 2  ⊢ wm f (X + z) (k + 1 + 1) = s ^ 2
    | succ k ih => rw [wm, ih, add_assoc X, e, max_self]
  rw [slack, h]; push_cast; congr 2
  --> ⊢ C * wm f (X + (y + 8) - 1) 2 = C * s ^ 2
  exacts [congrArg _ (w (y + 7) 1), w y 16]

/-- A law with a Poincaré inequality belongs to one of the cells, or is far to the right. -/
theorem cells (hC : 0 ≤ C) (hD : 0 ≤ D) (x : ι → ℕ) (h : ∀ f, 𝔼 i, slack C D f (x i) ≤ (𝔼 i, f (x i)) ^ 2)
    {n X : ℕ} {cut : ℕ → ℕ} {f : ℕ → ℕ → ℝ} {bet v : ℕ → ℝ} {S : ℕ → ℕ → ℕ → ℝ} {lam c s ε : ℝ}
    (hS : ∀ l k y, S l k y = slack C D (wing (fun y => f l (min y X) + s * (y - X : ℕ)) (cut l) k) y)
    (hb : ∀ y, bet (X + y) = 0) (h0 : cut 0 = 0) (h1 : ∀ l < n + 1, cut l < X ∧ lam ≤ 2 * s * f l X)
    (h2 : ∀ l < n, ∀ y < X + 9, lam * y + bet y * exp (v l) ≤ 1 + v l + c + S l 0 y + S (l + 1) 1 y)
    (h3 : ∀ y < X + 9, bet y ≤ ε + S n 0 y) :
    𝔼 i, bet (x i) ≤ exp (c - lam * 𝔼 i, (x i : ℝ)) ∨ 𝔼 i, bet (x i) ≤ ε := by
  have all {F G : ℕ → ℝ} (h : ∀ y < X + 9, F y ≤ G y)
      (k : ∀ y, F (X + (0 + 8)) ≤ G (X + (0 + 8)) → F (X + (y + 8)) ≤ G (X + (y + 8))) : 𝔼 i, F (x i) ≤ 𝔼 i, G (x i) :=
    expect_le_expect fun i _ => (lt_or_ge ..).elim (h _) fun _ => by
      --> F G : ℕ → ℝ;  h : ∀ y < X + 9, F y ≤ G y
      --> k : ∀ (y : ℕ), F (X + (0 + 8)) ≤ G (X + (0 + 8)) → F (X + (y + 8)) ≤ G (X + (y + 8));  i : ι
      --> x✝¹ : i ∈ univ;  x✝ : X + 9 ≤ x i  ⊢ F (x i) ≤ G (x i)
      rw [show x i = X + (x i - X - 8 + 8) by omega]; /-> ⊢ F (X + (x i - X - 8 + 8)) ≤ G (X + (x i - X - 8 + 8)) -/ exact k _ (h _ (by omega))
  have t0 (l) (hl : l < n + 1) (y) := (hS l 0 _).trans (slack_line (X := X) (u := 0) (s := 0) (fun y => by
    --> l : ℕ;  hl : l < n + 1;  y : ℕ
    --> ⊢ wing (fun y => f l (min y X) + s * ↑(y - X)) (cut l) 0 (X + y) = 0 + 0 * ↑y
    have := h1 l hl; simp [wing]; omega) y)
  --> t0 : ∀ l < n + 1, ∀ (y : ℕ), S l 0 (X + (y + 8)) = (0 + 0 * (↑y + 8)) ^ 2 - C * 0 ^ 2 - D * 0 ^ 2
  have t1 (l) (hl : l < n + 1) (y) := (hS l 1 _).trans (slack_line (X := X) (u := f l X) (s := s) (fun y => by
    --> l : ℕ;  hl : l < n + 1;  y : ℕ
    --> ⊢ wing (fun y => f l (min y X) + s * ↑(y - X)) (cut l) 1 (X + y) = f l X + s * ↑y
    have := h1 l hl; simp [wing]; omega) y)
  --> t1 : ∀ l < n + 1, ∀ (y : ℕ), S l 1 (X + (y + 8)) = (f l X + s * (↑y + 8)) ^ 2 - C * s ^ 2 - D * s ^ 2
  refine or_iff_not_imp_left.2 fun no => ?_
  --> no : ¬𝔼 i, bet (x i) ≤ rexp (c - lam * 𝔼 i, ↑(x i))  ⊢ 𝔼 i, bet (x i) ≤ ε
  suffices k : ∀ l ≤ n, 𝔼 i, S l 0 (x i) ≤ 0 by
    --> k : ∀ l ≤ n, 𝔼 i, S l 0 (x i) ≤ 0
    refine (all h3 fun y => by simp only [hb, t0 n n.lt_succ_self]; simp).trans ?_
    --> ⊢ 𝔼 i, (ε + S n 0 (x i)) ≤ ε
    simpa [expect_add_distrib] using k n
  intro l hl
  --> l : ℕ;  hl : l ≤ n
  induction l with
  --> hl : 0 ≤ n  ⊢ 𝔼 i, S 0 0 (x i) ≤ 0
  | zero => simp [hS, h0, slack, wm, wing]
  | succ l ih =>
    --> ih : l ≤ n → 𝔼 i, S l 0 (x i) ≤ 0;  hl : l + 1 ≤ n  ⊢ 𝔼 i, S (l + 1) 0 (x i) ≤ 0
    simp only [hS]
    --> ⊢ 𝔼 i, slack C D (wing (fun y => f (l + 1) (min y X) + s * ↑(y - X)) (cut (l + 1)) 0) (x i) ≤ 0
    refine (hardy hC hD x h _ _).resolve_right fun r => no ?_
    --> r : 𝔼 i, slack C D (wing (fun y => f (l + 1) (min y X) + s * ↑(y - X)) (cut (l + 1)) 1) (x i) ≤ 0
    --> ⊢ 𝔼 i, bet (x i) ≤ rexp (c - lam * 𝔼 i, ↑(x i))
    have := (all (h2 l hl) fun y k => by
      --> y : ℕ
      --> k : lam * ↑(X + (0 + 8)) + bet (X + (0 + 8)) * rexp (v l) ≤ 1 + v l + c + S l 0 (X + (0 + 8)) + S (l + 1) 1 (X + (0 + 8))
      --> ⊢ lam * ↑(X + (y + 8)) + bet (X + (y + 8)) * rexp (v l) ≤ 1 + v l + c + S l 0 (X + (y + 8)) + S (l + 1) 1 (X + (y + 8))
      simp only [hb, t0 l (by omega), t1 (l + 1) (by omega)] at k ⊢
      --> k : lam * ↑(X + (0 + 8)) + 0 * rexp (v l) ≤ 1 + v l + c + ((0 + 0 * (↑0 + 8)) ^ 2 - C * 0 ^ 2 - D * 0 ^ 2) + ((f (l + 1) X + s * (↑0 + 8)) ^ 2 - C * s ^ 2 - D * s ^ 2)
      --> ⊢ lam * ↑(X + (y + 8)) + 0 * rexp (v l) ≤ 1 + v l + c + ((0 + 0 * (↑y + 8)) ^ 2 - C * 0 ^ 2 - D * 0 ^ 2) + ((f (l + 1) X + s * (↑y + 8)) ^ 2 - C * s ^ 2 - D * s ^ 2)
      push_cast at k ⊢
      --> k : lam * (↑X + 8) + 0 * rexp (v l) ≤ 1 + v l + c + ((0 + 0 * (0 + 8)) ^ 2 - C * 0 ^ 2 - D * 0 ^ 2) + ((f (l + 1) X + s * (0 + 8)) ^ 2 - C * s ^ 2 - D * s ^ 2)
      --> ⊢ lam * (↑X + (↑y + 8)) + 0 * rexp (v l) ≤ …
      linear_combination k + (y : ℝ) * (h1 (l + 1) (by omega)).2 + (by positivity : 0 ≤ s ^ 2 * y * (y + 16)))
    --> this : 𝔼 i, (lam * ↑(x i) + bet (x i) * rexp (v l)) ≤ 𝔼 i, (1 + v l + c + S l 0 (x i) + S (l + 1) 1 (x i))
    simp only [← hS, expect_add_distrib, ← mul_expect, ← expect_mul, Fintype.expect_const] at this r
    --> this : lam * 𝔼 i, ↑(x i) + (𝔼 i, bet (x i)) * rexp (v l) ≤ 1 + v l + c + 𝔼 i, S l 0 (x i) + 𝔼 i, S (l + 1) 1 (x i)
    --> r : 𝔼 i, S (l + 1) 1 (x i) ≤ 0
    refine le_of_mul_le_mul_right ?_ (exp_pos (v l))
    --> ⊢ (𝔼 i, bet (x i)) * rexp (v l) ≤ rexp (c - lam * 𝔼 i, ↑(x i)) * rexp (v l)
    rw [← exp_add]
    --> ⊢ (𝔼 i, bet (x i)) * rexp (v l) ≤ rexp (c - lam * 𝔼 i, ↑(x i) + v l)
    exact le_trans (by linarith [ih (by omega)]) (add_one_le_exp _)

variable {V : Type} [Fintype V] [DecidableEq V] [Nontrivial V]

theorem slack_gs {m N : ℕ} (hN : Fintype.card V = N) (h : 7 ≤ m ∧ m * (25 / 512 + 1 / 8 / N) ≤ C ∧
    (∑ j ∈ range 7, (7 - j : ℕ) * m.choose (j + 1) * mom N (j + 1)) / 32 ≤ D) (b f) :
    Ex V m (fun y => slack C D f (y - b)) ≤ Ex V m (fun y => f (y - b)) ^ 2 := by
  have := (conv (V := V) fun y => f (y - b)).poincare (g₁ := fun y => wm f (y - b - 1) 2) (g₂ := fun y => wm f (y - b - 8) 17)
    (fun _ _ _ _ => le_wm f (by omega)) (fun _ _ _ _ => le_wm f (by omega)) h.1
  --> this : (Ex V m fun x => f (x - b) ^ 2) - (Ex V m fun y => f (y - b)) ^ 2 ≤ (↑m * (25 / 512 + 1 / 8 / ↑(Fintype.card V)) * Ex V m fun y => wm f (y - b - 1) 2) + (∑ j ∈ range 7, ↑(7 - j) * ↑(m.choose (j + 1)) * mom (Fintype.card V) (j + 1)) / 32 * Ex V m fun y => wm f (y - b - 8) 17
  grw [hN, h.2.1, h.2.2] at this
  --> this : … ≤ (C * Ex V m fun y => wm f (y - b - 1) 2) + D * Ex V m fun y => wm f (y - b - 8) 17
  · simp only [Ex, slack, expect_sub_distrib, ← mul_expect] at this ⊢; /-> this : 𝔼 i, f (gs (∑ e, sg (i e)) - b) ^ 2 - (𝔼 i, f (gs (∑ e, sg (i e)) - b)) ^ 2 ≤ C * 𝔼 i, wm f (gs (∑ e, sg (i e)) - b - 1) 2 + D * 𝔼 i, wm f (gs (∑ e, sg (i e)) - b - 8) 17  ⊢ 𝔼 i, f (gs (∑ e, sg (i e)) - b) ^ 2 - C * 𝔼 i, wm f (gs (∑ e, sg (i e)) - b - 1) 2 - D * 𝔼 i, wm f (gs (∑ e, sg (i e)) - b - 8) 17 ≤ (𝔼 i, f (gs (∑ e, sg (i e)) - b)) ^ 2 -/ linarith
  --> this : … ≤ (C * Ex V m fun y => wm f (y - b - 1) 2) + (∑ j ∈ range 7, ↑(7 - j) * ↑(m.choose (j + 1)) * mom N (j + 1)) / 32 * Ex V m fun y => wm f (y - b - 8) 17
  --> ⊢ 0 ≤ Ex V m fun y => wm f (y - b - 8) 17
  all_goals exact expect_nonneg fun _ _ => wm_nonneg ..

theorem bet_gs {m b : ℕ} {bet : ℕ → ℝ} {lam c u w : ℝ} (h : 0 < lam ∧ lam ≤ 0.01) (hb : ∀ y, bet y ≤ exp (u - 2 * lam * y))
    (hm : w + u + 0.52 * lam ^ 2 * m ≤ 2 * c)
    (k : Ex V m (fun y => bet (y - b)) ≤ exp (c - lam * Ex V m fun y => (y - b : ℕ)) ∨ Ex V m (fun y => bet (y - b)) ≤ exp w) :
    Ex V m (fun y => bet (y - b)) ≤ exp (c + lam * (b - Ex V m (↑))) := by
  have e (y : ℕ) : lam * (y - b) ≤ lam * (y - b : ℕ) :=
    mul_le_mul_of_nonneg_left (sub_le_iff_le_add.2 (mod_cast le_tsub_add)) h.1.le
  rcases k with k | k
  --> k : (Ex V m fun y => bet (y - b)) ≤ rexp (c - lam * Ex V m fun y => ↑(y - b))
  · have := expect_le_expect (s := univ) fun (G : Fin m → V × V × Bool) _ => e (gs (∑ e, sg (G e)))
    --> this : 𝔼 i, lam * (↑(gs (∑ e, sg (i e))) - ↑b) ≤ 𝔼 i, lam * ↑(gs (∑ e, sg (i e)) - b)
    simp only [← mul_expect, expect_sub_distrib, Fintype.expect_const] at this
    --> this : lam * (𝔼 i, ↑(gs (∑ e, sg (i e))) - ↑b) ≤ lam * 𝔼 i, ↑(gs (∑ e, sg (i e)) - b)
    exact k.trans (exp_le_exp.2 (by unfold Ex; /-> ⊢ c - lam * 𝔼 G, (fun y => ↑(y - b)) (gs (∑ e, sg (G e))) ≤ c + lam * (↑b - 𝔼 G, ↑(gs (∑ e, sg (G e)))) -/ linarith))
  --> k : (Ex V m fun y => bet (y - b)) ≤ rexp w
  by_cases! hw : w ≤ c + lam * (b - Ex V m (↑))
  --> hw : w ≤ c + lam * (↑b - Ex V m Nat.cast)
  · grw [k, hw]
  --> hw : c + lam * (↑b - Ex V m Nat.cast) < w
  have := azuma (sg (V := V)) (fun _ _ => Bool.toNat_le _) (a := 2 * lam) (by grind) m 0
  --> this : (T sg ^ m) (fun H => rexp (-(2 * lam) * gsr H)) 0 ≤ rexp (0.13 * (2 * lam) ^ 2 * ↑m - 2 * lam * (T sg ^ m) gsr 0)
  simp only [T_pow, zero_add, gsr] at this
  --> this : 𝔼 i, rexp (-(2 * lam) * ↑(gs (∑ e, sg (i e)))) ≤ rexp (0.13 * (2 * lam) ^ 2 * ↑m - 2 * lam * 𝔼 G, ↑(gs (∑ e, sg (G e))))
  calc _ ≤ Ex V m fun y => exp (u + 2 * lam * b) * exp (-(2 * lam) * y) :=
        expect_le_expect fun G _ => (hb _).trans (by simp only [← exp_add, exp_le_exp]; /-> G : Fin m → V × V × Bool;  x✝ : G ∈ univ  ⊢ u - 2 * lam * ↑(gs (∑ e, sg (G e)) - b) ≤ u + 2 * lam * ↑b + -(2 * lam) * ↑(gs (∑ e, sg (G e))) -/ linarith [e (gs (∑ e, sg (G e)))])
    _ ≤ _ := by unfold Ex at *; grw [← mul_expect, this]; rw [← exp_add, exp_le_exp]; /-> k : 𝔼 G, (fun y => bet (y - b)) (gs (∑ e, sg (G e))) ≤ rexp w;  hw : c + lam * (↑b - 𝔼 G, ↑(gs (∑ e, sg (G e)))) < w  ⊢ u + 2 * lam * ↑b + (0.13 * (2 * lam) ^ 2 * ↑m - 2 * lam * 𝔼 G, ↑(gs (∑ e, sg (G e)))) ≤ c + lam * (↑b - 𝔼 G, ↑(gs (∑ e, sg (G e)))) -/ linarith

end
end U

end

section -- U.Prob


/-! Markov's inequality for a product over independent parts of a draw. -/
namespace U
open Finset Chance MeasureTheory ProbabilityTheory
open scoped BigOperators
noncomputable section

def pick (R : ℕ) [NeZero R] (m : ℕ) (d : Draw) (e : Fin m) : Fin R := ⟨randint d e R, randint_lt _ _ (NeZero.pos R)⟩

variable {R : ℕ} [NeZero R]

theorem pick_pre {m} (G : Fin m → Fin R) : pick R m ⁻¹' {G} = ⋂ e : Fin m, {d | randint d e R = G e} := by
  ext d; /-> d : Draw  ⊢ d ∈ pick R m ⁻¹' {G} ↔ d ∈ ⋂ e, {d | randint d (↑e) R = ↑(G e)} -/ simp [pick, funext_iff, Fin.ext_iff]

theorem pick_meas (m) : Measurable (pick R m) :=
  measurable_to_countable' fun G => pick_pre G ▸ .iInter fun e => measurable_randint e R (measurableSet_singleton _)

theorem pick_mean {m} (F : (Fin m → Fin R) → ℝ) : ∫ d, F (pick R m d) ∂law = 𝔼 G, F G := by
  rw [← integral_map (pick_meas m).aemeasurable .of_discrete, integral_fintype .of_finite,
    Fintype.expect_eq_sum_div_card, sum_div]
  --> ⊢ ∑ x, (Measure.map (pick R m) law).real {x} • F x = ∑ i, F i / ↑(Fintype.card (Fin m → Fin R))
  refine sum_congr rfl fun G _ => ?_
  --> G : Fin m → Fin R;  x✝ : G ∈ univ
  --> ⊢ (Measure.map (pick R m) law).real {G} • F G = F G / ↑(Fintype.card (Fin m → Fin R))
  have hi : iIndepFun (fun (e : Fin m) d => randint d e R) law :=
    (indep_uniform.precomp Fin.val_injective).comp (fun _ u => ⌊(R : ℝ) * u⌋₊ % R)
      fun _ => (measurable_from_nat (f := … (left out)
  rw [map_measureReal_apply (pick_meas m) (measurableSet_singleton _), pick_pre, measureReal_def,
    hi.meas_iInter (s := fun e : Fin m => {d | randint d e R = G e}) fun e => ⟨{(G e).1}, measurableSet_singleton _, rfl⟩, ENNReal.toReal_prod]
  --> ⊢ (∏ i, (law {d | randint d (↑i) R = ↑(G i)}).toReal) • F G = F G / ↑(Fintype.card (Fin m → Fin R))
  simp [← measureReal_def, law_randint, inv_mul_eq_div]

theorem markov (n : ℕ) (cnt : ℕ → ℕ) (F : (i : ℕ) → (Fin (cnt i) → Fin R) → ℝ) (h0 : ∀ i G, 0 ≤ F i G)
    (S : Set Draw) {t : ℝ} (ht : 0 ≤ t) (hS : ∀ d ∈ S, t ≤ ∏ i ∈ range n, F i (pick R _ (part d i))) :
    t * law.real S ≤ ∏ i ∈ range n, 𝔼 G, F i G := by
  simp only [prod_range] at hS ⊢
  --> hS : ∀ d ∈ S, t ≤ ∏ i, F (↑i) (pick R (cnt ↑i) (part d ↑i))  ⊢ t * law.real S ≤ ∏ i, 𝔼 G, F (↑i) G
  have hm (i) : Measurable fun d => F i (pick R _ d) := Measurable.of_discrete.comp (pick_meas _)
  --> hm : ∀ (i : ℕ), Measurable fun d => F i (pick R (cnt i) d)
  have hi : Integrable (fun d => ∏ i : Fin n, F i (pick R _ (part d i))) law :=
    Integrable.comp_measurable (g := fun G : (i : Fin n) → Fin (cnt i) → Fin R => ∏ i : Fin n, F i (G i)) .of_finite
      (measurable_pi_lambda _ fun i => (pick_meas _).comp (measurable_part i))
  --> hi : Integrable (fun d => ∏ i, F (↑i) (pick R (cnt ↑i) (part d ↑i))) law
  refine (mul_le_mul_of_nonneg_left (measureReal_mono hS) ht).trans
    ((mul_meas_ge_le_integral_of_nonneg (.of_forall fun d => prod_nonneg fun _ _ => h0 _ _) hi t).trans_eq ?_)
  --> ⊢ ∫ (x : Draw), ∏ i, F (↑i) (pick R (cnt ↑i) (part x ↑i)) ∂law = ∏ i, 𝔼 G, F (↑i) G
  rw [(indep_part.precomp (Fin.val_injective (n := n))).integral_fun_prod_comp (f := fun (i : Fin n) d => F i (pick R _ d))
    (fun i => (measurable_part i).aemeasurable) fun i => (hm i).aestronglyMeasurable]
  --> ⊢ ∏ i, ∫ (ω : Draw), F (↑i) (pick R (cnt ↑i) (part ω ↑i)) ∂law = ∏ i, 𝔼 G, F (↑i) G
  refine prod_congr rfl fun i _ => ?_
  --> i : Fin n;  x✝ : i ∈ univ  ⊢ ∫ (ω : Draw), F (↑i) (pick R (cnt ↑i) (part ω ↑i)) ∂law = 𝔼 G, F (↑i) G
  … (left out)

end
end U

end

section -- U.Test




/-! The statistical test. -/
namespace U
open Finset Chance Real MeasureTheory
open scoped BigOperators
noncomputable section

def dec (N : ℕ) : Fin (2 * N * N) ≃ Fin N × Fin N × Bool :=
  (finProdFinEquiv.symm.trans (.prodComm _ _)).trans (.prodCongr (.refl _)
    ((finProdFinEquiv.symm.trans (.prodComm _ _)).trans (.prodCongr (.refl _) finTwoEquiv)))

theorem sg_dec {N : ℕ} (σ : ℕ → ℕ) (r : Fin (2 * N * N)) :
    sg (dec N r) (fun v => σ v % 2 = 1) = (σ (r % N) + σ (r / N % N) + r / (N * N)) % 2 := by
  have (a b : ℕ) (c : Fin 2) : (decide (a % 2 = 1) ^^ decide (b % 2 = 1) ^^ finTwoEquiv c).toNat = (a + b + c) % 2 := by
    rw [Nat.add_mod, Nat.add_mod a]
    --> ⊢ (decide (a % 2 = 1) ^^ decide (b % 2 = 1) ^^ finTwoEquiv c).toNat = ((a % 2 + b % 2) % 2 + ↑c % 2) % 2
    rcases a.mod_two_eq_zero_or_one with h | h <;> rcases b.mod_two_eq_zero_or_one with h' | h' <;>
      rw [h, h'] <;> revert c <;> decide
  rw [← Nat.div_div_eq_div_mul]
  --> ⊢ (sg ((dec N) r) fun v => decide (σ ↑v % 2 = 1)) = (σ (↑r % N) + σ (↑r / N % N) + ↑r / N / N) % 2
  exact this _ _ _

theorem stage (n : ℕ) (A : ℕ → Set Draw) {S : Set Draw} {p : ℕ → ℝ} (h : ∑ j ∈ range n, p j < law.real S)
    (k : ∀ d ∈ S, ∃ j < n, d ∈ A j) : ∃ j < n, p j < law.real (A j) := by
  simpa using exists_lt_of_sum_lt (h.trans_le ((measureReal_mono (fun d hd => by simpa using k d hd) (measure_ne_top _ _)).trans (MeasureTheory.measureReal_biUnion_finset_le _ A)))

theorem test {r : ℝ} (N n : ℕ) [NeZero N] (cnt low : ℕ → ℕ) (solve : Draw → ℕ → ℕ → ℕ) {bet : ℕ → ℝ} (lam c s : ℝ) {S : Set Draw}
    (hsolve : ∀ d m k, ∃ σ : ℕ → ℕ, solve d m k = ∑ e ∈ range m, (σ (randint d e (2 * N * N) % N) +
      σ (randint d e (2 * N * N) / N % N) + randint d e (2 * N * N) / (N * N)) % 2)
    (hl : 0 < lam) (b0 : ∀ y, 0 ≤ bet y) (b1 : Antitone bet) (h : exp (-r) < law.real S)
    (b2 : ∀ i < n, Ex (Fin N) (cnt i) (fun y => bet (y - low i)) ≤ exp (c + lam * (low i - Ex (Fin N) (cnt i) (↑))))
    (hS : ∀ d ∈ S, ∃ y : ℕ → ℕ, exp (-s) ≤ ∏ i ∈ range n, bet (y i) ∧ ∀ i, ∃ k, y i = solve (part d i) (cnt i) k - low i) :
    ∑ i ∈ range n, fr N (cnt i) ≤ ∑ i ∈ range n, (low i : ℝ) + (n * c + s + r) / lam := by
  have h1 := markov n cnt (fun i G => bet (gs (∑ e, sg (dec N (G e))) - low i)) (fun _ _ => b0 _) S (exp_nonneg (-s)) fun d hd =>
    (hS d hd).elim fun y hy => hy.1.trans (prod_le_prod (fun _ _ => b0 _) fun i _ => b1 (by
      --> d : Draw;  hd : d ∈ S;  y : ℕ → ℕ
      --> hy : rexp (-s) ≤ ∏ i ∈ range n, bet (y i) ∧ ∀ (i : ℕ), ∃ k, y i = solve (part d i) (cnt i) k - low i
      --> i : ℕ;  x✝ : i ∈ range n
      --> ⊢ gs (∑ e, sg ((dec N) (pick (2 * N * N) (cnt i) (part d i) e))) - low i ≤ y i
      obtain ⟨k, hk⟩ := hy.2 i
      --> k : ℕ;  hk : y i = solve (part d i) (cnt i) k - low i
      obtain ⟨σ, e⟩ := hsolve (part d i) (cnt i) k
      --> σ : ℕ → ℕ
      --> e : solve (part d i) (cnt i) k = ∑ e ∈ range (cnt i), (σ (randint (part d i) e (2 * N * N) % N) + σ (randint (part d i) e (2 * N * N) / N % N) + randint (part d i) e (2 * N * N) / (N * N)) % 2
      refine hk ▸ Nat.sub_le_sub_right ((gs_le _ fun v => decide (σ v.1 % 2 = 1)).trans_eq ?_) _
      --> ⊢ (… fun v => decide (σ ↑v % 2 = 1)) = solve (part d i) (cnt i) k
      rw [e, sum_range, Finset.sum_apply]
      --> ⊢ (∑ c, sg ((dec N) (pick (2 * N * N) (cnt i) (part d i) c)) fun v => decide (σ ↑v % 2 = 1)) = ∑ i_1, (σ (randint (part d i) (↑i_1) (2 * N * N) % N) + σ (randint (part d i) (↑i_1) (2 * N * N) / N % N) + randint (part d i) (↑i_1) (2 * N * N) / (N * N)) % 2
      exact sum_congr rfl fun e _ => sg_dec _ _))
  --> h1 : rexp (-s) * law.real S ≤ ∏ i ∈ range n, 𝔼 G, bet (gs (∑ e, sg ((dec N) (G e))) - low i)
  have h2 := h1.trans (prod_le_prod (fun _ _ => expect_nonneg fun _ _ => b0 _) fun i hi =>
    le_of_eq_of_le (Fintype.expect_equiv (.piCongrRight fun _ => dec N) _ _ fun _ => rfl)
      (b2 i (mem_range.1 hi)))
  --> h2 : rexp (-s) * law.real S ≤ ∏ i ∈ range n, rexp (c + lam * (↑(low i) - Ex (Fin N) (cnt i) Nat.cast))
  grw [← h] at h2
  --> h2 : rexp (-s) * rexp (-r) < ∏ i ∈ range n, rexp (c + lam * (↑(low i) - Ex (Fin N) (cnt i) Nat.cast))
  rw [← exp_sum, sum_add_distrib, ← mul_sum, sum_sub_distrib, ← exp_add, exp_lt_exp, sum_const, card_range, nsmul_eq_mul] at h2
  --> h2 : -s + -r < ↑n * c + lam * (∑ x ∈ range n, ↑(low x) - ∑ x ∈ range n, Ex (Fin N) (cnt x) Nat.cast)
  rw [← sub_le_iff_le_add', le_div_iff₀ hl]
  --> ⊢ (∑ i ∈ range n, fr N (cnt i) - ∑ i ∈ range n, ↑(low i)) * lam ≤ ↑n * c + s + r
  simp only [fr, T_pow, zero_add, Ex, gsr] at h2 ⊢; /-> h2 : -s + -r < ↑n * c + lam * (∑ x ∈ range n, ↑(low x) - ∑ x ∈ range n, 𝔼 G, ↑(gs (∑ e, sg (G e))))  ⊢ (∑ i ∈ range n, 𝔼 G, ↑(gs (∑ e, sg (G e))) - ∑ i ∈ range n, ↑(low i)) * lam ≤ ↑n * c + s + r -/ linarith

end
end U

end

section -- U.Main



namespace U
open Finset

theorem pois_eq (k : ℕ) : Numerics.pois k = pois 655360 k := by
  induction k with
  --> ⊢ Numerics.pois 0 = pois 655360 0
  | zero => rw [Numerics.pois]; /-> ⊢ (if 0 = 0 then Real.exp (-655360) else Numerics.pois (0 - 1) * 655360 / ↑0) = pois 655360 0 -/ simp [pois]
  --> ih : Numerics.pois k = pois 655360 k  ⊢ Numerics.pois (k + 1) = pois 655360 (k + 1)
  | succ k ih => rw [Numerics.pois]; simp [ih, pois, Nat.factorial_succ, pow_succ]; /-> ⊢ Real.exp (-655360) * 655360 ^ k / ↑k.factorial * 655360 / (↑k + 1) = Real.exp (-655360) * (655360 ^ k * 655360) / ((↑k + 1) * ↑k.factorial) -/ field_simp

theorem tail_eq (k : ℕ) : Numerics.tail k = 1 - ∑ m ∈ range (k + 1), pois 655360 m := by
  induction k with
  --> ⊢ Numerics.tail 0 = 1 - ∑ m ∈ range (0 + 1), pois 655360 m
  | zero => rw [Numerics.tail]; /-> ⊢ (if 0 = 0 then 1 else Numerics.tail (0 - 1)) - Numerics.pois 0 = 1 - ∑ m ∈ range (0 + 1), pois 655360 m -/ simp [pois_eq]
  --> ih : Numerics.tail k = 1 - ∑ m ∈ range (k + 1), pois 655360 m
  --> ⊢ Numerics.tail (k + 1) = 1 - ∑ m ∈ range (k + 1 + 1), pois 655360 m
  | succ k ih => rw [Numerics.tail, sum_range_succ]; /-> ⊢ (if k + 1 = 0 then 1 else Numerics.tail (k + 1 - 1)) - Numerics.pois (k + 1) = 1 - (∑ x ∈ range (k + 1), pois 655360 x + pois 655360 (k + 1)) -/ simp [ih, pois_eq, sub_sub]

theorem wm_eq (l k a j) : Numerics.wm l k a j = wm (Numerics.wing l k) a j := by
  induction j <;> rw [Numerics.wm] <;> simp [wm, ← add_assoc, *]

theorem binom_eq (k) : Numerics.binom k = Nat.choose 262144 k := by
  generalize h : 262144 = N
  --> N : ℕ;  h : 262144 = N  ⊢ Numerics.binom k = ↑(N.choose k)
  induction k with
  --> ⊢ Numerics.binom 0 = ↑(N.choose 0)
  | zero => rw [Numerics.binom]; /-> ⊢ (if 0 = 0 then 1 else Numerics.binom (0 - 1) * ↑(262144 - (0 - 1)) / ↑0) = ↑(N.choose 0) -/ simp
  --> ih : Numerics.binom k = ↑(N.choose k)  ⊢ Numerics.binom (k + 1) = ↑(N.choose (k + 1))
  | succ k ih => rw [Numerics.binom, h]; simp [ih]; field_simp; norm_cast; /-> ⊢ N.choose k * (N - k) = (k + 1) * N.choose (k + 1) -/ rw [← Nat.choose_succ_right_eq, mul_comm]

theorem mom_eq : Numerics.mom = mom 262144 := by
  delta Numerics.mom mom
  --> ⊢ (fun j => (∑ k ∈ range (262144 + 1), Numerics.binom k * (1 - 2 * (↑k / 262144)) ^ (2 * j)) / 2 ^ 262144) = fun j => (∑ k ∈ range (262144 + 1), ↑(Nat.choose 262144 k) * (1 - 2 * (↑k / ↑262144)) ^ (2 * j)) / 2 ^ 262144
  generalize range _ = s, (2 : ℝ) ^ 262144 = t
  --> s : Finset ℕ;  t : ℝ  ⊢ (fun j => (∑ k ∈ s, …) / t) = fun j => (∑ k ∈ s, …) / t
  simp only [binom_eq, Nat.cast_ofNat]

theorem solve_eq (d m k) (P : ℕ → Prop) (h : ∀ σ : ℕ → ℕ, P (∑ e ∈ range m, (σ (Chance.randint d e 137438953472 % 262144) +
    σ (Chance.randint d e 137438953472 / 262144 % 262144) + Chance.randint d e 137438953472 / 68719476736) % 2)) :
    P (Numerics.solve d m k) := by
  delta Numerics.solve
  extract_lets -merge -underBinder
  --> pick0✝ pick1✝ : ℕ → ℕ → ℕ → ℕ → ℕ → ℕ → ℕ → ℕ → ℕ → ℕ → ℕ → ℕ → ℕ → ℕ → ℕ → ℕ → ℕ → ℕ → ℕ → ℕ → ℕ → ℕ → ℕ → ℕ → ℕ → ℕ → ℕ → ℕ → ℕ → ℕ → ℕ → ℕ → ℕ → ℕ → ℕ → ℕ → ℕ → ℕ → ℕ → ℕ → ℕ → ℕ → ℕ → ℕ → ℕ → ℕ → ℕ → ℕ → ℕ → ℕ → ℕ → ℕ → ℕ
  --> edge✝ tip✝ raw✝ height✝ half✝ : ℕ → ℕ;  mate✝ : ℕ → ℕ → ℕ;  far✝ deg✝ words✝ : ℕ → ℕ
  --> word✝ : ℕ → ℕ → ℕ;  slot✝ rank✝ order✝ home✝ prog✝ spin✝ : ℕ → ℕ
  --> ⊢ P (∑ e ∈ range m, (spin✝ (edge✝ e % 262144) + spin✝ (edge✝ e / 262144 % 262144) + edge✝ e / 68719476736) % 2)
  rename_i σ
  --> σ : ℕ → ℕ
  --> ⊢ P (∑ e ∈ range m, (σ (edge✝ e % 262144) + σ (edge✝ e / 262144 % 262144) + edge✝ e / 68719476736) % 2)
  clear_value σ
  with_reducible exact h σ

theorem play_eq (d k) (h : ∀ j ≤ k, Numerics.stop (j + 1) < Numerics.stop j) (P : ℕ → ℝ)
    (hP : ∀ a b, P a * Numerics.fortune d a b = P (a + b)) (e : Numerics.play d k (P (Numerics.stop (k + 1))) = 0) :
    ∃ j ≤ k, Real.exp (-Numerics.goal j) ≤ P (Numerics.stop j) := by
  induction k using Nat.strong_induction_on with | _ k ih
  --> ih : ∀ m < k, (∀ j ≤ m, Numerics.stop (j + 1) < Numerics.stop j) → Numerics.play d m (P (Numerics.stop (m + 1))) = 0 → ∃ j ≤ m, Real.exp (-Numerics.goal j) ≤ P (Numerics.stop j)
  rw [Numerics.play, hP, Nat.add_sub_cancel' (h k le_rfl).le] at e
  --> e : (if Real.exp (-Numerics.goal k) ≤ P (Numerics.stop k) then 0 else if k = 0 then 1 else Numerics.play d (k - 1) (P (Numerics.stop k))) = 0
  split_ifs at e with a b
  --> a : Real.exp (-Numerics.goal k) ≤ P (Numerics.stop k);  e : 0 = 0
  · exact ⟨k, le_rfl, a⟩
  --> a : ¬Real.exp (-Numerics.goal k) ≤ P (Numerics.stop k);  b : ¬k = 0
  --> e : Numerics.play d (k - 1) (P (Numerics.stop k)) = 0
  · exact (ih (k - 1) (by omega) (fun j _ => h j (by omega)) (by rwa [Nat.sub_one_add_one b])).imp fun j h => ⟨by omega, h.2⟩

end U

theorem main : Facts → Upper (0.43842259) := by
  rintro ⟨h1, hK, hb, ⟨c0, c1⟩, c2, c3, h2, ⟨s0, s1, s2⟩, h3, -⟩
  --> h1 : ∀ i < Numerics.stop 0, 7 ≤ Numerics.cnt i ∧ ↑(Numerics.cnt i) * (25 / 512 + 1 / 8 / 262144) ≤ 32095 ∧ (∑ j ∈ Finset.range 7, ↑(7 - j) * ↑((Numerics.cnt i).choose (j + 1)) * Numerics.mom (j + 1)) / 32 ≤ 850
  --> hK : ∀ i < Numerics.stop 0, Numerics.cnt i ≤ 657280
  --> hb : ∀ y < 425, Numerics.bet (y + 1) ≤ Numerics.bet y ∧ Numerics.bet y ≤ Real.exp (4.5 - 2 * 5292969e-9 * ↑y)
  --> c0 : Numerics.cut 0 = 0
  --> c1 : ∀ l < 53 + 1, Numerics.cut l < 2796 ∧ 5292969e-9 ≤ 2 * 9523553262332014e-18 * Numerics.curve l 2796
  --> c2 : ∀ l < 53, ∀ y < 2796 + 9, 5292969e-9 * ↑y + Numerics.bet y * Real.exp (Numerics.tangent l) ≤ 1 + Numerics.tangent l + 0.1839477 + Numerics.slack l 0 y + Numerics.slack (l + 1) 1 y
  --> c3 : ∀ y < 2796 + 9, Numerics.bet y ≤ Real.exp (-13.71) + Numerics.slack 53 0 y
  --> h2 : ∀ j < 6, ((∑ i ∈ Finset.range (Numerics.stop j), ↑(Numerics.low i) + (↑(Numerics.stop j) * 0.1839477 + Numerics.goal j + Numerics.risk j) / 5292969e-9) / ↑(Numerics.stop j) + (655360 - ∑ k ∈ Finset.range 657280, min (Numerics.tail k) (↑(∑ i ∈ Finset.range (Numerics.stop j), if k < Numerics.cnt i then 1 else 0) / ↑(Numerics.stop j))) / 2) / 262144 ≤ 0.43842259
  --> s0 : Numerics.stop 6 = 0
  --> s1 : ∀ j < 6, Numerics.stop (j + 1) < Numerics.stop j ∧ Numerics.stop j ≤ Numerics.stop 0
  --> s2 : ∑ j ∈ Finset.range 6, Real.exp (-Numerics.risk j) ≤ 1e-9
  --> h3 : 1 / 10 ^ 9 < Chance.law.real {d | Passes d}
  rw [U.mom_eq] at h1
  --> h1 : ∀ i < Numerics.stop 0, 7 ≤ Numerics.cnt i ∧ … ∧ (∑ j ∈ Finset.range 7, … * U.mom 262144 (j + 1)) / 32 ≤ 850
  let P (d n) := ∏ i ∈ Finset.range n, Numerics.bet (Numerics.excess d i)
  obtain ⟨j, hj, h4⟩ := U.stage 6 (fun j => {d | Real.exp (-Numerics.goal j) ≤ P d (Numerics.stop j)}) (s2.trans_lt (h3.trans_le' (by norm_num))) fun d hd =>
    (U.play_eq d 5 (fun j _ => (s1 j (by omega)).1) (P d) (fun a b => by simp only [P, Finset.prod_range_add, Numerics.fortune])
      (by obtain ⟨h, -⟩ := hd; simpa only [P, Nat.reduceAdd, s0, Finset.prod_range_zero] using h)).imp fun j h => ⟨by omega, h.2⟩
  --> j : ℕ;  hj : j < 6
  --> h4 : Real.exp (-Numerics.risk j) < Chance.law.real {d | Real.exp (-Numerics.goal j) ≤ P d (Numerics.stop j)}
  obtain ⟨s3, s4⟩ := s1 j hj
  --> s3 : Numerics.stop (j + 1) < Numerics.stop j;  s4 : Numerics.stop j ≤ Numerics.stop 0
  have : NeZero (Numerics.stop j) := ⟨by omega⟩
  have b0 (y) (h : 425 ≤ y) : Numerics.bet y = 0 := if_neg h.not_gt
  have b1 (y) := (lt_or_ge ..).elim (hb y) fun h => by simp [b0 y h, b0 (y + 1) (by omega), Real.exp_nonneg]
  --> b1 : ∀ (y : ℕ), Numerics.bet (y + 1) ≤ Numerics.bet y ∧ Numerics.bet y ≤ Real.exp (4.5 - 2 * 5292969e-9 * ↑y)
  have b2 := antitone_nat_of_succ_le fun y => (b1 y).1
  --> b2 : Antitone Numerics.bet
  have h := U.test 262144 (Numerics.stop j) Numerics.cnt Numerics.low Numerics.solve 0.005292969 (0.1839477) (Numerics.goal j)
    (fun d m k => by
      --> d : Chance.Draw;  m k : ℕ
      --> ⊢ ∃ σ, Numerics.solve d m k = ∑ e ∈ Finset.range m, (σ (Chance.randint d e (2 * 262144 * 262144) % 262144) + σ (Chance.randint d e (2 * 262144 * 262144) / 262144 % 262144) + Chance.randint d e (2 * 262144 * 262144) / (262144 * 262144)) % 2
      generalize h : Numerics.solve d m k = y
      --> y : ℕ;  h : Numerics.solve d m k = y
      --> ⊢ ∃ σ, y = ∑ e ∈ Finset.range m, (σ (Chance.randint d e (2 * 262144 * 262144) % 262144) + σ (Chance.randint d e (2 * 262144 * 262144) / 262144 % 262144) + Chance.randint d e (2 * 262144 * 262144) / (262144 * 262144)) % 2
      revert h
      --> ⊢ Numerics.solve d m k = y → …
      exact U.solve_eq d m k (fun x => x = y → _) fun σ h => ⟨σ, by simpa only [Nat.reduceMul] using h.symm⟩)
    (by norm_num) (fun y => (b0 _ (le_max_left _ y)).ge.trans (b2 (le_max_right ..))) b2 h4
    (fun i hi => U.bet_gs (w := -13.71) (by norm_num) (fun y => (b1 y).2) (by grw [hK i (hi.trans_le s4)]; /-> i : ℕ;  hi : i < Numerics.stop j  ⊢ -13.71 + 4.5 + 0.52 * 5292969e-9 ^ 2 * ↑657280 ≤ 2 * 0.1839477 -/ norm_num)
      (U.cells (C := 32095) (D := 850) (X := 2796) (s := 0.009523553262332014) (f := Numerics.curve) (S := Numerics.slack) (by norm_num) (by norm_num) _
        (U.slack_gs (Fintype.card_fin 262144) (h1 i (hi.trans_le s4)) _) (fun _ _ _ => by rw [Numerics.slack, U.wm_eq, U.wm_eq]; /-> i : ℕ;  hi : i < Numerics.stop j  ⊢ Numerics.wing x✝² x✝¹ x✝ ^ 2 - 32095 * U.wm (Numerics.wing x✝² x✝¹) (x✝ - 1) 2 - 850 * U.wm (Numerics.wing x✝² x✝¹) (x✝ - 8) 17 = U.slack 32095 850 (U.wing (fun y => Numerics.curve x✝² (min y 2796) + 9523553262332014e-18 * ↑(y - 2796)) (Numerics.cut x✝²) x✝¹) x✝ -/ rfl)
        (fun _ => b0 _ (by omega)) c0 c1 c2 c3))
    (fun d hd => ⟨Numerics.excess d, hd, fun i => by
      --> d : Chance.Draw;  hd : d ∈ {d | Real.exp (-Numerics.goal j) ≤ P d (Numerics.stop j)};  i : ℕ
      --> ⊢ ∃ k, Numerics.excess d i = Numerics.solve (Chance.part d i) (Numerics.cnt i) k - Numerics.low i
      rw [Numerics.excess]
      --> ⊢ ∃ k, (if Numerics.solve (Chance.part d i) (Numerics.cnt i) 0 - Numerics.low i ≤ 164 then Numerics.solve (Chance.part d i) (Numerics.cnt i) 0 - Numerics.low i else min (Numerics.solve (Chance.part d i) (Numerics.cnt i) 0 - Numerics.low i) (Numerics.solve (Chance.part d i) (Numerics.cnt i) 1 - Numerics.low i)) = …
      generalize Numerics.solve = s
      --> s : Chance.Draw → ℕ → ℕ → ℕ
      --> ⊢ ∃ k, (if s (Chance.part d i) (Numerics.cnt i) 0 - Numerics.low i ≤ 164 then s (Chance.part d i) (Numerics.cnt i) 0 - Numerics.low i else min (s (Chance.part d i) (Numerics.cnt i) 0 - Numerics.low i) (s (Chance.part d i) (Numerics.cnt i) 1 - Numerics.low i)) = s (Chance.part d i) (Numerics.cnt i) k - Numerics.low i
      simp only [min_def]; /-> ⊢ ∃ k, (if … then … else if … - Numerics.low i ≤ … - Numerics.low i then s (Chance.part d i) (Numerics.cnt i) 0 - Numerics.low i else s (Chance.part d i) (Numerics.cnt i) 1 - Numerics.low i) = … -/ split_ifs <;> exact ⟨_, rfl⟩⟩)
  --> h : ∑ i ∈ Finset.range (Numerics.stop j), U.fr 262144 (Numerics.cnt i) ≤ ∑ i ∈ Finset.range (Numerics.stop j), ↑(Numerics.low i) + (↑(Numerics.stop j) * 0.1839477 + Numerics.goal j + Numerics.risk j) / 5292969e-9
  refine (U.value_le 262144 (Numerics.stop j) 657280 Numerics.cnt).trans (le_trans ?_ (h2 j hj))
  grw [h]
  generalize Finset.range 657280 = s
  --> s : Finset ℕ  ⊢ (long)
  norm_num [U.tail_eq]

end
```
